# Free energy of the Heisenberg chain in a field: bounds proved in Lean

## Problem

I want a rigorous lower bound on the free energy per site of the spin-1/2 Heisenberg antiferromagnetic chain in a magnetic field, at a temperature well below the exchange. The Hamiltonian is H = Σᵢ (Sᵢˣ Sᵢ₊₁ˣ + Sᵢʸ Sᵢ₊₁ʸ + Δ Sᵢᶻ Sᵢ₊₁ᶻ − h Sᵢᶻ) with Δ = 1 and h = 0.6, and the free energy is −T ln tr exp(−H/T) with T = 0.3, all in units of the exchange. The chain is a ring, in the limit of many sites. The known value, from my own solution of the Bethe ansatz's integral equations, is -0.49936094901.

## Result

The exact value is -0.49936094900686133426969665519183773054528212703941113459928927526481717488338… The proved lower and upper bounds agree to 50563 decimal places. The bounds differ by 4.0e-50564 of the size of the lower one. The known value quoted above is only approximate.

## The claim in Lean 4

```lean
import Mathlib

/-- The exchange of the z components. That of the x and y components is 1. -/
noncomputable def anisotropy : ℝ := 1

/-- The magnetic field. -/
noncomputable def field : ℝ := 0.6

/-- The temperature. -/
noncomputable def temperature : ℝ := 0.3

/-- Operators on spins 1/2 at the sites `Λ`. In a basis state each spin is up (0) or down (1). -/
abbrev Operator (Λ : Type) := Matrix (Λ → Fin 2) (Λ → Fin 2) ℂ

/-- The x, y and z components of one spin. -/
noncomputable def spinMatrix : Fin 3 → Matrix (Fin 2) (Fin 2) ℂ :=
  ![!![0, 1 / 2; 1 / 2, 0], !![0, -Complex.I / 2; Complex.I / 2, 0], !![1 / 2, 0; 0, -1 / 2]]

/-- Component `a` of the spin at site `x`. -/
noncomputable def spin {Λ : Type} [Fintype Λ] [DecidableEq Λ] (a : Fin 3) (x : Λ) : Operator Λ :=
  .of fun s t => if ∀ y, y ≠ x → s y = t y then spinMatrix a (s x) (t x) else 0

/-- The Hamiltonian of a ring of `L` spins. -/
noncomputable def hamiltonian (L : ℕ) [NeZero L] : Operator (ZMod L) :=
  ∑ x, (spin 0 x * spin 0 (x + 1) + spin 1 x * spin 1 (x + 1) +
    anisotropy • (spin 2 x * spin 2 (x + 1)) - field • spin 2 x)

/-- The free energy of the ring. `NormedSpace.exp` is the exponential of a matrix. -/
noncomputable def freeEnergy (L : ℕ) [NeZero L] : ℝ :=
  -temperature * Real.log (NormedSpace.exp ((-1 / temperature) • hamiltonian L)).trace.re

/-- On every large enough ring, the free energy per site is at least `bound`. -/
def Claim (bound : ℝ) : Prop :=
  ∀ᶠ L : ℕ in Filter.atTop, ∀ [NeZero L], L * bound ≤ freeEnergy L
```

## Numerical facts

These assertions were checked in ball arithmetic. The proof assumes them, as the proposition `Facts` about exact real numbers, with their definitions in the namespace `Numerics`. A body of `...` stands for an array in the certificate.

```python
# Written by solver/solve.py. solver/README.md explains the argument.
bits = 16384
Delta = 1 / 1
hfield = 3 / 5
temp = 3 / 10

# ---- The partition function of half + 1 sites joined to their mirror image.
half = 1
gl = 46341 / 65536
gl3 = 1 / 1
gm = 185 / 2048
shift = 105 / 16
sites = 2 * half + 2
dim = 2 ** sites
# Adding and subtracting this shortens a ball's midpoint, which makes products fast.
coarse = real(2) ** 16264
def Lop(b: Nat, s: Nat, t: Nat) -> Real:
    return (real(1) if s == t else 0) if b == 0 else (gl if s < t else 0) if b == 1 else (gl if t < s else 0) if b == 2 else (gl3 * (1 / 2 - s - gm) if s == t else 0)
@table(4, 2, 2)
def Rop(b: Nat, s: Nat, t: Nat) -> Real:
    return (Delta * gm ** 2 + (hfield - 2 * Delta * gm) * (1 / 2 - s) if s == t else 0) if b == 0 else (-1 / (2 * gl) if t < s else 0) if b == 1 else (-1 / (2 * gl) if s < t else 0) if b == 2 else (-Delta * (1 / 2 - s - gm) / gl3 if s == t else 0)
def bit(i: Nat, x: Nat) -> Nat:
    return i // 2 ** x % 2
def minusH(i: Nat, j: Nat) -> Real:
    return sum(sum((Rop(b, bit(i, x), bit(j, x)) if x <= half or b == 0 else Lop(b, bit(i, x), bit(j, x)))
                   * (Lop(b, bit(i, (x + 1) % sites), bit(j, (x + 1) % sites)) if (x + 1) % sites <= half or b == 0 else Rop(b, bit(i, (x + 1) % sites), bit(j, (x + 1) % sites)))
                   for b in range(4))
               if sum(0 if z == x or z == (x + 1) % sites or bit(i, z) == bit(j, z) else 1 for z in range(sites)) == 0 else 0 for x in range(sites))
@table(dim, dim)
def Y(i: Nat, j: Nat) -> Real:
    return (minusH(i, j) / temp - (shift if i == j else 0)) / real(2) ** 16 + coarse - coarse
def YY(i: Nat, j: Nat) -> Real:
    return sum(Y(i, k) * Y(k, j) for k in range(dim)) + coarse - coarse
@table(dim, dim)
def P0(i: Nat, j: Nat) -> Real:
    return (real(1) if i == j else 0) + Y(i, j) + YY(i, j)
@table(dim, dim)
def P1(i: Nat, j: Nat) -> Real:
    return sum(P0(i, k) * P0(k, j) for k in range(dim)) + coarse - coarse
# Left out here: 45 repetitive lines, which define P2, P3, P4, P5, P6, P7, P8, P9, P10, P11, P12, P13 and more.

ring = exp(shift) * sum(P16(i, i) for i in range(dim))
assert 0 < temp and gl != 0 and gl3 != 0 and sum(YY(i, i) for i in range(dim)) <= 1

# ---- The Wronskian equation, and a bound Cinv on the inverse of its linearisation at the short vector x0.
mu = exp(-(1 / temp) * hfield)
tau = (1 - mu) / (1 + mu)
lam = tau ** 2
n0 = 45
Rad = 2 / 1
rin = 171 / 128
Rout = 1025 / 256
dom = 1 / 8
Chead = 2048 / 1
Cinv = 2097152 / 1
def x0part(n: Nat, j: Nat) -> Real: ...
def x0down(n: Nat) -> Nat: ...
@table(n0)
def x0(n: Nat) -> Real:
    return sum(x0part(n, j) for j in range(4)) / real(2) ** x0down(n)
def pw(s: Real, n: Nat) -> Real:
    return 1 if n % 2 == 0 else s
sinh2 = Delta ** 2 - 1
@table(45, 45)
def zc(n: Nat, j: Nat) -> Real:
    return (real(1) if j == 0 else 0) if n == 0 else Delta * zc(n - 1, 0) if j == 0 else Delta * (zc(n, j - 1) + zc(n - 1, j)) - sinh2 * zc(n - 1, j - 1)
@table(2, n0)
def wx0(p: Nat, n: Nat) -> Real:
    return pw(pw(lam, p), n) * x0(n)
@table(2, n0)
def t0(p: Nat, j: Nat) -> Real:
    return sum(wx0(p, n) * zc(n, j) for n in range(n0))
@table(n0, n0)
def jac(k: Nat, n: Nat) -> Real:
    return ((t0(n % 2, n - k) if k <= n else 0) + sum(wx0(n % 2, i) * zc(n, i - k) if k <= i else 0 for i in range(n0))) * rin ** k / rin ** n
size0 = sum(abs(x0(k)) * Rout ** k for k in range(n0))
assert ((abs(Delta) < rin and abs(Delta) < Rout and 1 <= (rin - abs(Delta)) * (Rout - abs(Delta))) and rin <= Rad and Rad <= Rout and 0 < dom and 0 < Chead
    and all(dom + sum(abs(t0(p, k)) * (1 / Rad) ** k for k in range(n0)) + (rin / Rad) ** n0 * size0 <= 2 * abs(t0(p, 0)) for p in range(2))
    and psd(n0, lambda i, j: Chead ** 2 * sum(jac(k, i) * jac(k, j) for k in range(n0)) - (real(n0) if i == j else 0))
    and size0 * (2 * size0 * Chead + 1) * (rin / Rad) ** n0 <= dom / 2 and 2 * (1 + size0 * Chead) <= Cinv * dom)
def q0(z: Real) -> Real:
    return sum(pw(tau, n) * z ** n * x0(n) for n in range(n0))
assert (0 <= hfield and abs(Delta) + 1 <= Rad and 0 < Cinv
    and 1 / (8 * Cinv) < abs(q0(0)) and 1 / (8 * Cinv) < abs(q0(Delta)) and 1 / (8 * Cinv) < abs(q0(-Delta)))

# ---- The long vector is a sum of exact limbs, which this program lifts one at a time from its first coefficients.
# Lean knows nothing about how the tables marked "free" are made. They only have to pass the checks at the end.
def size(i: Nat) -> Nat: ...
def nb(a: Nat) -> Nat: ...
def nN(a: Nat) -> Nat: ...
def ct(J: Nat) -> Nat: ...
def cnt(J: Nat) -> Nat: ...
def lag(J: Nat) -> Nat: ...
def mc(W: Nat) -> Nat: ...
def zlen(N: Nat) -> Nat: ...
r = size(0)
nB = size(1)
S = size(2)
W0 = size(3)
nZ = size(4)
nC = size(5)
np = size(6)
A0 = size(7)
blk = 2 * r
terms = nB * blk
cn = 5
cd = 6
@table(197696)
def up2(n: Nat) -> Real:
    return real(2) ** n
@table(197696)
def down2(n: Nat) -> Real:
    return 0.5 ** n

# Free: rounding down to a multiple of 2^-u, with 62 (k + 1) bits.
def search(y: Real, n: Nat, w: Nat, k: Nat) -> Nat:
    return n if k == 0 else search(y, n if y < n + w else n + w, w // 2, k - 1)
def digits(y: Real, k: Nat) -> Real:
    top = real(search(y, 0, 2305843009213693952, 62)) if k == 0 else digits(y, k // 2)
    return top if k == 0 else top + digits((y - top) * up2(62 * (k // 2 + 1)), k - 1 - k // 2) * down2(62 * (k // 2 + 1))
def rnd(v: Real, u: Nat, k: Nat) -> Real:
    return (digits(v * up2(u) * down2(62 * k) + up2(61), k) - up2(61)) * up2(62 * k) * down2(u)

# Toom's evaluation and interpolation at the rational points pu / pv.
def pu(p: Nat) -> Real: ...
def pv(p: Nat) -> Real: ...
den = real(3097646661205221288714854048366899059847073639839913002913572567697976492206481410951144201944164634917952345532330552894466111268367177472643187917933804390352140112061132213715374788011914832512470958962739525368517456521837345528656347743300540334449522921293760367417305658904281095104802624768113352856844024954633771948044368751156465201834528360788652161171656827591798787882809044289954936041250135686268513958451256087909582655397090901942005114059808885904143932424827604828160000000000000000000000000000000000000000000000000000)
@table(np + 1, np + 1)
def nodal(q: Nat, i: Nat) -> Real:
    return (real(1) if i == 0 else 0) if q == 0 else (0 if i == 0 else pv(q - 1) * nodal(q - 1, i - 1)) - pu(q - 1) * nodal(q - 1, i)
@table(np, np)
def La(p: Nat, i: Nat) -> Real:
    return ((0 if i == 0 else pv(p) * La(p, i - 1)) - pw(-1, p) * nodal(np, i)) / pu(p)
@table(np, r)
def V(p: Nat, j: Nat) -> Real:
    return pu(p) ** j * pv(p) ** (r - 1 - j)
@table(np)
def wp(p: Nat) -> Real:
    return den * pv(p) / sum(La(p, i) * pu(p) ** i * pv(p) ** (np - 1 - i) for i in range(np))
@table(np, np)
def VV(p: Nat, e: Nat) -> Real:
    return wp(p) * (pu(p) ** e * pv(p) ** (2 * r - 2 - e))
assert (den != 0 and 0 < r and np == r * 2
    and all(sum(VV(p, e) * La(p, i) for p in range(np)) == (den if i == e else 0) for e in range(np - 1) for i in range(np))
    and all(V(2 * q + 1, j) == pw(-1, j) * V(2 * q, j) for q in range(r) for j in range(r))
    and all(La(2 * q + 1, i) == pw(-1, i) * La(2 * q, i) for q in range(r) for i in range(np)))

# Signed binomial coefficients, and pieces Z of the coefficients of (1 - w)^-(8 r N + 8 r - 1), made from 32-bit digits.
@table(8 * r, 8 * r)
def sb(d: Nat, e: Nat) -> Real:
    return 1 if e == 0 else 0 if d == 0 else sb(d - 1, e) - sb(d - 1, e - 1)
@table(nZ, 15444, 549)
def ZN(N: Nat, j: Nat, w: Nat) -> Nat:
    return ((1 if w + 1 == 549 else 0) if j == 0 else 0 if zlen(N) < j + 8 * r else
        (8 * r * N + 8 * r + j - 2) * (ZN(N, j - 1, w) // max(j - 1, 1) % 4294967296 + (ZN(N, j - 1, w + 1) // max(j - 1, 1) // 4294967296 if w + 1 < 549 else 0))
        + (0 if w == 0 else ZN(N, j, w - 1) % j * 4294967296))
def zdigit(N: Nat, j: Nat, t: Nat) -> Nat:
    return 0 if 549 <= t else ZN(N, j, 549 - 1 - t) // max(j, 1) % 4294967296 + (0 if t == 0 else ZN(N, j, 549 - t) // max(j, 1) // 4294967296)
def zstart(c: Nat) -> Nat:
    return 0 if c == 0 else (5664 + (c - 1) * 3584) // 32
@table(nC, nZ, 15444)
def Z(c: Nat, N: Nat, u: Nat) -> Real:
    return 0 if u + 1 < 8 * r or zlen(N) <= u else sum(zdigit(N, u + 1 - 8 * r, zstart(c) + t) * up2(32 * (zstart(c) + t)) for t in range(zstart(c + 1) - zstart(c)))
def ZM(c: Nat) -> Real:
    return up2(32 * zstart(c + 1) + 1)
assert all(all(abs(Z(c, N, u)) <= ZM(c) for c in range(nC))
    and (sum(Z(c, N, u) for c in range(nC)) == (real(1) if u + 1 == 8 * r else 0) if u < 8 * r else
         sum((u + 1 - 8 * r) * Z(c, N, u) - (8 * r * N + u - 1) * Z(c, N, u - 1) for c in range(nC)) == 0)
    for N in range(nZ) for u in range(zlen(N)))
@table(nC, nZ, 15444 // r, 2, r)
def Zhalf(c: Nat, N: Nat, W: Nat, o: Nat, q: Nat) -> Real:
    return sum(La(2 * q, 2 * i + o) * Z(c, N, W * r + (2 * i + o)) for i in range(r)) if (W + 2) * r <= zlen(N) else 0
@table(np, nC, nZ, 15444 // r)
def Zh(p: Nat, c: Nat, N: Nat, W: Nat) -> Real:
    return Zhalf(c, N, W, 0, p // 2) + pw(-1, p) * Zhalf(c, N, W, 1, p // 2)
assert (all(nb(a) <= nB and nb(a) <= 4 * nN(a) and nN(a) <= nZ and all(lag(J) <= a for J in range(nb(a) - W0)) for a in range(S))
    and all(cnt(J) <= S and mc(J) <= S and ct(J) < nC for J in range(nB))
    and all((J + 9) * r <= zlen(N) for J in range(2 * nB) for a in range(cnt(J // 2)) for N in range(nN(a)))
    and all(c <= ct(J // 2) or zlen(N) < (J + 9) * r or all(Z(c, N, J * r + u) == 0 for u in range(9 * r)) for J in range(2 * nB) for N in range(nZ) for c in range(nC))
    and all(nb(2 * A) <= nb(2 * A + 1) and (A < A0 or all(lag(J) < 2 * A for J in range(nb(2 * A + 1) - W0))) for A in range(S // 2)))

# Free: the limbs El of the equation's right side, by a backward recurrence in 32-bit digits.
def etop(w: Nat) -> Nat: ...
def eoff(k: Nat) -> Nat: ...
def eword(k: Nat, t: Nat) -> Nat: ...
def esign(k: Nat) -> Real: ...
@table(terms - 1, 5278)
def EN(i: Nat, w: Nat) -> Nat:
    k = terms - 1 - i
    return (0 if w + 1 == 5278 else cn * etop(w) if i == 0 else
        (cd * (k + 1) - 2 * cn) * (EN(i - 1, w + eoff(k) - eoff(k + 1)) // cn % 4294967296 + EN(i - 1, w + eoff(k) - eoff(k + 1) + 1) // cn // 4294967296)
        + (0 if i < 2 else 2 * cd * (k + 2) * (EN(i - 2, w + eoff(k) - eoff(k + 2)) // cn % 4294967296 + EN(i - 2, w + eoff(k) - eoff(k + 2) + 1) // cn // 4294967296))
        + (0 if i < 3 else cd * (k + 3) * (EN(i - 3, w + eoff(k) - eoff(k + 3)) // cn % 4294967296 + EN(i - 3, w + eoff(k) - eoff(k + 3) + 1) // cn // 4294967296))
        + (0 if w == 0 else EN(i, w - 1) % cn * 4294967296))
def edigit(k: Nat, t: Nat) -> Nat:
    return eword(k, t) if k < 1 else 0 if t < eoff(k) or eoff(k) + 5278 <= t + 1 else EN(terms - 1 - k, t - eoff(k)) // cn % 4294967296 + EN(terms - 1 - k, t + 1 - eoff(k)) // cn // 4294967296
def estart(s: Nat) -> Nat:
    return 0 if s == 0 else (4160 + (s + 1) * 3584) // 32 + 4
@table(S, terms)
def ElT(s: Nat, k: Nat) -> Real:
    return 0 if estart(s + 1) < eoff(k) else esign(k) * up2(96) * sum(edigit(k, estart(s) + t) * down2(32 * (estart(s) + t)) for t in range(estart(s + 1) - estart(s)))
def El(s: Nat, k: Nat) -> Real:
    return ElT(s, k) if k < terms else 0
drive = cn / cd
m0 = 14
eta = down2(168091)
Cmiller = (8 + 8 * drive) * ((real(m0) + 4 + 2 * drive) / drive + 2) ** m0
errE = 4 * Cmiller * eta * (1 + sum(abs(sum(El(s, k) for s in range(S))) * up2(k) for k in range(terms)))
assert (16 * drive <= m0 and 8 * Cmiller * eta <= 1 and sum(El(s, m0) for s in range(S)) != 0
    and sum(abs(sum(cn * El(s, k) + (real(cd * (k + 1)) - 2 * cn) * El(s, k + 1) - 2 * cd * (k + 2) * El(s, k + 2) + cd * (k + 3) * El(s, k + 3) for s in range(S)) / cd) * up2(k) for k in range(terms)) <= eta
    and abs(sum(2 * El(s, 0) - sum(El(s, k) for k in range(terms)) - (real(1) if s == 0 else 0) for s in range(S))) <= eta and 0 < S)

# The limbs of the eigenvalue's two factors (w = 0, 1) and of lam (w = 2).
def lit(w: Nat, c: Nat) -> Real:
    return ((((((210739562863036074270827…(1503 characters) if c < 1 else
 (690437897064161771215469…(1079 characters) if c < 2 else
 240964199140739071119371…(1078 characters))) if c < 3 else
 (350257430625203464445654…(1078 characters) if c < 4 else
 (634245236753051372907381…(1079 characters) if c < 5 else
 754172983409301155279345…(1079 characters)))) if c < 6 else
 ((656243436919466778504733…(1079 characters) if c < 7 else
 (597340573683266661565829…(1079 characters) if c < 8 else
 533888528287461120701933…(1079 characters))) if c < 9 else
 (471450225562819580540175…(1079 characters) if c < 10 else
 (697881064227966867875121…(1079 characters) if c < 11 else
 130631517908290723089836…(1079 characters))))) if c < 12 else
 (((750757286269343276758134…(1079 characters) if c < 13 e… (the rest is unrolled code or a table)
@table(3, S)
def litv(w: Nat, c: Nat) -> Real:
    return lit(w, c) * down2(4991 + c * 3584)

# Free: the first coefficients, which are data, and the inverse of the linearised equation's Toeplitz part.
def word(n: Nat, j: Nat) -> Nat: ...
def sign(n: Nat) -> Real: ...
def xstart(s: Nat) -> Nat:
    return 0 if s == 0 else (4160 + (s - 1) * 3584) // 64 + 1
def head(n: Nat, lo: Nat, hi: Nat) -> Real:
    return sign(n) * sum(word(n, lo + j) * down2(64 * (lo + j)) for j in range(hi - lo))
@table(1330)
def hterm(n: Nat) -> Real:
    return head(n, 0, 193) / factorial(n - 1)
def horner(n: Nat, j: Nat, k: Nat) -> Real:
    return 0 if k == 0 else hterm(n) + (j + n) * (j + n + 1) * horner(n + 2, j, k - 1)
nU = nB + 1 - W0
@table(2, nU * blk)
def hpart(e: Nat, j: Nat) -> Real:
    return (j + 1 if e == 0 else 1) * horner(2 - e, j, (1330 - 1) // 2) + (hterm(0) if e + j == 0 else 0)
@table(2, nU * blk)
def symbol(e: Nat, j: Nat) -> Real:
    return rnd(hpart(0, j) + pw(lam, e) * hpart(1, j) + up2(16284 - 5636) - up2(16284 - 5636), 5636, 96)
@table(2, 2, nU, np)
def symbolh(e: Nat, o: Nat, J: Nat, p: Nat) -> Real:
    return sum(0 if 2 * (J * r + j) + o < e else V(p, j) * symbol(o, 2 * (J * r + j) + o - e) for j in range(r))
@table(2, 849)
def series(e: Nat, j: Nat) -> Real:
    return ((1 if j == 0 else 0) - sum(symbol((e + i) % 2, j - i) * series(e, i) for i in range(j))) / symbol((e + j) % 2, 0)
@table(2, 849)
def U0(e: Nat, j: Nat) -> Real:
    return rnd(series(e, j), 5532, 91)
@table(2, 2, 4, np)
def Uh0(e: Nat, o: Nat, J: Nat, p: Nat) -> Real:
    return sum(0 if 2 * (J * r + j) + o < e or 849 + e <= 2 * (J * r + j) + o else V(p, j) * U0(o, 2 * (J * r + j) + o - e) for j in range(r))
@table(2, 1872)
def Ur0(q: Nat, i: Nat) -> Real:
    return U0(q, 1870 + q - i) if i <= 1870 + q and 1870 + q < i + 849 else 0
@table(2, 2, 8, np)
def TU0half(q: Nat, o: Nat, W: Nat, p: Nat) -> Real:
    return sum(La(p - p % 2, 2 * i + p % 2) * Ur0(q, 2 * (W * r + 2 * i + p % 2) + o) for i in range(min(r, ((8 - W) * r + 1 - p % 2) // 2)))
@table(np, 2, 2 * 8)
def TU0in(p: Nat, q: Nat, W: Nat) -> Real:
    return TU0half(q, W % 2, W // 2, p - p % 2) + pw(-1, p) * TU0half(q, W % 2, W // 2, p + 1 - p % 2)
@table(np, 2, 2, 8)
def TU0mid(p: Nat, q: Nat, e: Nat, W: Nat) -> Real:
    return wp(p) * sum(TU0in(p, q, 2 * W + J) * symbolh(e, J % 2, J // 2, p) for J in range(2 * min(8, 8 - W)))
def TU0(q: Nat, k: Nat) -> Real:
    return (sum(V(2 * p, k // 2 % r) * (TU0mid(2 * p, q, k % 2, k // blk) + TU0mid(2 * p + 1, q, k % 2, k // blk) if k // 2 % r % 2 == 0 else TU0mid(2 * p, q, k % 2, k // blk) - TU0mid(2 * p + 1, q, k % 2, k // blk)) for p in range(r)) / den)
@table(2, 1872)
def Ue0(q: Nat, i: Nat) -> Real:
    return rnd(TU0(q, i) - (real(1) if i == 1870 + q else 0), 5636, 98)
@table(2, 2, 8, np)
def UU0half(q: Nat, o: Nat, W: Nat, p: Nat) -> Real:
    return sum(La(p - p % 2, 2 * i + p % 2) * Ue0(q, 2 * (W * r + 2 * i + p % 2) + o) for i in range(min(r, ((8 - W) * r + 1 - p % 2) // 2)))
@table(np, 2, 2 * 8)
def UU0in(p: Nat, q: Nat, W: Nat) -> Real:
    return UU0half(q, W % 2, W // 2, p - p % 2) + pw(-1, p) * UU0half(q, W % 2, W // 2, p + 1 - p % 2)
@table(np, 2, 2, 8)
def UU0mid(p: Nat, q: Nat, e: Nat, W: Nat) -> Real:
    return wp(p) * sum(UU0in(p, q, 2 * W + J) * Uh0(e, J % 2, J // 2, p) for J in range(2 * min(4, 8 - W)))
def UU0(q: Nat, k: Nat) -> Real:
    return (sum(V(2 * p, k // 2 % r) * (UU0mid(2 * p, q, k % 2, k // blk) + UU0mid(2 * p + 1, q, k % 2, k // blk) if k // 2 % r % 2 == 0 else UU0mid(2 * p, q, k % 2, k // blk) - UU0mid(2 * p + 1, q, k % 2, k // blk)) for p in range(r)) / den)
@table(2, 1697)
def U1(q: Nat, i: Nat) -> Real:
    return rnd(Ur0(q, 1870 + q - i) - UU0(q, 1870 + q - i), 5380, 90)
# Left out here: 105 repetitive lines, which define Uh1, Ur1, TU1half, TU1in, TU1mid, TU1, Ue1, UU1half, UU1in, UU1mid, UU1, U2 and more.

def xl0(i0: Nat, i1: Nat) -> Real:
    return 0
def Xh0(i0: Nat, i1: Nat, i2: Nat, i3: Nat) -> Real:
    return 0
def Ph0(i0: Nat, i1: Nat, i2: Nat, i3: Nat, i4: Nat) -> Real:
    return 0
def Sc0(i0: Nat, i1: Nat, i2: Nat) -> Real:
    return 0
def sl0(i0: Nat, i1: Nat) -> Real:
    return 0
def Uc0(i0: Nat, i1: Nat) -> Real:
    return 0
def tl0(i0: Nat, i1: Nat, i2: Nat) -> Real:
    return 0
def Th0(i0: Nat, i1: Nat, i2: Nat, i3: Nat, i4: Nat) -> Real:
    return 0
def Fc0(i0: Nat, i1: Nat) -> Real:
    return 0
def Fd0(i0: Nat, i1: Nat) -> Real:
    return 0

# ---- Limb 0. The tables X, SL and TL are free.
@table(blk * nb(0))
def X0(i: Nat) -> Real:
    return 0 if mc(i // blk) <= 0 else head(i, xstart(0), xstart(0 + 1)) if i < blk * W0 else 0
def xl1(a: Nat, i: Nat) -> Real:
    return (X0(i) if i < blk * nb(0) else 0) if a == 0 else xl0(a, i)
@table(3, nb(0), np)
def XhT0(o: Nat, W: Nat, p: Nat) -> Real:
    return sum(La(p, i) * xl1(0, 2 * (W * r + i) + o) for i in range(np))
def Xh1(a: Nat, o: Nat, W: Nat, p: Nat) -> Real:
    return XhT0(o, W, p) if a == 0 else Xh0(a, o, W, p)
@table(2, nN(0), 8 * r)
def PT0(e: Nat, N: Nat, i: Nat) -> Real:
    return sum(sb(8 * r - 1 - (2 * v + e), 8 * r - 1 - i) * xl1(0, N * (8 * r) + (2 * v + e)) for v in range(min(4 * r, i // 2 + 1)))
@table(2, nN(0), 8, np)
def PhT0(e: Nat, N: Nat, I: Nat, p: Nat) -> Real:
    return sum(V(p, i) * PT0(e, N, I * r + i) for i in range(r))
def Ph1(a: Nat, e: Nat, N: Nat, I: Nat, p: Nat) -> Real:
    return PhT0(e, N, I, p) if a == 0 else Ph0(a, e, N, I, p)
@table(np, 2 * 62, 2)
def Sh0(p: Nat, J: Nat, e: Nat) -> Real:
    return wp(p) * sum(Zh(p, ct(J // 2) - d, N // 8, J + N % 8) * Ph1(0 - d, e, N // 8, N % 8, p) for d in range(min(ct(J // 2), 0) + 1) for N in range(nN(0 - d) * 8))
@table(2, blk * 62)
def ScT0(e: Nat, j: Nat) -> Real:
    return (sum(V(2 * p, j % r) * (Sh0(2 * p, j // r, e) + Sh0(2 * p + 1, j // r, e) if j % r % 2 == 0 else Sh0(2 * p, j // r, e) - Sh0(2 * p + 1, j // r, e)) for p in range(r)) / den)
def Sc1(a: Nat, e: Nat, j: Nat) -> Real:
    return ScT0(e, j) if a == 0 else Sc0(a, e, j)
@table(blk * 62)
def SL0(j: Nat) -> Real:
    return 0 if 1 < lag(j // blk) else rnd(sum(Sc1(a, 1, j) - sl0(a, j) for a in range(1)), 1068 + (0 + 2 - lag(j // blk)) * 3584, 80 if 1 == lag(j // blk) else 58)
def sl1(a: Nat, j: Nat) -> Real:
    return SL0(j) if a == 0 else sl0(a, j)
@table(blk * 62)
def UcT0(j: Nat) -> Real:
    return sum(litv(2, 0 - a) * sl1(a, j) for a in range(0 + 1))
def Uc1(a: Nat, j: Nat) -> Real:
    return UcT0(j) if a == 0 else Uc0(a, j)
@table(2, blk * 62)
def TL0(e: Nat, j: Nat) -> Real:
    return 0 if 0 < lag(j // blk) else rnd(sum(Sc1(a, 0, j) + (Sc1(a, 1, j) if e == 0 else Uc1(a, j)) - tl0(a, e, j) for a in range(1)),
        1068 + (0 + 2 - lag(j // blk)) * 3584, 138 if 0 == lag(j // blk) else 58)
def tl1(a: Nat, e: Nat, j: Nat) -> Real:
    return TL0(e, j) if a == 0 else tl0(a, e, j)
@table(2, 2, 62, np)
def ThT0(e: Nat, o: Nat, J: Nat, p: Nat) -> Real:
    return sum(V(p, j) * TL0((e + o) % 2, 2 * (J * r + j) + o) for j in range(r))
def Th1(a: Nat, e: Nat, o: Nat, J: Nat, p: Nat) -> Real:
    return ThT0(e, o, J, p) if a == 0 else Th0(a, e, o, J, p)
@table(np, nB, 2)
def Fh0(p: Nat, W: Nat, e: Nat) -> Real:
    return wp(p) * sum(sum(Xh1(a, e + 0, W + J, p) * Th1(lag(J) + (0 - a), e, 0, J, p) + Xh1(a, e + 1, W + J, p) * Th1(lag(J) + (0 - a), e, 1, J, p)
        if lag(J) + (0 - a) < cnt(J) else 0 for J in range(nb(a) - W)) if (a < 2 * A0 or a == 0) and 0 + min(0 - a, 1) < mc(W) else 0 for a in range(0 + 1)) if W0 <= W else 0
@table(terms)
def FcT0(k: Nat) -> Real:
    return ((sum(V(2 * p, k // 2 % r) * (Fh0(2 * p, k // 2 // r, k % 2) + Fh0(2 * p + 1, k // 2 // r, k % 2) if k // 2 % r % 2 == 0 else Fh0(2 * p, k // 2 // r, k % 2) - Fh0(2 * p + 1, k // 2 // r, k % 2)) for p in range(r)) / den))
def Fc1(a: Nat, k: Nat) -> Real:
    return FcT0(k) if a == 0 else Fc0(a, k)
def Fd1(a: Nat, k: Nat) -> Real:
    return real(0) if a == 0 else Fd0(a, k)

# Left out here: 52 repetitive lines, which define X1, xl2, XhT1, Xh2, PT1, PhT1, Ph2, Sh1, ScT1, Sc2, SL1, sl2 and more.

def wide2(A: Nat, c: Nat, e: Nat, o: Nat, W: Nat, J: Nat, p: Nat) -> Real:
    return (((Xh2(2 * A, e + o, W + J, p) if J < nb(2 * A) - W else 0) + Xh2(2 * A + 1, e + o, W + J, p))
        * ((Th2(lag(J) + c, e, o, J, p) if lag(J) + c < cnt(J) else 0) + (Th2(lag(J) + (c + 1), e, o, J, p) if lag(J) + (c + 1) < cnt(J) else 0)))
@table(np, nB, 2)
def Gh1(p: Nat, W: Nat, e: Nat) -> Real:
    return wp(p) * sum(sum(wide2(A, 1 - 2 * A, e, 0, W, J, p) + wide2(A, 1 - 2 * A, e, 1, W, J, p) for J in range(nb(2 * A + 1) - W))
        if A0 <= A and 1 + 1 < mc(W) else 0 for A in range((1 + 1) // 2)) if W0 <= W else 0
@table(terms)
def Gc1(k: Nat) -> Real:
    return (sum(V(2 * p, k // 2 % r) * (Gh1(2 * p, k // 2 // r, k % 2) + Gh1(2 * p + 1, k // 2 // r, k % 2) if k // 2 % r % 2 == 0 else Gh1(2 * p, k // 2 // r, k % 2) - Gh1(2 * p + 1, k // 2 // r, k % 2)) for p in range(r)) / den)
@table(terms)
def FcT1(k: Nat) -> Real:
    return ((sum(V(2 * p, k // 2 % r) * (Fh1(2 * p, k // 2 // r, k % 2) + Fh1(2 * p + 1, k // 2 // r, k % 2) if k // 2 % r % 2 == 0 else Fh1(2 * p, k // 2 // r, k % 2) - Fh1(2 * p + 1, k // 2 // r, k % 2)) for p in range(r)) / den))
def Fc2(a: Nat, k: Nat) -> Real:
    return FcT1(k) if a == 1 else Fc1(a, k)
def Fd2(a: Nat, k: Nat) -> Real:
    return Gc1(k) if a == 1 else Fd1(a, k)
@table(1, 468)
def Res2(q: Nat, i: Nat) -> Real:
    return rnd(sum(El(a // 2, i + 936) - Fc2(a // 2, i + 936) if a % 2 == 0 else -Fd2(a // 2, i + 936) for a in range(4)), 11394, 64)
@table(1, 2, 2, np)
def Fix2half(q: Nat, o: Nat, W: Nat, p: Nat) -> Real:
    return sum(La(p - p % 2, 2 * i + p % 2) * Res2(q, 2 * (W * r + 2 * i + p % 2) + o) for i in range(min(r, ((2 - W) * r + 1 - p % 2) // 2)))
@table(np, 1, 2 * 2)
def Fix2in(p: Nat, q: Nat, W: Nat) -> Real:
    return Fix2half(q, W % 2, W // 2, p - p % 2) + pw(-1, p) * Fix2half(q, W % 2, W // 2, p + 1 - p % 2)
@table(np, 1, 2, 2)
def Fix2mid(p: Nat, q: Nat, e: Nat, W: Nat) -> Real:
    return wp(p) * sum(Fix2in(p, q, 2 * W + J) * Uh4(e, J % 2, J // 2, p) for J in range(2 * min(2, 2 - W)))
def Fix2(q: Nat, k: Nat) -> Real:
    return (sum(V(2 * p, k // 2 % r) * (Fix2mid(2 * p, q, k % 2, k // blk) + Fix2mid(2 * p + 1, q, k % 2, k // blk) if k // 2 % r % 2 == 0 else Fix2mid(2 * p, q, k % 2, k // blk) - Fix2mid(2 * p + 1, q, k % 2, k // blk)) for p in range(r)) / den)

# ---- Limb 2. The tables X, SL and TL are free.
@table(blk * nb(2))
def X2(i: Nat) -> Real:
    return 0 if mc(i // blk) <= 2 else head(i, xstart(2), xstart(2 + 1)) if i < blk * W0 else rnd(Fix2(0, i - 936), 11328, 58)
# Left out here: 3848 repetitive lines, which define xl3, XhT2, Xh3, PT2, PhT2, Ph3, Sh2, ScT2, Sc3, SL2, sl3, UcT2 and more.

# ---- The residual of the sum xs of all limbs, with a bound on every product that was left out.
def xl(a: Nat, i: Nat) -> Real:
    return xl51(a, i)
def Xh(a: Nat, o: Nat, W: Nat, p: Nat) -> Real:
    return Xh51(a, o, W, p)
def Ph(a: Nat, e: Nat, N: Nat, I: Nat, p: Nat) -> Real:
    return Ph51(a, e, N, I, p)
def Sc(a: Nat, e: Nat, j: Nat) -> Real:
    return Sc51(a, e, j)
def sl(a: Nat, j: Nat) -> Real:
    return sl51(a, j)
def Uc(a: Nat, j: Nat) -> Real:
    return Uc51(a, j)
def tl(a: Nat, e: Nat, j: Nat) -> Real:
    return tl51(a, e, j)
def Th(a: Nat, e: Nat, o: Nat, J: Nat, p: Nat) -> Real:
    return Th51(a, e, o, J, p)
def Fc(a: Nat, k: Nat) -> Real:
    return Fc51(a, k)
def Fd(a: Nat, k: Nat) -> Real:
    return Fd51(a, k)
@table(np, S, W0, 2)
def Hh(p: Nat, s: Nat, W: Nat, e: Nat) -> Real:
    return wp(p) * sum(sum(Xh(a, e + 0, W + J, p) * Th(lag(J) + (s - a), e, 0, J, p) + Xh(a, e + 1, W + J, p) * Th(lag(J) + (s - a), e, 1, J, p)
        if lag(J) + (s - a) < cnt(J) else 0 for J in range(nb(a) - W)) if (a < 2 * A0 or a == s) and s + min(s - a, 1) < mc(W) else 0 for a in range(s + 1))
def wide(A: Nat, c: Nat, e: Nat, o: Nat, W: Nat, J: Nat, p: Nat) -> Real:
    return (((Xh(2 * A, e + o, W + J, p) if J < nb(2 * A) - W else 0) + Xh(2 * A + 1, e + o, W + J, p))
        * ((Th(lag(J) + c, e, o, J, p) if lag(J) + c < cnt(J) else 0) + (Th(lag(J) + (c + 1), e, o, J, p) if lag(J) + (c + 1) < cnt(J) else 0)))
@table(np, S, W0, 2)
def Kh(p: Nat, s: Nat, W: Nat, e: Nat) -> Real:
    return wp(p) * sum(sum(wide(A, s - 2 * A, e, 0, W, J, p) + wide(A, s - 2 * A, e, 1, W, J, p) for J in range(nb(2 * A + 1) - W))
        if A0 <= A and s + 1 < mc(W) else 0 for A in range((s + 1) // 2)) if s % 2 == 1 else 0
def column(s: Nat, k: Nat) -> Real:
    return Fc(s, k) if W0 <= k // 2 // r else ((sum(V(2 * p, k // 2 % r) * (Hh(2 * p, s, k // 2 // r, k % 2) + Hh(2 * p + 1, s, k // 2 // r, k % 2) if k // 2 % r % 2 == 0 else Hh(2 * p, s, k // 2 // r, k % 2) - Hh(2 * p + 1, s, k // 2 // r, k % 2)) for p in range(r)) / den))
def paired(s: Nat, k: Nat) -> Real:
    return Fd(s, k) if W0 <= k // 2 // r else ((sum(V(2 * p, k // 2 % r) * (Kh(2 * p, s, k // 2 // r, k % 2) + Kh(2 * p + 1, s, k // 2 // r, k % 2) if k // 2 % r % 2 == 0 else Kh(2 * p, s, k // 2 // r, k % 2) - Kh(2 * p + 1, s, k // 2 // r, k % 2)) for p in range(r)) / den))
@table(terms)
def rest(k: Nat) -> Real:
    return abs(sum(column(s // 2, k) - El(s // 2, k) if s % 2 == 0 else paired(s // 2, k) for s in range(S * 2)))
@table(terms)
def xs(i: Nat) -> Real:
    return sum(xl(a, i) for a in range(S))
@table(S)
def MX(a: Nat) -> Real:
    return sum(abs(xl(a, i)) for i in range(terms))
@table(S)
def XN(a: Nat) -> Real:
    return sum(abs(xl(a, i)) * up2(i) for i in range(terms))
@table(S, 2, nB)
def MT(b: Nat, o: Nat, J: Nat) -> Real:
    return sum(abs(tl(b, 0, 2 * (J * r + j) + o)) + abs(tl(b, 1, 2 * (J * r + j) + o)) for j in range(r)) if b < cnt(J) else 0
def place(a: Nat, c: Nat) -> Nat:
    return a + c if a < 2 * A0 or c == 0 else a // 2 * 2 + (c - 1) // 2 * 2 + 1
@table(nB)
def massF(W: Nat) -> Real:
    return sum(MX(a) * sum(0 if lag(J) <= b and place(a, b - lag(J)) + min(b - lag(J), 1) < mc(W) else MT(b, o, J)
        for o in range(2) for J in range(nb(a) - W) for b in range(cnt(J))) for a in range(S))
@table(S)
def PN(a: Nat) -> Real:
    return nN(a) * (8 * r * (4 * r * (up2(8 * r) * MX(a))))
@table(2, nB)
def massS(e: Nat, J: Nat) -> Real:
    return sum(0 if a + d < cnt(J) else ZM(ct(J) - d) * PN(a) for a in range(cnt(J)) for d in range(ct(J) + 1))
@table(nB)
def massX(J: Nat) -> Real:
    return sum(XN(cnt(J) + a) for a in range(S - cnt(J)))
@table(nB)
def tail(J: Nat) -> Real:
    return sum(abs(xs(i)) * up2(i) if J * blk <= i else 0 for i in range(terms))
dlam = down2(168500)
@table(S + 1)
def LT(n: Nat) -> Real:
    return dlam + sum(abs(litv(2, n + c)) for c in range(S - n))
def errS(e: Nat, j: Nat) -> Real:
    return massS(e, j // blk) + up2(j) * massX(j // blk)
def restT(e: Nat, j: Nat) -> Real:
    return abs(sum(Sc(a, 0, j) + (Sc(a, 1, j) if e == 0 else Uc(a, j)) - tl(a, e, j) for a in range(cnt(j // blk))))
def errT(j: Nat) -> Real:
    return (errS(0, j) + errS(1, j) + restT(0, j) + restT(1, j) + abs(sum(Sc(a, 1, j) - sl(a, j) for a in range(cnt(j // blk))))
        + sum(LT(cnt(j // blk) - a) * abs(sl(a, j)) for a in range(cnt(j // blk))))
err1 = show(sum(errT(j) / up2(j) * tail(j // blk) for j in range(terms)))
err2 = show(sum((rest(k) + massF(k // 2 // r)) * up2(k) for k in range(terms)))
eps = down2(167977)
upper = -0.4993609489
assert (S == 51 and 0 < nB and ring < 2 * (exp(-upper / temp) ** (half + 1)) ** 2 and n0 <= terms
    and sum(abs(xs(k) - (x0(k) if k < n0 else 0)) * Rad ** k for k in range(terms)) + eps <= 1 / (8 * Cinv)
    and err1 + err2 + show(errE) < show(eps / (2 * Cinv))
    and all(abs(sum((tl(a, e, 0) if a < cnt(0) else 0) - litv(e, a) for a in range(S))) + errT(0) < eps for e in range(2)))
```

The certificate's arrays, by value or by size: x0part: 45 × 4; x0down: 45; size = [117, 62, 51, 4, 16, 5, 234, 3]; pu: 234; pv: 234; word: 1330 × 2698; sign: 1330; etop: 5278; eoff: 14511; eword: 1 × 5958; esign: 14508; nb: 52; nN: 52; ct: 62; cnt: 63; lag: 62; mc: 62; zlen = [15444, 15444, 15444, 13806, 13104, 12168, 11466, 10764, 9594, 9126, 7722, 6786, 5616, 4914, 3276, 2340].

The calls to `show` printed:

```text
[2.924923226787460072893991e-50685 +/- 1.65e-50710]
[7.531746557120371091227981e-50611 +/- 2.53e-50636]
[1.827083715468025357173122e-50573 +/- 1.17e-50598]
[4.445059855911062434991369e-50579 +/- 1.72e-50604]
```

## Proof

Comments that start with `-->` or `/->` are Lean's own output: what is new in the first goal and its hypotheses before the next tactic, apart from very long entries. In them, … is a subterm that hasn't changed since that goal or hypothesis was last shown.

```lean
/- Written by solver/solve.py from the files in solver/lean. solver/README.md explains the argument. -/
set_option linter.all false
set_option autoImplicit false

/-! ## The quantum transfer matrix and the Trotter limit -/
noncomputable section
namespace XXZ
open Finset Matrix Filter Topology

section paths
variable {ι κ R : Type} [Fintype ι] [DecidableEq ι] [Fintype κ] [DecidableEq κ] [CommRing R]

omit [DecidableEq ι] in
lemma sum_cons' (n : ℕ) (f : (Fin (n+1) → ι) → R) :
    ∑ a, f a = ∑ i, ∑ a : Fin n → ι, f (Fin.cons i a) := by
  rw [← (Fin.consEquiv fun _ => ι).sum_comp, Fintype.sum_prod_type]; /-> ⊢ ∑ x, ∑ y, f ((Fin.consEquiv fun x => ι) (x, y)) = ∑ i, ∑ a, f (Fin.cons i a) -/ rfl

lemma path_sum (n : ℕ) (M : Fin (n+1) → Matrix ι ι R) (i j : ι) :
    (List.ofFn M).prod i j = ∑ a : Fin n → ι,
      ∏ x, M x ((Fin.cons i a : Fin (n+1) → ι) x) ((Fin.snoc a j : Fin (n+1) → ι) x) := by
  induction n generalizing i with
  --> M : Fin (0 + 1) → Matrix ι ι R
  | zero => simp [Fin.snoc]
  | succ n ih =>
    --> ih : ∀ (M : Fin (n + 1) → Matrix ι ι R) (i : ι), (List.ofFn M).prod i j = ∑ a, ∏ x, M x (Fin.cons i a x) (Fin.snoc a j x)
    --> M : Fin (n + 1 + 1) → Matrix ι ι R
    rw [List.ofFn_succ, List.prod_cons, Matrix.mul_apply, sum_cons']
    --> ⊢ ∑ j_1, M 0 i j_1 * (List.ofFn fun i => M i.succ).prod j_1 j = ∑ i_1, ∑ a, ∏ x, M x (Fin.cons i (Fin.cons i_1 a) x) (Fin.snoc (Fin.cons i_1 a) j x)
    refine sum_congr rfl fun k _ => ?_
    --> k : ι;  x✝ : k ∈ univ
    --> ⊢ M 0 i k * (List.ofFn fun i => M i.succ).prod k j = ∑ a, ∏ x, M x (Fin.cons i (Fin.cons k a) x) (Fin.snoc (Fin.cons k a) j x)
    rw [ih, Finset.mul_sum]
    --> ⊢ ∑ i_1, M 0 i k * ∏ x, M x.succ (Fin.cons k i_1 x) (Fin.snoc i_1 j x) = …
    refine sum_congr rfl fun a _ => ?_
    --> a : Fin n → ι;  x✝ : a ∈ univ  ⊢ M 0 i k * ∏ x, M x.succ (Fin.cons k a x) (Fin.snoc a j x) = …
    rw [Fin.prod_univ_succ (n := n+1), ← Fin.cons_snoc_eq_snoc_cons]
    --> ⊢ … = M 0 (Fin.cons i (Fin.cons k a) 0) (Fin.cons k (Fin.snoc a j) 0) * ∏ i_1, M i_1.succ (Fin.cons i (Fin.cons k a) i_1.succ) (Fin.cons k (Fin.snoc a j) i_1.succ)
    simp

lemma trace_path (n : ℕ) (M : Fin (n+1) → Matrix ι ι R) :
    (List.ofFn M).prod.trace = ∑ a : Fin (n+1) → ι, ∏ x, M x (a x) (a (x+1)) := by
  rw [sum_cons', Matrix.trace]
  --> ⊢ ∑ i, (List.ofFn M).prod.diag i = ∑ i, ∑ a, ∏ x, M x (Fin.cons i a x) (Fin.cons i a (x + 1))
  refine sum_congr rfl fun k _ => ?_
  --> k : ι;  x✝ : k ∈ univ
  --> ⊢ (List.ofFn M).prod.diag k = ∑ a, ∏ x, M x (Fin.cons k a x) (Fin.cons k a (x + 1))
  rw [Matrix.diag, path_sum]
  --> ⊢ ∑ a, ∏ x, M x (Fin.cons k a x) (Fin.snoc a k x) = ∑ a, ∏ x, M x (Fin.cons k a x) (Fin.cons k a (x + 1))
  simp [Fin.snoc_eq_cons_rotate]

abbrev M2 (R : Type) := Matrix (Fin 2) (Fin 2) R

/-- The quantum transfer matrix with `n+1` time steps. -/
def qtm (n : ℕ) (W : ι → ι → M2 R) : Matrix (Fin (n+1) → ι) (Fin (n+1) → ι) R :=
  .of fun a b => ∑ s : Fin (n+1) → Fin 2, ∏ j, W (a j) (b j) (s j) (s (j+1))

/-- One time step of a ring of `l+1` spins. -/
def rowOp (l : ℕ) (W : Fin (l+1) → ι → ι → M2 R) :
    Matrix (Fin (l+1) → Fin 2) (Fin (l+1) → Fin 2) R :=
  .of fun s t => ∑ a : Fin (l+1) → ι, ∏ x, W x (a x) (a (x+1)) (s x) (t x)

lemma swap_trace (n l : ℕ) (W : Fin (l+1) → ι → ι → M2 R) :
    (List.ofFn fun x => qtm n (W x)).prod.trace = (rowOp l W ^ (n+1)).trace := by
  rw [← List.prod_replicate, ← List.ofFn_const, trace_path, trace_path]
  --> ⊢ ∑ a, ∏ x, qtm n (W x) (a x) (a (x + 1)) = ∑ a, ∏ x, rowOp l W (a x) (a (x + 1))
  simp only [qtm, rowOp, of_apply, Fintype.prod_sum]
  --> ⊢ ∑ a, ∑ x, ∏ i, ∏ j, W i (a i j) (a (i + 1) j) (x i j) (x i (j + 1)) = ∑ a, ∑ x, ∏ i, ∏ x_1, W x_1 (x i x_1) (x i (x_1 + 1)) (a i x_1) (a (i + 1) x_1)
  rw [sum_comm]
  --> ⊢ ∑ y, ∑ x, ∏ i, ∏ j, W i (x i j) (x (i + 1) j) (y i j) (y i (j + 1)) = …
  refine Fintype.sum_equiv (Equiv.piComm _) _ _ fun s => ?_
  --> s : Fin (l + 1) → Fin (n + 1) → Fin 2
  --> ⊢ ∑ x, ∏ i, ∏ j, W i (x i j) (x (i + 1) j) (s i j) (s i (j + 1)) = ∑ x, ∏ i, ∏ x_1, W x_1 (x i x_1) (x i (x_1 + 1)) ((Equiv.piComm fun a b => Fin 2) s i x_1) ((Equiv.piComm fun a b => Fin 2) s (i + 1) x_1)
  refine Fintype.sum_equiv (Equiv.piComm _) _ _ fun a => ?_
  --> a : Fin (l + 1) → Fin (n + 1) → ι
  --> ⊢ ∏ i, ∏ j, W i (a i j) (a (i + 1) j) (s i j) (s i (j + 1)) = ∏ i, ∏ x, W x ((Equiv.piComm fun a b => ι) a i x) ((Equiv.piComm fun a b => ι) a i (x + 1)) ((Equiv.piComm fun a b => Fin 2) s i x) ((Equiv.piComm fun a b => Fin 2) s (i + 1) x)
  exact Finset.prod_comm

def tpow (n : ℕ) (G : Matrix ι κ R) : Matrix (Fin (n+1) → ι) (Fin (n+1) → κ) R :=
  .of fun a b => ∏ j, G (a j) (b j)

def HasEig {V : Type} [Fintype V] (M : Matrix V V R) (t : R) : Prop := ∃ v, v ≠ 0 ∧ M *ᵥ v = t • v

def gaugeT (G : Matrix κ ι R) (G' : Matrix ι κ R) (W : ι → ι → M2 R) (a b : κ) : M2 R :=
  .of fun s t => ∑ d, ∑ c, G a c * W c d s t * G' d b

omit [DecidableEq κ] in
lemma gauge_eig (n : ℕ) (G : Matrix κ ι R) (G' : Matrix ι κ R) (h : G' * G = 1)
    (W : ι → ι → M2 R) (t : R) (ht : HasEig (qtm n W) t) : HasEig (qtm n (gaugeT G G' W)) t := by
  have h1 : tpow n G' * tpow n G = 1 := by
    ext a b
    --> a b : Fin (n + 1) → ι  ⊢ (tpow n G' * tpow n G) a b = 1 a b
    simp only [tpow, Matrix.mul_apply, of_apply, ← prod_mul_distrib]
    --> ⊢ ∑ j, ∏ x, G' (a x) (j x) * G (j x) (b x) = 1 a b
    rw [← Fintype.prod_sum (fun j c => G' (a j) c * G c (b j))]
    --> ⊢ ∏ i, ∑ j, G' (a i) j * G j (b i) = 1 a b
    simp only [← Matrix.mul_apply, h, Matrix.one_apply]
    --> ⊢ (∏ i, if a i = b i then 1 else 0) = if a = b then 1 else 0
    simp [Finset.prod_ite_zero, funext_iff]
  have h2 : qtm n (gaugeT G G' W) = tpow n G * qtm n W * tpow n G' := by
    ext a b
    --> a b : Fin (n + 1) → κ  ⊢ qtm n (gaugeT G G' W) a b = (tpow n G * qtm n W * tpow n G') a b
    simp only [qtm, gaugeT, tpow, Matrix.mul_apply, of_apply, Fintype.prod_sum, prod_mul_distrib,
      Finset.sum_mul, Finset.mul_sum]
    --> ⊢ ∑ s, ∑ x, ∑ x_1, ((∏ x, G (a x) (x_1 x)) * ∏ x_2, W (x_1 x_2) (x x_2) (s x_2) (s (x_2 + 1))) * ∏ x_2, G' (x x_2) (b x_2) = ∑ j, ∑ x, ∑ i, ((∏ j, G (a j) (x j)) * ∏ j_1, W (x j_1) (j j_1) (i j_1) (i (j_1 + 1))) * ∏ j_1, G' (j j_1) (b j_1)
    rw [sum_comm]; refine sum_congr rfl fun _ _ => ?_
    --> x✝¹ : Fin (n + 1) → ι;  x✝ : x✝¹ ∈ univ
    --> ⊢ ∑ x, ∑ x_1, ((∏ x, G (a x) (x_1 x)) * ∏ x_2, W (x_1 x_2) (x✝¹ x_2) (x x_2) (x (x_2 + 1))) * ∏ x, G' (x✝¹ x) (b x) = ∑ x, ∑ i, ((∏ j, G (a j) (x j)) * ∏ j, W (x j) (x✝¹ j) (i j) (i (j + 1))) * ∏ j, G' (x✝¹ j) (b j)
    rw [sum_comm]
  obtain ⟨v, hv, e⟩ := ht
  --> v : (Fin (n + 1) → ι) → R;  hv : v ≠ 0;  e : qtm n W *ᵥ v = t • v
  refine ⟨tpow n G *ᵥ v, fun h0 => hv ?_, ?_⟩
  --> h0 : tpow n G *ᵥ v = 0  ⊢ v = 0
  · have := congrArg (tpow n G' *ᵥ ·) h0
    --> this : tpow n G' *ᵥ tpow n G *ᵥ v = tpow n G' *ᵥ 0
    simpa [h1] using this
  --> ⊢ qtm n (gaugeT G G' W) *ᵥ tpow n G *ᵥ v = t • tpow n G *ᵥ v
  · rw [h2, mulVec_mulVec, Matrix.mul_assoc, h1, Matrix.mul_one, ← mulVec_mulVec, e, mulVec_smul]
end paths

lemma trotter {A : Type} [NormedRing A] [NormedAlgebra ℝ A] [CompleteSpace A] [NormOneClass A]
    (V : ℝ → A) (X : A) (h0 : V 0 = 1) (h : HasDerivAt V X 0) (β : ℝ) (_ : 0 < β) :
    Tendsto (fun n : ℕ => V (β / n) ^ n) atTop (𝓝 (NormedSpace.exp (β • X))) := by
  let _ : NormedAlgebra ℚ A := NormedAlgebra.restrictScalars ℚ ℝ A
  have key : ∀ V : ℝ → A, V 0 = 1 → HasDerivAt V X 0 →
      Tendsto (fun n : ℕ => (n:ℝ) • (V (β / n) - 1)) atTop (𝓝 (β • X)) := by
    intro V h0 h
    --> h0✝ : V✝ 0 = 1;  h✝ : HasDerivAt V✝ X 0
    have := h.hasFDerivAt.lim β (c := fun n : ℕ => (n:ℝ)) (l := atTop)
      (by simpa using tendsto_natCast_atTop_atTop)
    --> this : Tendsto (fun n => ↑n • (V (0 + (↑n)⁻¹ • β) - V 0)) atTop (𝓝 ((ContinuousLinearMap.toSpanSingleton ℝ X) β))
    simpa [h0, div_eq_inv_mul] using this
  set U : ℝ → A := fun u => NormedSpace.exp (u • X) with hU
  have k1 := key V h0 h
  --> k1 : Tendsto (fun n => ↑n • (V (β / ↑n) - 1)) atTop (𝓝 (β • X))
  have k2 := key U (by simp [U]) (by simpa using hasDerivAt_exp_smul_const X (0:ℝ))
  --> k2 : Tendsto (fun n => ↑n • (U (β / ↑n) - 1)) atTop (𝓝 (β • X))
  set K := ‖β • X‖ + 1
  have hK : 0 < K := by positivity
  have pw : ∀ (a b : A) (m : ℝ), 1 ≤ m → ‖a‖ ≤ m → ‖b‖ ≤ m → ∀ n : ℕ,
      ‖a ^ n - b ^ n‖ ≤ m ^ n * (n * ‖a - b‖) := by
    intro a b m h1 ha hb n
    --> a b : A;  m : ℝ;  h1 : 1 ≤ m;  ha : ‖a‖ ≤ m;  hb : ‖b‖ ≤ m;  n : ℕ
    induction n with
    --> ⊢ ‖a ^ 0 - b ^ 0‖ ≤ m ^ 0 * (↑0 * ‖a - b‖)
    | zero => simp
    | succ n ih =>
      --> ih : ‖a ^ n - b ^ n‖ ≤ m ^ n * (↑n * ‖a - b‖)
      --> ⊢ ‖a ^ (n + 1) - b ^ (n + 1)‖ ≤ m ^ (n + 1) * (↑(n + 1) * ‖a - b‖)
      have e : a ^ (n+1) - b ^ (n+1) = (a ^ n - b ^ n) * a + b ^ n * (a - b) := by
        simp only [pow_succ]; /-> ⊢ a ^ n * a - b ^ n * b = (a ^ n - b ^ n) * a + b ^ n * (a - b) -/ noncomm_ring
      have hb' : ‖b ^ n‖ ≤ m ^ (n+1) :=
        (norm_pow_le _ _).trans ((pow_le_pow_left₀ (norm_nonneg _) hb n).trans (pow_le_pow_right₀ h1 (by omega)))
      rw [e]
      --> ⊢ ‖(a ^ n - b ^ n) * a + b ^ n * (a - b)‖ ≤ m ^ (n + 1) * (↑(n + 1) * ‖a - b‖)
      refine (norm_add_le_of_le (norm_mul_le_of_le ih ha) (norm_mul_le_of_le hb' le_rfl)).trans ?_
      --> ⊢ m ^ n * (↑n * ‖a - b‖) * m + m ^ (n + 1) * ‖a - b‖ ≤ m ^ (n + 1) * (↑(n + 1) * ‖a - b‖)
      push_cast; apply le_of_eq; /-> ⊢ m ^ n * (↑n * ‖a - b‖) * m + m ^ (n + 1) * ‖a - b‖ = m ^ (n + 1) * ((↑n + 1) * ‖a - b‖) -/ ring
  rw [tendsto_iff_norm_sub_tendsto_zero]
  --> ⊢ Tendsto (fun e => ‖V (β / ↑e) ^ e - NormedSpace.exp (β • X)‖) atTop (𝓝 0)
  have k3 := ((k1.sub k2).norm).const_mul (Real.exp K)
  --> k3 : Tendsto (fun x => Real.exp K * ‖↑x • (V (β / ↑x) - 1) - ↑x • (U (β / ↑x) - 1)‖) atTop (𝓝 (Real.exp K * ‖β • X - β • X‖))
  rw [sub_self, norm_zero, mul_zero] at k3
  --> k3 : Tendsto (fun x => Real.exp K * ‖↑x • (V (β / ↑x) - 1) - ↑x • (U (β / ↑x) - 1)‖) atTop (𝓝 0)
  refine squeeze_zero' (.of_forall fun _ => norm_nonneg _) ?_ k3
  --> ⊢ ∀ᶠ (t : ℕ) in atTop, ‖V (β / ↑t) ^ t - NormedSpace.exp (β • X)‖ ≤ Real.exp K * ‖↑t • (V (β / ↑t) - 1) - ↑t • (U (β / ↑t) - 1)‖
  filter_upwards [k1.norm.eventually_le_const (lt_add_one _),
    k2.norm.eventually_le_const (lt_add_one _), eventually_gt_atTop 0] with n a1 a2 hn
  --> n : ℕ;  a1 : ‖↑n • (V (β / ↑n) - 1)‖ ≤ ‖β • X‖ + 1;  a2 : ‖↑n • (U (β / ↑n) - 1)‖ ≤ ‖β • X‖ + 1
  --> hn : 0 < n
  --> ⊢ ‖V (β / ↑n) ^ n - NormedSpace.exp (β • X)‖ ≤ Real.exp K * ‖↑n • (V (β / ↑n) - 1) - ↑n • (U (β / ↑n) - 1)‖
  have hn' : (0:ℝ) < n := by exact_mod_cast hn
  have bd : ∀ a : A, ‖(n:ℝ) • (a - 1)‖ ≤ K → ‖a‖ ≤ Real.exp (K / n) := by
    intro a ha
    --> a : A;  ha : ‖↑n • (a - 1)‖ ≤ K
    rw [norm_smul, Real.norm_natCast, ← le_div_iff₀' hn'] at ha
    --> ha : ‖a - 1‖ ≤ K / ↑n
    have := norm_sub_norm_le a 1
    --> this : ‖a‖ - ‖1‖ ≤ ‖a - 1‖
    rw [norm_one] at this
    --> this : ‖a‖ - 1 ≤ ‖a - 1‖
    linarith [Real.add_one_le_exp (K / n)]
  have e : NormedSpace.exp (β • X) = U (β / n) ^ n := by
    simp only [U]
    --> ⊢ NormedSpace.exp (β • X) = NormedSpace.exp ((β / ↑n) • X) ^ n
    rw [← NormedSpace.exp_nsmul, ← Nat.cast_smul_eq_nsmul ℝ, smul_smul, mul_div_cancel₀ _ hn'.ne']
  rw [e]
  --> ⊢ ‖V (β / ↑n) ^ n - U (β / ↑n) ^ n‖ ≤ Real.exp K * ‖↑n • (V (β / ↑n) - 1) - ↑n • (U (β / ↑n) - 1)‖
  refine (pw _ _ _ (Real.one_le_exp (by positivity)) (bd _ a1) (bd _ a2) n).trans ?_
  --> ⊢ Real.exp (K / ↑n) ^ n * (↑n * ‖V (β / ↑n) - U (β / ↑n)‖) ≤ …
  rw [← Real.exp_nat_mul, mul_div_cancel₀ _ hn'.ne', ← smul_sub, norm_smul]
  --> ⊢ Real.exp K * (↑n * ‖V (β / ↑n) - U (β / ↑n)‖) ≤ Real.exp K * (‖↑n‖ * ‖V (β / ↑n) - 1 - (U (β / ↑n) - 1)‖)
  simp

abbrev Ten := Fin 4 → Fin 4 → M2 ℝ

/-- A site tensor whose first order in the time step has the bond `∑ b, R b ⊗ L b`. -/
structure Site (W : ℝ → Ten) (L R : Fin 4 → M2 ℝ) : Prop where
  an : ∀ a b s t, AnalyticAt ℝ (fun e => W e a b s t) 0
  zero : ∀ a b s t, W 0 a b s t = if b = 0 then L a s t else 0
  one : L 0 = 1
  der : ∀ b s t, deriv (fun e => W e 0 b s t) 0 = R b s t

def bondOp {Λ : Type} [Fintype Λ] [DecidableEq Λ] {R : Type} [CommRing R] (x y : Λ) (A B : M2 R) :
    Matrix (Λ → Fin 2) (Λ → Fin 2) R :=
  .of fun s t => if ∀ z, z ≠ x → z ≠ y → s z = t z then A (s x) (t x) * B (s y) (t y) else 0

def gen (l : ℕ) (L R : Fin (l+2) → Fin 4 → M2 ℝ) :
    Matrix (Fin (l+2) → Fin 2) (Fin (l+2) → Fin 2) ℝ :=
  ∑ x, ∑ b, bondOp x (x+1) (R x b) (L (x+1) b)

lemma row_zero (l : ℕ) {W : Fin (l+2) → ℝ → Ten} {L R : Fin (l+2) → Fin 4 → M2 ℝ}
    (h : ∀ x, Site (W x) (L x) (R x)) : rowOp (l+1) (fun x => W x 0) = 1 := by
  ext s t
  --> s t : Fin (l + 1 + 1) → Fin 2  ⊢ rowOp (l + 1) (fun x => W x 0) s t = 1 s t
  simp only [rowOp, of_apply, (h _).zero]
  --> ⊢ (∑ x, ∏ x_1, if x (x_1 + 1) = 0 then L x_1 (x x_1) (s x_1) (t x_1) else 0) = 1 s t
  rw [Fintype.sum_eq_single 0]
  --> ⊢ (∏ x, if 0 (x + 1) = 0 then L x (0 x) (s x) (t x) else 0) = 1 s t
  · simp [(h _).one, Matrix.one_apply, Finset.prod_ite_zero, funext_iff]
  --> ⊢ ∀ (x : Fin (l + 1 + 1) → Fin 4), x ≠ 0 → (∏ x_1, …) = 0
  · intro a ha
    --> a : Fin (l + 1 + 1) → Fin 4;  ha : a ≠ 0
    --> ⊢ (∏ x, if a (x + 1) = 0 then L x (a x) (s x) (t x) else 0) = 0
    obtain ⟨x, hx⟩ := Function.ne_iff.1 ha
    --> x : Fin (l + 1 + 1);  hx : a x ≠ 0 x
    exact prod_eq_zero (mem_univ (x-1)) (by rw [sub_add_cancel]; /-> ⊢ (if a x = 0 then L (x - 1) (a (x - 1)) (s (x - 1)) (t (x - 1)) else 0) = 0 -/ exact if_neg hx)

lemma row_deriv (l : ℕ) {W : Fin (l+2) → ℝ → Ten} {L R : Fin (l+2) → Fin 4 → M2 ℝ}
    (h : ∀ x, Site (W x) (L x) (R x)) (s t) :
    HasDerivAt (fun e => rowOp (l+1) (fun x => W x e) s t) (gen l L R s t) 0 := by
  have := HasDerivAt.fun_sum (u := univ) fun (a : Fin (l+2) → Fin 4) _ =>
    HasDerivAt.fun_finsetProd (u := univ) fun x _ =>
      ((h x).an (a x) (a (x+1)) (s x) (t x)).differentiableAt.hasDerivAt
  --> this : HasDerivAt (fun y => ∑ i, ∏ i_1, W i_1 y (i i_1) (i (i_1 + 1)) (s i_1) (t i_1)) (∑ i, ∑ i_1, (∏ j ∈ univ.erase i_1, W j 0 (i j) (i (j + 1)) (s j) (t j)) • deriv (fun e => W i_1 e (i i_1) (i (i_1 + 1)) (s i_1) (t i_1)) 0) 0
  refine this.congr_deriv ?_
  --> ⊢ ∑ i, ∑ i_1, (∏ j ∈ univ.erase i_1, W j 0 (i j) (i (j + 1)) (s j) (t j)) • deriv (fun e => W i_1 e (i i_1) (i (i_1 + 1)) (s i_1) (t i_1)) 0 = gen l L R s t
  rw [sum_comm]
  --> ⊢ ∑ y, ∑ x, (∏ j ∈ univ.erase y, W j 0 (x j) (x (j + 1)) (s j) (t j)) • deriv (fun e => W y e (x y) (x (y + 1)) (s y) (t y)) 0 = gen l L R s t
  simp only [gen, Matrix.sum_apply, (h _).zero, smul_eq_mul]
  --> ⊢ ∑ x, ∑ x_1, (∏ x ∈ univ.erase x, if x_1 (x + 1) = 0 then L x (x_1 x) (s x) (t x) else 0) * deriv (fun e => W x e (x_1 x) (x_1 (x + 1)) (s x) (t x)) 0 = ∑ x, ∑ c, bondOp x (x + 1) (R x c) (L (x + 1) c) s t
  refine sum_congr rfl fun x _ => ?_
  --> x : Fin (l + 2);  x✝ : x ∈ univ
  --> ⊢ ∑ x_1, (∏ x ∈ univ.erase x, if x_1 (x + 1) = 0 then L x (x_1 x) (s x) (t x) else 0) * deriv (fun e => W x e (x_1 x) (x_1 (x + 1)) (s x) (t x)) 0 = ∑ c, bondOp x (x + 1) (R x c) (L (x + 1) c) s t
  have hx : x + 1 ≠ x := by simp
  symm
  --> ⊢ … = ∑ x_1, (∏ x ∈ univ.erase x, if x_1 (x + 1) = 0 then L x (x_1 x) (s x) (t x) else 0) * deriv (fun e => W x e (x_1 x) (x_1 (x + 1)) (s x) (t x)) 0
  refine Fintype.sum_of_injective (fun b => (Pi.single (x+1) b : Fin (l+2) → Fin 4))
    (fun a b h => by simpa using congrFun h (x+1)) _ _ ?_ ?_
  --> ⊢ ∀ i ∉ Set.range fun b => Pi.single (x + 1) b, (∏ x ∈ univ.erase x, if i (x + 1) = 0 then L x (i x) (s x) (t x) else 0) * deriv (fun e => W x e (i x) (i (x + 1)) (s x) (t x)) 0 = 0
  · intro a ha
    --> a : Fin (l + 2) → Fin 4;  ha : a ∉ Set.range fun b => Pi.single (x + 1) b
    --> ⊢ (∏ x ∈ univ.erase x, if a (x + 1) = 0 then L x (a x) (s x) (t x) else 0) * deriv (fun e => W x e (a x) (a (x + 1)) (s x) (t x)) 0 = 0
    have : ∃ y, y ≠ x + 1 ∧ a y ≠ 0 := by
      by_contra! hc
      --> hc : ∀ (y : Fin (l + 2)), y ≠ x + 1 → a y = 0  ⊢ False
      refine ha ⟨a (x+1), funext fun y => ?_⟩
      --> y : Fin (l + 2)  ⊢ (fun b => Pi.single (x + 1) b) (a (x + 1)) y = a y
      by_cases hy : y = x + 1
      --> hy : y = x + 1
      · simp [hy]
      --> hy : ¬y = x + 1
      · simp [hy, hc y hy]
    obtain ⟨y, h1, h2⟩ := this
    --> this : HasDerivAt (fun y => ∑ i, ∏ i_1, W i_1 y (i i_1) (i (i_1 + 1)) (s i_1) (t i_1)) (∑ i, ∑ i_1, (∏ j ∈ univ.erase i_1, W j 0 (i j) (i (j + 1)) (s j) (t j)) • deriv (fun e => W i_1 e (i i_1) (i (i_1 + 1)) (s i_1) (t i_1)) 0) 0
    --> y : Fin (l + 2);  h1 : y ≠ x + 1;  h2 : a y ≠ 0
    rw [prod_eq_zero (i := y - 1) (by simpa [sub_eq_iff_eq_add] using h1)
      (by rw [sub_add_cancel]; exact if_neg h2), zero_mul]
  --> ⊢ ∀ (i : Fin 4), bondOp x (x + 1) (R x i) (L (x + 1) i) s t = (∏ x_1 ∈ univ.erase x, if Pi.single (x + 1) i (x_1 + 1) = 0 then L x_1 (Pi.single (x + 1) i x_1) (s x_1) (t x_1) else 0) * deriv (fun e => W x e (Pi.single (x + 1) i x) (Pi.single (x + 1) i (x + 1)) (s x) (t x)) 0
  · intro b
    --> b : Fin 4
    --> ⊢ bondOp x (x + 1) (R x b) (L (x + 1) b) s t = (∏ x_1 ∈ univ.erase x, if Pi.single (x + 1) b (x_1 + 1) = 0 then L x_1 (Pi.single (x + 1) b x_1) (s x_1) (t x_1) else 0) * deriv (fun e => W x e (Pi.single (x + 1) b x) (Pi.single (x + 1) b (x + 1)) (s x) (t x)) 0
    rw [Pi.single_eq_of_ne hx.symm, Pi.single_eq_same, (h x).der,
      ← mul_prod_erase _ _ (mem_erase.2 ⟨hx, mem_univ _⟩),
      prod_congr rfl (g := fun z => if s z = t z then 1 else 0)]
    --> ⊢ … = ((if Pi.single (x + 1) b (x + 1 + 1) = 0 then L (x + 1) (Pi.single (x + 1) b (x + 1)) (s (x + 1)) (t (x + 1)) else 0) * ∏ z ∈ (univ.erase x).erase (x + 1), if s z = t z then 1 else 0) * R x b (s x) (t x)
    · simp only [bondOp, of_apply, Finset.prod_ite_zero]
      --> ⊢ (if ∀ (z : Fin (l + 2)), z ≠ x → z ≠ x + 1 → s z = t z then R x b (s x) (t x) * L (x + 1) b (s (x + 1)) (t (x + 1)) else 0) = (… * if ∀ i ∈ (univ.erase x).erase (x + 1), s i = t i then ∏ i ∈ (univ.erase x).erase (x + 1), 1 else 0) * R x b (s x) (t x)
      have e : (∀ i ∈ (univ.erase x).erase (x + 1), s i = t i) ↔ ∀ z, z ≠ x → z ≠ x + 1 → s z = t z := by
        simp only [mem_erase, mem_univ]; /-> ⊢ (∀ (i : Fin (l + 2)), i ≠ x + 1 ∧ i ≠ x ∧ True → s i = t i) ↔ … -/ grind
      simp only [e]
      --> ⊢ … = (… * if ∀ (z : Fin (l + 2)), z ≠ x → z ≠ x + 1 → s z = t z then … else 0) * R x b (s x) (t x)
      split_ifs with h1 h2 <;> simp_all [mul_comm]
    --> ⊢ ∀ x_1 ∈ (univ.erase x).erase (x + 1), (if Pi.single (x + 1) b (x_1 + 1) = 0 then … else 0) = if s x_1 = t x_1 then 1 else 0
    · intro z hz
      --> z : Fin (l + 1 + 1);  hz : z ∈ (univ.erase x).erase (x + 1)
      --> ⊢ (if Pi.single (x + 1) b (z + 1) = 0 then L z (Pi.single (x + 1) b z) (s z) (t z) else 0) = if s z = t z then 1 else 0
      simp only [mem_erase] at hz
      --> hz : z ≠ x + 1 ∧ z ≠ x ∧ z ∈ univ
      simp [hz.1, hz.2.1, (h _).one, Matrix.one_apply]

def ringZ (β : ℝ) (l : ℕ) (L R : Fin (l+2) → Fin 4 → M2 ℝ) : ℝ :=
  (NormedSpace.exp (β • gen l L R)).trace

open scoped Matrix.Norms.Operator in
lemma trace_limit (l : ℕ) {W : Fin (l+2) → ℝ → Ten} {L R : Fin (l+2) → Fin 4 → M2 ℝ}
    (h : ∀ x, Site (W x) (L x) (R x)) (β : ℝ) (hβ : 0 < β) :
    Tendsto (fun n : ℕ => (List.ofFn fun x => qtm n (W x (β / (n+1 : ℕ)))).prod.trace) atTop
      (𝓝 (ringZ β l L R)) := by
  simp only [swap_trace]
  --> ⊢ Tendsto (fun n => ((rowOp (l + 1) fun x => W x (β / ↑(n + 1))) ^ (n + 1)).trace) atTop (𝓝 (ringZ β l L R))
  have d : HasDerivAt (fun e => rowOp (l+1) (fun x => W x e)) (gen l L R) 0 :=
    hasDerivAt_pi.2 fun s => hasDerivAt_pi.2 fun t => row_deriv l h s t
  have := (trotter _ _ (row_zero l h) d β hβ).comp (tendsto_add_atTop_nat 1)
  --> this : Tendsto ((fun n => (rowOp (l + 1) fun x => W x (β / ↑n)) ^ n) ∘ fun a => a + 1) atTop (𝓝 (NormedSpace.exp (β • gen l L R)))
  exact (continuous_id.matrix_trace.tendsto _).comp this

/-- The mirror image of a site. -/
def mirror (W : ℝ → Ten) (e : ℝ) : Ten := fun a b => .of fun s t =>
  if b = 0 then (if a = 0 then W e b a s t else dslope (fun e => W e b a s t) 0 e)
  else (if a = 0 then e * W e b a s t else W e b a s t)

def mix (L R : Fin 4 → M2 ℝ) (b : Fin 4) : M2 ℝ := if b = 0 then L b else R b

lemma Site.mirror {W L R} (h : Site W L R) : Site (mirror W) (mix L R) (mix R L) := by
  refine ⟨fun a b s t => ?_, fun a b s t => ?_, by simp [mix, h.one], fun b s t => ?_⟩
  --> a b : Fin 4;  s t : Fin 2  ⊢ AnalyticAt ℝ (fun e => XXZ.mirror W e a b s t) 0
  · simp only [XXZ.mirror, of_apply]
    --> ⊢ AnalyticAt ℝ (fun e => if b = 0 then if a = 0 then W e b a s t else dslope (fun e => W e b a s t) 0 e else if a = 0 then e * W e b a s t else W e b a s t) 0
    split_ifs
    --> h✝¹ : b = 0;  h✝ : a = 0  ⊢ AnalyticAt ℝ (fun e => W e b a s t) 0
    · exact h.an ..
    --> h✝¹ : b = 0;  h✝ : ¬a = 0  ⊢ AnalyticAt ℝ (fun e => dslope (fun e => W e b a s t) 0 e) 0
    · obtain ⟨p, hp⟩ := h.an b a s t
      --> p : FormalMultilinearSeries ℝ ℝ ℝ;  hp : HasFPowerSeriesAt (fun e => W e b a s t) p 0
      exact ⟨_, hp.has_fpower_series_dslope_fslope⟩
    --> h✝¹ : ¬b = 0;  h✝ : a = 0  ⊢ AnalyticAt ℝ (fun e => e * W e b a s t) 0
    · exact analyticAt_id.mul (h.an ..)
    --> h✝¹ : ¬b = 0;  h✝ : ¬a = 0  ⊢ AnalyticAt ℝ (fun e => W e b a s t) 0
    · exact h.an ..
  --> a b : Fin 4;  s t : Fin 2  ⊢ XXZ.mirror W 0 a b s t = if b = 0 then mix L R a s t else 0
  · by_cases hb : b = 0 <;> by_cases ha : a = 0 <;> simp [XXZ.mirror, mix, ha, hb, h.zero, h.der]
  --> b : Fin 4;  s t : Fin 2  ⊢ deriv (fun e => XXZ.mirror W e 0 b s t) 0 = mix R L b s t
  · by_cases hb : b = 0
    --> hb : b = 0
    · simp [XXZ.mirror, mix, hb, h.der]
    --> hb : ¬b = 0
    · simp only [XXZ.mirror, mix, hb, of_apply, if_true, if_false]
      --> ⊢ deriv (fun e => e * W e b 0 s t) 0 = L b s t
      rw [deriv_fun_mul differentiableAt_fun_id (h.an ..).differentiableAt]
      --> ⊢ deriv (fun x => x) 0 * W 0 b 0 s t + 0 * deriv (fun e => W e b 0 s t) 0 = L b s t
      simp [h.zero]

lemma qtm_mirror {W L R} (h : Site W L R) (n : ℕ) (e : ℝ) (he : 0 < e) :
    ∃ g : (Fin (n+1) → Fin 4) → ℝ, (∀ a, 0 < g a) ∧
      ∀ a b, g a * qtm n (mirror W e) a b = qtm n (W e) b a * g b := by
  refine ⟨fun a => ∏ j, if a j = 0 then 1 else e, fun a => prod_pos fun j _ => by positivity, fun a b => ?_⟩
  --> a b : Fin (n + 1) → Fin 4
  --> ⊢ (fun a => ∏ j, if a j = 0 then 1 else e) a * qtm n (mirror W e) a b = qtm n (W e) b a * (fun a => ∏ j, if a j = 0 then 1 else e) b
  simp only [qtm, of_apply, Finset.mul_sum, Finset.sum_mul, ← prod_mul_distrib]
  --> ⊢ ∑ x, ∏ x_1, (if a x_1 = 0 then 1 else e) * mirror W e (a x_1) (b x_1) (x x_1) (x (x_1 + 1)) = ∑ x, ∏ x_1, W e (b x_1) (a x_1) (x x_1) (x (x_1 + 1)) * if b x_1 = 0 then 1 else e
  refine sum_congr rfl fun s _ => prod_congr rfl fun j _ => ?_
  --> s : Fin (n + 1) → Fin 2;  x✝¹ : s ∈ univ;  j : Fin (n + 1);  x✝ : j ∈ univ
  --> ⊢ (if a j = 0 then 1 else e) * mirror W e (a j) (b j) (s j) (s (j + 1)) = W e (b j) (a j) (s j) (s (j + 1)) * if b j = 0 then 1 else e
  by_cases hb : b j = 0 <;> by_cases ha : a j = 0 <;>
    simp [mirror, ha, hb, dslope_of_ne _ he.ne', slope, h.zero, he.ne'] <;> ring

section frob
open scoped Matrix.Norms.Frobenius
variable {V : Type} [Fintype V] [DecidableEq V]

def hs (A : Matrix V V ℝ) : ℝ := (A * Aᵀ).trace

omit [DecidableEq V] in
lemma hs_sum (A : Matrix V V ℝ) : hs A = ∑ i, ∑ j, A i j ^ 2 := by
  simp [hs, Matrix.trace, Matrix.mul_apply, sq]

lemma hs_norm (A : Matrix V V ℝ) : ‖A‖ = √(hs A) := by
  rw [frobenius_norm_def, hs_sum, Real.sqrt_eq_rpow]; /-> ⊢ (∑ i, ∑ j, ‖A i j‖ ^ 2) ^ (1 / 2) = (∑ i, ∑ j, A i j ^ 2) ^ (1 / 2) -/ simp

lemma tr_le (A B : Matrix V V ℝ) : |(A * B).trace| ≤ ‖A‖ * ‖B‖ := by
  rw [← frobenius_norm_transpose B, hs_norm, hs_norm, ← Real.sqrt_mul (by rw [hs_sum]; /-> ⊢ 0 ≤ ∑ i, ∑ j, A i j ^ 2 -/ positivity)]
  --> ⊢ |(A * B).trace| ≤ √(hs A * hs Bᵀ)
  apply Real.abs_le_sqrt
  --> ⊢ (A * B).trace ^ 2 ≤ hs A * hs Bᵀ
  have := sum_mul_sq_le_sq_mul_sq univ (fun p : V × V => A p.1 p.2) (fun p => B p.2 p.1)
  --> this : (∑ i, A i.1 i.2 * B i.2 i.1) ^ 2 ≤ (∑ i, A i.1 i.2 ^ 2) * ∑ i, B i.2 i.1 ^ 2
  simpa [hs_sum, Matrix.trace, Matrix.mul_apply, Fintype.sum_prod_type] using this

lemma tr_pow_le (A : Matrix V V ℝ) (k : ℕ) (ρ c : ℝ) (hρ : 0 < ρ) (hc : 1 ≤ c)
    (h1 : hs A ≤ (c * ρ) ^ 2) (hk : hs (A ^ (k+1)) ≤ (ρ ^ (k+1)) ^ 2) (l : ℕ) :
    |(A ^ (l+2)).trace| ≤ c ^ (k+2) * ρ ^ (l+2) := by
  have n1 : ‖A‖ ≤ c * ρ := by rw [hs_norm]; /-> ⊢ √(hs A) ≤ c * ρ -/ exact Real.sqrt_le_iff.2 ⟨by positivity, h1⟩
  have nk : ‖A ^ (k+1)‖ ≤ ρ ^ (k+1) := by rw [hs_norm]; /-> ⊢ √(hs (A ^ (k + 1))) ≤ ρ ^ (k + 1) -/ exact Real.sqrt_le_iff.2 ⟨by positivity, hk⟩
  have : ‖A ^ (l+1)‖ ≤ c ^ (k+1) * ρ ^ (l+1) := by
    induction l using Nat.strong_induction_on with | _ l ih =>
    --> ih : ∀ m < l, ‖A ^ (m + 1)‖ ≤ c ^ (k + 1) * ρ ^ (m + 1)
    rcases le_or_gt l k with h | h
    --> h : l ≤ k
    · refine (norm_pow_le' _ (by omega)).trans ((pow_le_pow_left₀ (norm_nonneg _) n1 _).trans ?_)
      --> ⊢ (c * ρ) ^ (l + 1) ≤ c ^ (k + 1) * ρ ^ (l + 1)
      rw [mul_pow]; /-> ⊢ c ^ (l + 1) * ρ ^ (l + 1) ≤ c ^ (k + 1) * ρ ^ (l + 1) -/ gcongr
    --> h : k < l
    · obtain ⟨m, rfl⟩ := Nat.exists_eq_add_of_lt h
      --> m : ℕ;  ih : ∀ m_1 < k + m + 1, ‖A ^ (m_1 + 1)‖ ≤ c ^ (k + 1) * ρ ^ (m_1 + 1);  h : k < k + m + 1
      --> ⊢ ‖A ^ (k + m + 1 + 1)‖ ≤ c ^ (k + 1) * ρ ^ (k + m + 1 + 1)
      rw [show k + m + 1 + 1 = (m+1) + (k+1) by ring, pow_add A]
      --> ⊢ ‖A ^ (m + 1) * A ^ (k + 1)‖ ≤ c ^ (k + 1) * ρ ^ (m + 1 + (k + 1))
      exact (norm_mul_le_of_le (ih m (by omega)) nk).trans (le_of_eq (by ring))
  rw [pow_succ]
  --> ⊢ |(A ^ (l + 1) * A).trace| ≤ c ^ (k + 2) * ρ ^ (l + 2)
  exact (tr_le _ _).trans ((mul_le_mul this n1 (norm_nonneg _) (by positivity)).trans (le_of_eq (by ring)))

/-- `M` is the number `t` plus a remainder that is smaller by `t` in every Hilbert-Schmidt norm. -/
def Deflates (M : Matrix V V ℝ) (t : ℝ) : Prop := ∃ A : Matrix V V ℝ, ∀ k : ℕ,
  (M ^ (k+1)).trace = t ^ (k+1) + (A ^ (k+1)).trace ∧ hs (A ^ (k+1)) ≤ hs (M ^ (k+1)) - (t ^ (k+1)) ^ 2

lemma deflate (M : Matrix V V ℝ) (t : ℝ) (h : t = 0 ∨ HasEig M t) : Deflates M t := by
  rcases h with rfl | ⟨w, hw, e⟩
  --> ⊢ Deflates M 0
  · exact ⟨M, by simp⟩
  --> w : V → ℝ;  hw : w ≠ 0;  e : M *ᵥ w = t • w
  obtain ⟨v, hv, e⟩ : ∃ v, v ⬝ᵥ v = 1 ∧ M *ᵥ v = t • v := by
    have : 0 < w ⬝ᵥ w := lt_of_le_of_ne (sum_nonneg fun _ _ => mul_self_nonneg _)
      (Ne.symm (mt dotProduct_self_eq_zero.1 hw))
    refine ⟨(√(w ⬝ᵥ w))⁻¹ • w, ?_, by rw [mulVec_smul, e, smul_comm]⟩
    --> ⊢ (√(w ⬝ᵥ w))⁻¹ • w ⬝ᵥ (√(w ⬝ᵥ w))⁻¹ • w = 1
    simp only [smul_dotProduct, dotProduct_smul, smul_eq_mul]
    --> ⊢ (√(w ⬝ᵥ w))⁻¹ * ((√(w ⬝ᵥ w))⁻¹ * w ⬝ᵥ w) = 1
    field_simp; /-> ⊢ w ⬝ᵥ w = √(w ⬝ᵥ w) ^ 2 -/ rw [Real.sq_sqrt this.le]
  have ek : ∀ k : ℕ, M ^ k *ᵥ v = t ^ k • v := by
    intro k; induction k with
    --> ⊢ M ^ 0 *ᵥ v = t ^ 0 • v
    | zero => simp
    --> k : ℕ;  ih : M ^ k *ᵥ v = t ^ k • v  ⊢ M ^ (k + 1) *ᵥ v = t ^ (k + 1) • v
    | succ k ih => rw [pow_succ, ← mulVec_mulVec, e, mulVec_smul, ih, smul_smul, pow_succ']
  set P := vecMulVec v v with hP
  have PP : P * P = P := by simp [P, vecMulVec_mul_vecMulVec, hv]
  have MP : ∀ k : ℕ, M ^ k * P = t ^ k • P := by intro k; /-> k : ℕ -/ simp [P, mul_vecMulVec, ek]
  have pw : ∀ k : ℕ, ((1 - P) * M) ^ (k+1) = (1 - P) * M ^ (k+1) := by
    intro k; induction k with
    --> ⊢ ((1 - P) * M) ^ (0 + 1) = (1 - P) * M ^ (0 + 1)
    | zero => simp
    | succ k ih =>
      --> k : ℕ;  ih : ((1 - P) * M) ^ (k + 1) = (1 - P) * M ^ (k + 1)
      --> ⊢ ((1 - P) * M) ^ (k + 1 + 1) = (1 - P) * M ^ (k + 1 + 1)
      rw [pow_succ, ih, ← mul_assoc, mul_sub _ 1 P, mul_assoc _ _ P, MP, Matrix.mul_smul, sub_mul 1 P P, PP]
      --> ⊢ ((1 - P) * M ^ (k + 1) * 1 - t ^ (k + 1) • (1 * P - P)) * M = (1 - P) * M ^ (k + 1 + 1)
      simp [pow_succ, mul_assoc]
  refine ⟨(1 - P) * M, fun k => ?_⟩
  --> k : ℕ
  --> ⊢ (M ^ (k + 1)).trace = t ^ (k + 1) + (((1 - P) * M) ^ (k + 1)).trace ∧ hs (((1 - P) * M) ^ (k + 1)) ≤ hs (M ^ (k + 1)) - (t ^ (k + 1)) ^ 2
  rw [pw]
  --> ⊢ (M ^ (k + 1)).trace = t ^ (k + 1) + ((1 - P) * M ^ (k + 1)).trace ∧ hs ((1 - P) * M ^ (k + 1)) ≤ …
  constructor
  --> ⊢ (M ^ (k + 1)).trace = t ^ (k + 1) + ((1 - P) * M ^ (k + 1)).trace
  · rw [sub_mul, trace_sub, trace_mul_comm P, MP]; /-> ⊢ (M ^ (k + 1)).trace = t ^ (k + 1) + ((1 * M ^ (k + 1)).trace - (t ^ (k + 1) • P).trace) -/ simp [P, hv]
  --> ⊢ hs ((1 - P) * M ^ (k + 1)) ≤ hs (M ^ (k + 1)) - (t ^ (k + 1)) ^ 2
  · have e1 := ek (k+1)
    --> e1 : M ^ (k + 1) *ᵥ v = t ^ (k + 1) • v
    generalize M ^ (k+1) = B at e1
    --> B : Matrix V V ℝ;  e1 : B *ᵥ v = t ^ (k + 1) • v  ⊢ hs ((1 - P) * B) ≤ hs B - (t ^ (k + 1)) ^ 2
    have Pt : Pᵀ = P := by simp [P]
    have : hs ((1 - P) * B) = hs B - (v ᵥ* B) ⬝ᵥ (v ᵥ* B) := by
      rw [hs, transpose_mul, ← mul_assoc, trace_mul_comm, ← mul_assoc, ← mul_assoc]
      --> ⊢ ((1 - P)ᵀ * (1 - P) * B * Bᵀ).trace = hs B - v ᵥ* B ⬝ᵥ v ᵥ* B
      have : (1 - P)ᵀ * (1 - P) = 1 - P := by simp [Pt, sub_mul, mul_sub, PP]
      rw [this, sub_mul, sub_mul, trace_sub, one_mul, trace_mul_comm (P * B), hP, vecMulVec_mul,
        mul_vecMulVec, trace_vecMulVec, mulVec_transpose, hs]
    have cs := sum_mul_sq_le_sq_mul_sq univ (v ᵥ* B) v
    --> cs : (∑ i, (v ᵥ* B) i * v i) ^ 2 ≤ (∑ i, (v ᵥ* B) i ^ 2) * ∑ i, v i ^ 2
    have e2 : (v ᵥ* B) ⬝ᵥ v = t ^ (k+1) := by rw [← dotProduct_mulVec, e1]; /-> ⊢ v ⬝ᵥ t ^ (k + 1) • v = t ^ (k + 1) -/ simp [hv]
    simp only [dotProduct, ← sq] at e2 hv this
    --> e2 : ∑ i, (v ᵥ* B) i * v i = t ^ (k + 1);  hv : ∑ x, v x ^ 2 = 1
    --> this : hs ((1 - P) * B) = hs B - ∑ x, (v ᵥ* B) x ^ 2
    rw [e2, hv] at cs
    --> cs : (t ^ (k + 1)) ^ 2 ≤ (∑ i, (v ᵥ* B) i ^ 2) * 1
    linarith

lemma gap_bound (M M' : Matrix V V ℝ) (g : V → ℝ) (hg : ∀ a, 0 < g a)
    (hM : ∀ a b, g a * M' a b = M b a * g b) (t : ℝ) (ht : t = 0 ∨ HasEig M t)
    (k : ℕ) (ρ c : ℝ) (hρ : 0 < ρ) (hc : 1 ≤ c) (h1 : (M ^ (0+1) * M' ^ (0+1)).trace ≤ (c * ρ) ^ 2)
    (hk : (M ^ (k+1) * M' ^ (k+1)).trace ≤ (t ^ (k+1)) ^ 2 + (ρ ^ (k+1)) ^ 2) (l : ℕ) :
    |(M ^ (l+2)).trace - t ^ (l+2)| ≤ c ^ (k+2) * ρ ^ (l+2) := by
  have sg : ∀ a, √(g a) ≠ 0 := fun a => (Real.sqrt_pos.2 (hg a)).ne'
  let U : (Matrix V V ℝ)ˣ := ⟨diagonal fun a => √(g a), diagonal fun a => (√(g a))⁻¹, by simp [sg], by simp [sg]⟩
  set S := U.1 * M * U⁻¹.1 with hS
  have St : Sᵀ = U.1 * M' * U⁻¹.1 := by
    ext a b
    --> a b : V  ⊢ Sᵀ a b = (↑U * M' * ↑U⁻¹) a b
    simp only [S, U, Units.inv_mk, transpose_apply, mul_diagonal, diagonal_mul]
    --> ⊢ √(g b) * M b a * (√(g a))⁻¹ = √(g a) * M' a b * (√(g b))⁻¹
    have := sg a; have := sg b
    --> this✝ : √(g a) ≠ 0;  this : √(g b) ≠ 0
    field_simp
    --> ⊢ √(g b) ^ 2 * M b a = √(g a) ^ 2 * M' a b
    rw [Real.sq_sqrt (hg _).le, Real.sq_sqrt (hg _).le]; /-> ⊢ g b * M b a = g a * M' a b -/ linarith [hM a b]
  have e1 : ∀ k : ℕ, hs (S ^ k) = (M ^ k * M' ^ k).trace := by
    intro k
    --> hk : (M ^ (k✝ + 1) * M' ^ (k✝ + 1)).trace ≤ (t ^ (k✝ + 1)) ^ 2 + (ρ ^ (k✝ + 1)) ^ 2
    rw [hs, transpose_pow, St, hS, Units.conj_pow, Units.conj_pow, ← trace_units_conj U (M ^ k * _)]
    --> ⊢ (↑U * M ^ k * ↑U⁻¹ * (↑U * M' ^ k * ↑U⁻¹)).trace = (↑U * (M ^ k * M' ^ k) * ↑U⁻¹).trace
    simp only [mul_assoc, Units.inv_mul_cancel_left]
  obtain ⟨A, hA⟩ := deflate S t (ht.imp id fun ⟨v, hv, e⟩ => ⟨U.1 *ᵥ v, fun h0 => hv (by
      --> x✝ : HasEig M t;  v : V → ℝ;  hv : v ≠ 0;  e : M *ᵥ v = t • v;  h0 : ↑U *ᵥ v = 0  ⊢ v = 0
      have := congrArg (U⁻¹.1 *ᵥ ·) h0
      --> this : ↑U⁻¹ *ᵥ ↑U *ᵥ v = ↑U⁻¹ *ᵥ 0
      simpa only [mulVec_mulVec, Units.inv_mul, one_mulVec, mulVec_zero] using this), by
    --> x✝ : HasEig M t;  v : V → ℝ;  hv : v ≠ 0;  e : M *ᵥ v = t • v  ⊢ S *ᵥ ↑U *ᵥ v = t • ↑U *ᵥ v
    rw [mulVec_mulVec, hS, Units.inv_mul_cancel_right, ← mulVec_mulVec, e, mulVec_smul]⟩)
  --> A : Matrix V V ℝ
  --> hA : ∀ (k : ℕ), (S ^ (k + 1)).trace = t ^ (k + 1) + (A ^ (k + 1)).trace ∧ hs (A ^ (k + 1)) ≤ hs (S ^ (k + 1)) - (t ^ (k + 1)) ^ 2
  have e2 := (hA (l+1)).1
  --> e2 : (S ^ (l + 1 + 1)).trace = t ^ (l + 1 + 1) + (A ^ (l + 1 + 1)).trace
  rw [hS, Units.conj_pow, trace_units_conj] at e2
  --> e2 : (M ^ (l + 1 + 1)).trace = t ^ (l + 1 + 1) + (A ^ (l + 1 + 1)).trace
  rw [e2, add_sub_cancel_left]
  --> ⊢ |(A ^ (l + 1 + 1)).trace| ≤ c ^ (k + 2) * ρ ^ (l + 2)
  refine tr_pow_le A k ρ c hρ hc ?_ ?_ l
  --> ⊢ hs A ≤ (c * ρ) ^ 2
  · have := (hA 0).2; rw [e1] at this; simp only [zero_add, pow_one] at this h1; /-> this : hs A ≤ (M * M').trace - t ^ 2;  h1 : (M * M').trace ≤ (c * ρ) ^ 2 -/ nlinarith [sq_nonneg t]
  --> ⊢ hs (A ^ (k + 1)) ≤ (ρ ^ (k + 1)) ^ 2
  · have := (hA k).2; rw [e1] at this; /-> this : hs (A ^ (k + 1)) ≤ (M ^ (k + 1) * M' ^ (k + 1)).trace - (t ^ (k + 1)) ^ 2 -/ linarith
end frob

/-- The partition function of `k+1` sites joined to their mirror image. -/
def mirrorZ (β : ℝ) (k : ℕ) (L R : Fin 4 → M2 ℝ) : ℝ :=
  ringZ β (2*k) (fun x => if x.1 ≤ k then L else mix L R) (fun x => if x.1 ≤ k then R else mix R L)

lemma mirror_limit {W L R} (h : Site W L R) (β : ℝ) (hβ : 0 < β) (k : ℕ) :
    Tendsto (fun n : ℕ => (qtm n (W (β / (n+1 : ℕ))) ^ (k+1) * qtm n (mirror W (β / (n+1 : ℕ))) ^ (k+1)).trace)
      atTop (𝓝 (mirrorZ β k L R)) := by
  refine (trace_limit (2*k) (W := fun x => if x.1 ≤ k then W else mirror W)
    (fun x => by split_ifs; exacts [h, h.mirror]) β hβ).congr fun n => ?_
  --> n : ℕ  ⊢ (List.ofFn fun x => qtm n ((if ↑x ≤ k then W else mirror W) (β / ↑(n + 1)))).prod.trace = …
  rw [← List.prod_replicate, ← List.prod_replicate, ← List.prod_append]
  --> ⊢ … = (List.replicate (k + 1) (qtm n (W (β / ↑(n + 1)))) ++ List.replicate (k + 1) (qtm n (mirror W (β / ↑(n + 1))))).prod.trace
  congr 2
  --> ⊢ (List.ofFn fun x => qtm n ((if ↑x ≤ k then W else mirror W) (β / ↑(n + 1)))) = List.replicate (k + 1) (qtm n (W (β / ↑(n + 1)))) ++ List.replicate (k + 1) (qtm n (mirror W (β / ↑(n + 1))))
  refine List.ext_getElem (by simp only [List.length_ofFn, List.length_append, List.length_replicate]; ring) fun i h1 h2 => ?_
  --> i : ℕ;  h1 : i < (List.ofFn fun x => qtm n ((if ↑x ≤ k then W else mirror W) (β / ↑(n + 1)))).length
  --> h2 : i < (List.replicate (k + 1) (qtm n (W (β / ↑(n + 1)))) ++ List.replicate (k + 1) (qtm n (mirror W (β / ↑(n + 1))))).length
  --> ⊢ …[i] = (… ++ …)[i]
  simp only [List.getElem_ofFn, List.getElem_append, List.length_replicate, List.getElem_replicate, Nat.lt_succ_iff]
  --> ⊢ qtm n ((if i ≤ k then W else mirror W) (β / ↑(n + 1))) = if h : i ≤ k then qtm n (W (β / ↑(n + 1))) else qtm n (mirror W (β / ↑(n + 1)))
  split_ifs <;> rfl

theorem ringZ_bounds {W L R} (h : Site W L R) (β : ℝ) (hβ : 0 < β) (k : ℕ) (lo hi ρ : ℝ)
    (hlo : 0 ≤ lo) (hρ : 0 < ρ) (hk : mirrorZ β k L R < (lo ^ (k+1)) ^ 2 + (ρ ^ (k+1)) ^ 2)
    (he : ∀ᶠ n : ℕ in atTop, ∃ t ∈ Set.Icc lo hi, t = 0 ∨ HasEig (qtm n (W (β / (n+1 : ℕ)))) t) :
    ∃ C : ℝ, ∀ l, lo ^ (l+2) - C * ρ ^ (l+2) ≤ ringZ β l (fun _ => L) (fun _ => R) ∧
      ringZ β l (fun _ => L) (fun _ => R) ≤ hi ^ (l+2) + C * ρ ^ (l+2) := by
  obtain ⟨c, hc, hc1⟩ := ((((tendsto_pow_atTop two_ne_zero).comp
    (tendsto_id.atTop_mul_const hρ)).eventually_gt_atTop (mirrorZ β 0 L R)).and (eventually_ge_atTop (1:ℝ))).exists
  --> c : ℝ;  hc : mirrorZ β 0 L R < ((fun x => x ^ 2) ∘ fun x => id x * ρ) c;  hc1 : 1 ≤ c
  refine ⟨c ^ (k+2), fun l => ?_⟩
  --> l : ℕ
  --> ⊢ (lo ^ (l + 2) - c ^ (k + 2) * ρ ^ (l + 2) ≤ ringZ β l (fun x => L) fun x => R) ∧ (ringZ β l (fun x => L) fun x => R) ≤ hi ^ (l + 2) + c ^ (k + 2) * ρ ^ (l + 2)
  have lim := trace_limit l (fun _ => h) β hβ
  --> lim : Tendsto (fun n => (List.ofFn fun x => qtm n (W (β / ↑(n + 1)))).prod.trace) atTop (𝓝 (ringZ β l (fun x => L) fun x => R))
  simp only [List.ofFn_const, List.prod_replicate] at lim
  --> lim : Tendsto (fun n => (qtm n (W (β / ↑(n + 1))) ^ (l + 2)).trace) atTop (𝓝 (ringZ β l (fun x => L) fun x => R))
  refine isClosed_Icc.mem_of_tendsto lim ?_
  --> ⊢ ∀ᶠ (x : ℕ) in atTop, (qtm x (W (β / ↑(x + 1))) ^ (l + 2)).trace ∈ Set.Icc (lo ^ (l + 2) - c ^ (k + 2) * ρ ^ (l + 2)) (hi ^ (l + 2) + c ^ (k + 2) * ρ ^ (l + 2))
  filter_upwards [he, (mirror_limit h β hβ 0).eventually_le_const hc,
    (mirror_limit h β hβ k).eventually_le_const hk] with n ⟨t, ⟨t1, t2⟩, ht⟩ h0 h1
  --> n : ℕ;  t : ℝ;  t1 : lo ≤ t;  t2 : t ≤ hi;  ht : t = 0 ∨ HasEig (qtm n (W (β / ↑(n + 1)))) t
  --> h0 : (qtm n (W (β / ↑(n + 1))) ^ (0 + 1) * qtm n (mirror W (β / ↑(n + 1))) ^ (0 + 1)).trace ≤ ((fun x => x ^ 2) ∘ fun x => id x * ρ) c
  --> h1 : (qtm n (W (β / ↑(n + 1))) ^ (k + 1) * qtm n (mirror W (β / ↑(n + 1))) ^ (k + 1)).trace ≤ (lo ^ (k + 1)) ^ 2 + (ρ ^ (k + 1)) ^ 2
  --> ⊢ (qtm n (W (β / ↑(n + 1))) ^ (l + 2)).trace ∈ …
  obtain ⟨g, hg, hM⟩ := qtm_mirror h n (β / (n+1 : ℕ)) (by positivity)
  --> g : (Fin (n + 1) → Fin 4) → ℝ;  hg : ∀ (a : Fin (n + 1) → Fin 4), 0 < g a
  --> hM : ∀ (a b : Fin (n + 1) → Fin 4), g a * qtm n (mirror W (β / ↑(n + 1))) a b = qtm n (W (β / ↑(n + 1))) b a * g b
  have := abs_le.1 (gap_bound _ _ g hg hM t ht k ρ c hρ hc1 h0 (h1.trans (by gcongr)) l)
  --> this : -(c ^ (k + 2) * ρ ^ (l + 2)) ≤ (qtm n (W (β / ↑(n + 1))) ^ (l + 2)).trace - t ^ (l + 2) ∧ (qtm n (W (β / ↑(n + 1))) ^ (l + 2)).trace - t ^ (l + 2) ≤ c ^ (k + 2) * ρ ^ (l + 2)
  have a := pow_le_pow_left₀ hlo t1 (l+2)
  --> a : lo ^ (l + 2) ≤ t ^ (l + 2)
  have b := pow_le_pow_left₀ (hlo.trans t1) t2 (l+2)
  --> b : t ^ (l + 2) ≤ hi ^ (l + 2)
  constructor <;> linarith [this.1, this.2]

end XXZ
end

/-! ## The algebraic Bethe ansatz: a solution of the Wronskian equation gives an eigenvalue -/
noncomputable section
namespace XXZ
open Finset Matrix Filter Topology

section monodromy
open scoped Kronecker
variable {R V V' : Type} [CommRing R] [Fintype V] [DecidableEq V] [Fintype V'] [DecidableEq V']

abbrev Mon (V R : Type) := Fin 2 → Fin 2 → Matrix V V R

def wb (x0 x1 w : R) : R := x0 * w - x1
def wa (D x0 x1 w : R) : R := D * (x0 * w - x1) + x0 - (D^2 - 1) * x1 * w

/-- The Lax operator of the six-vertex model, with the twist `k0`, `k1`. -/
def lax (D k0 k1 x0 x1 w : R) : Mon (Fin 2) R :=
  ![![!![k0 * wa D x0 x1 w, 0; 0, k0 * wb x0 x1 w], !![0, 0; k0 * (x0^2 - (D^2-1) * x1^2), 0]],
    ![!![0, k1 * (1 - (D^2-1) * w^2); 0, 0], !![k1 * wb x0 x1 w, 0; 0, k1 * wa D x0 x1 w]]]

def cop (L : Mon V' R) (T : Mon V R) : Mon (V' × V) R := fun i j => L i 0 ⊗ₖ T 0 j + L i 1 ⊗ₖ T 1 j

def RTT (r : Mon (Fin 2) R) (S T : Mon V R) : Prop := ∀ i k j l x y,
  ∑ m, ∑ n, r i m k n * (S m j * T n l) x y = ∑ m, ∑ n, r m j n l * (T k n * S i m) x y

lemma lax_rtt (D k0 k1 x0 x1 u v : R) :
    RTT (lax D 1 1 1 v u) (lax D k0 k1 x0 x1 u) (lax D k0 k1 x0 x1 v) := by
  simp only [RTT, Fin.forall_fin_two, Matrix.mul_apply, Fin.sum_univ_two, lax, cons_val_zero,
    cons_val_one, of_apply, mul_zero, zero_mul, add_zero, zero_add, true_and, and_true, wa, wb]
  and_intros <;> ring

lemma RTT.cop {r : Mon (Fin 2) R} {K L : Mon V' R} {S T : Mon V R} (h : RTT r K L) (g : RTT r S T) :
    RTT r (cop K S) (cop L T) := by
  rintro i k j l ⟨s, x⟩ ⟨t, y⟩
  --> i k j l : Fin 2;  s : V';  x : V;  t : V';  y : V
  --> ⊢ ∑ m, ∑ n, r i m k n * (XXZ.cop K S m j * XXZ.cop L T n l) (s, x) (t, y) = ∑ m, ∑ n, r m j n l * (XXZ.cop L T k n * XXZ.cop K S i m) (s, x) (t, y)
  have h := fun m n => h i k m n s t
  --> h : ∀ (m n : Fin 2), ∑ m_1, ∑ n_1, r i m_1 k n_1 * (K m_1 m * L n_1 n) s t = ∑ m_1, ∑ n_1, r m_1 m n_1 n * (L k n_1 * K i m_1) s t
  have g := fun m n => g m n j l x y
  --> g : ∀ (m n : Fin 2), ∑ m_1, ∑ n_1, r m m_1 n n_1 * (S m_1 j * T n_1 l) x y = ∑ m_1, ∑ n_1, r m_1 j n_1 l * (T n n_1 * S m m_1) x y
  simp only [XXZ.cop, Matrix.add_mul, Matrix.mul_add, ← mul_kronecker_mul, Matrix.add_apply,
    kronecker_apply, Fin.sum_univ_two] at h g ⊢
  --> h : ∀ (m n : Fin 2), r i 0 k 0 * (K 0 m * L 0 n) s t + r i 0 k 1 * (K 0 m * L 1 n) s t + (r i 1 k 0 * (K 1 m * L 0 n) s t + r i 1 k 1 * (K 1 m * L 1 n) s t) = r 0 m 0 n * (L k 0 * K i 0) s t + r 0 m 1 n * (L k 1 * K i 0) s t + (r 1 m 0 n * (L k 0 * K i 1) s t + r 1 m 1 n * (L k 1 * K i 1) s t)
  --> g : ∀ (m n : Fin 2), r m 0 n 0 * (S 0 j * T 0 l) x y + r m 0 n 1 * (S 0 j * T 1 l) x y + (r m 1 n 0 * (S 1 j * T 0 l) x y + r m 1 n 1 * (S 1 j * T 1 l) x y) = r 0 j 0 l * (T n 0 * S m 0) x y + r 0 j 1 l * (T n 1 * S m 0) x y + (r 1 j 0 l * (T n 0 * S m 1) x y + r 1 j 1 l * (T n 1 * S m 1) x y)
  --> ⊢ (long)
  linear_combination h 0 0 * (S 0 j * T 0 l) x y + h 0 1 * (S 0 j * T 1 l) x y +
    h 1 0 * (S 1 j * T 0 l) x y + h 1 1 * (S 1 j * T 1 l) x y +
    g 0 0 * (L k 0 * K i 0) s t + g 0 1 * (L k 1 * K i 0) s t +
    g 1 0 * (L k 0 * K i 1) s t + g 1 1 * (L k 1 * K i 1) s t

structure Good (D w q : R) (T : R → Mon V R) (n : ℕ) (wt : V → ℕ) (a d : R → R) : Prop where
  rtt : ∀ u v, RTT (lax D 1 1 1 v u) (T u) (T v)
  grade : ∀ u (i j : Fin 2) x y, wt x + i ≠ wt y + j → T u i j x y = 0
  vac : ∃ o, wt o = 0 ∧ ∀ u x, T u 0 0 x o = (if x = o then a u else 0) ∧
    T u 1 1 x o = (if x = o then d u else 0) ∧ T u 1 0 x o = 0
  dg : ∃ γ, γ ≠ 0 ∧ T w 1 1 = diagonal fun x => γ * q ^ wt x
  lef : ∀ (r : ℕ) (φ : V → R), (∀ x, n < 2 * wt x + r → φ x = 0) → T w 0 1 ^ r *ᵥ φ = 0 → φ = 0

lemma Good.reindex {D w q : R} {T : R → Mon V R} {n wt a d} (h : Good D w q T n wt a d) (e : V' ≃ V) :
    Good D w q (fun u i j => (T u i j).submatrix e e) n (wt ∘ e) a d where
  rtt u v i k j l x y := by simpa only [submatrix_mul_equiv, submatrix_apply] using h.rtt u v i k j l _ _
  grade u i j x y := h.grade u i j _ _
  vac := by
    --> ⊢ ∃ o, (wt ∘ ⇑e) o = 0 ∧ ∀ (u : R) (x : V'), ((T u 0 0).submatrix (⇑e) (⇑e) x o = if x = o then a u else 0) ∧ ((T u 1 1).submatrix (⇑e) (⇑e) x o = if x = o then d u else 0) ∧ (T u 1 0).submatrix (⇑e) (⇑e) x o = 0
    obtain ⟨o, h0, h1⟩ := h.vac
    --> o : V;  h0 : wt o = 0
    --> h1 : ∀ (u : R) (x : V), (T u 0 0 x o = if x = o then a u else 0) ∧ (T u 1 1 x o = if x = o then d u else 0) ∧ T u 1 0 x o = 0
    exact ⟨e.symm o, by simp [h0], fun u x => by simpa [Equiv.eq_symm_apply] using h1 u (e x)⟩
  dg := by
    --> ⊢ ∃ γ, γ ≠ 0 ∧ (T w 1 1).submatrix ⇑e ⇑e = diagonal fun x => γ * q ^ (wt ∘ ⇑e) x
    obtain ⟨γ, h0, h1⟩ := h.dg
    --> γ : R;  h0 : γ ≠ 0;  h1 : T w 1 1 = diagonal fun x => γ * q ^ wt x
    exact ⟨γ, h0, by simp [h1]⟩
  lef r φ h1 h2 := by
    --> ⊢ φ = 0
    have : (T w 0 1).submatrix e e ^ r = (T w 0 1 ^ r).submatrix e e := by
      clear h1 h2; induction r with
      --> ⊢ (T w 0 1).submatrix ⇑e ⇑e ^ 0 = (T w 0 1 ^ 0).submatrix ⇑e ⇑e
      | zero => simp
      --> ih : (T w 0 1).submatrix ⇑e ⇑e ^ r = (T w 0 1 ^ r).submatrix ⇑e ⇑e
      --> ⊢ (T w 0 1).submatrix ⇑e ⇑e ^ (r + 1) = (T w 0 1 ^ (r + 1)).submatrix ⇑e ⇑e
      | succ r ih => simp [pow_succ, ih]
    rw [this, submatrix_mulVec_equiv] at h2
    --> h2 : (T w 0 1 ^ r *ᵥ φ ∘ ⇑e.symm) ∘ ⇑e = 0
    have := h.lef r (φ ∘ e.symm) (fun x hx => h1 _ (by simpa using hx))
      (funext fun x => by simpa using congrFun h2 (e.symm x))
    --> this : φ ∘ ⇑e.symm = 0
    exact funext fun x => by simpa using congrFun this (e x)

lemma Good.step [IsDomain R] {D w q : R} {T : R → Mon V R} {n wt a d} (h : Good D w q T n wt a d)
    (hw : 1 - (D^2-1) * w^2 = 0) (hq : q = D + (D^2-1) * w) (q0 : q ≠ 0)
    (hr : ∀ r : ℕ, ∑ i ∈ range (r+1), (q^2)^i ≠ 0) (k0 k1 x0 x1 : R) (h0 : k0 ≠ 0) (h1 : k1 ≠ 0)
    (hc : x0^2 - (D^2-1) * x1^2 ≠ 0) :
    Good D w q (fun u => cop (lax D k0 k1 x0 x1 u) (T u)) (n+1) (fun p => p.1 + wt p.2)
      (fun u => k0 * wa D x0 x1 u * a u) (fun u => k1 * wb x0 x1 u * d u) := by
  have ha : wa D x0 x1 w = q * wb x0 x1 w := by rw [wa, wb, hq]; /-> ⊢ D * (x0 * w - x1) + x0 - (D ^ 2 - 1) * x1 * w = (D + (D ^ 2 - 1) * w) * (x0 * w - x1) -/ linear_combination x0 * hw
  have hb : wb x0 x1 w ≠ 0 := fun e => hc (by
    --> e : wb x0 x1 w = 0  ⊢ x0 ^ 2 - (D ^ 2 - 1) * x1 ^ 2 = 0
    rw [wb] at e; /-> e : x0 * w - x1 = 0 -/ linear_combination x0^2 * hw + (D^2-1) * (x0 * w + x1) * e)
  obtain ⟨γ, γ0, hγ⟩ := h.dg
  --> γ : R;  γ0 : γ ≠ 0;  hγ : T w 1 1 = diagonal fun x => γ * q ^ wt x
  refine ⟨fun u v => RTT.cop (lax_rtt D k0 k1 x0 x1 u v) (h.rtt u v), ?_, ?_, ?_, ?_⟩
  --> ⊢ ∀ (u : R) (i j : Fin 2) (x y : Fin 2 × V), ↑x.1 + wt x.2 + ↑i ≠ ↑y.1 + wt y.2 + ↑j → cop (lax D k0 k1 x0 x1 u) (T u) i j x y = 0
  · rintro u i j ⟨s, x⟩ ⟨t, y⟩ hne
    --> u : R;  i j s : Fin 2;  x : V;  t : Fin 2;  y : V
    --> hne : ↑(s, x).1 + wt (s, x).2 + ↑i ≠ ↑(t, y).1 + wt (t, y).2 + ↑j
    --> ⊢ cop (lax D k0 k1 x0 x1 u) (T u) i j (s, x) (t, y) = 0
    have : ∀ m : Fin 2, lax D k0 k1 x0 x1 u i m s t * T u m j x y = 0 := by
      intro m
      --> m : Fin 2
      by_cases e : s.1 + i = t + m
      --> e : ↑s + ↑i = ↑t + ↑m
      · rw [h.grade u m j x y (by simp only at hne; omega), mul_zero]
      --> e : ¬↑s + ↑i = ↑t + ↑m
      · clear hne; fin_cases i <;> fin_cases m <;> fin_cases s <;> fin_cases t <;> simp [lax] at e ⊢
    simp [cop, this]
  --> ⊢ ∃ o, ↑o.1 + wt o.2 = 0 ∧ ∀ (u : R) (x : Fin 2 × V), (cop (lax D k0 k1 x0 x1 u) (T u) 0 0 x o = if x = o then k0 * wa D x0 x1 u * a u else 0) ∧ (cop (lax D k0 k1 x0 x1 u) (T u) 1 1 x o = if x = o then k1 * wb x0 x1 u * d u else 0) ∧ cop (lax D k0 k1 x0 x1 u) (T u) 1 0 x o = 0
  · obtain ⟨o, o0, o1⟩ := h.vac
    --> o : V;  o0 : wt o = 0
    --> o1 : ∀ (u : R) (x : V), (T u 0 0 x o = if x = o then a u else 0) ∧ (T u 1 1 x o = if x = o then d u else 0) ∧ T u 1 0 x o = 0
    refine ⟨(0, o), by simp [o0], ?_⟩
    --> ⊢ ∀ (u : R) (x : Fin 2 × V), (cop (lax D k0 k1 x0 x1 u) (T u) 0 0 x (0, o) = if x = (0, o) then k0 * wa D x0 x1 u * a u else 0) ∧ (cop (lax D k0 k1 x0 x1 u) (T u) 1 1 x (0, o) = if x = (0, o) then k1 * wb x0 x1 u * d u else 0) ∧ cop (lax D k0 k1 x0 x1 u) (T u) 1 0 x (0, o) = 0
    rintro u ⟨s, x⟩
    --> u : R;  s : Fin 2;  x : V
    --> ⊢ (cop (lax D k0 k1 x0 x1 u) (T u) 0 0 (s, x) (0, o) = if (s, x) = (0, o) then k0 * wa D x0 x1 u * a u else 0) ∧ (cop (lax D k0 k1 x0 x1 u) (T u) 1 1 (s, x) (0, o) = if (s, x) = (0, o) then k1 * wb x0 x1 u * d u else 0) ∧ cop (lax D k0 k1 x0 x1 u) (T u) 1 0 (s, x) (0, o) = 0
    obtain ⟨a1, a2, a3⟩ := o1 u x
    --> a1 : T u 0 0 x o = if x = o then a u else 0;  a2 : T u 1 1 x o = if x = o then d u else 0
    --> a3 : T u 1 0 x o = 0
    fin_cases s <;> simp [cop, lax, a1, a2, a3]
  --> ⊢ ∃ γ, γ ≠ 0 ∧ cop (lax D k0 k1 x0 x1 w) (T w) 1 1 = diagonal fun x => γ * q ^ (↑x.1 + wt x.2)
  · refine ⟨k1 * wb x0 x1 w * γ, by simp [h1, hb, γ0], ?_⟩
    --> ⊢ cop (lax D k0 k1 x0 x1 w) (T w) 1 1 = diagonal fun x => k1 * wb x0 x1 w * γ * q ^ (↑x.1 + wt x.2)
    ext ⟨s, x⟩ ⟨t, y⟩
    --> s : Fin 2;  x : V;  t : Fin 2;  y : V
    --> ⊢ cop (lax D k0 k1 x0 x1 w) (T w) 1 1 (s, x) (t, y) = diagonal (fun x => …) (s, x) (t, y)
    by_cases e : x = y <;> fin_cases s <;> fin_cases t <;> simp [cop, lax, hw, hγ, e, ha] <;> ring
  --> ⊢ ∀ (r : ℕ) (φ : Fin 2 × V → R), (∀ (x : Fin 2 × V), n + 1 < 2 * (↑x.1 + wt x.2) + r → φ x = 0) → cop (lax D k0 k1 x0 x1 w) (T w) 0 1 ^ r *ᵥ φ = 0 → φ = 0
  · intro r φ hs h2
    --> r : ℕ;  φ : Fin 2 × V → R;  hs : ∀ (x : Fin 2 × V), n + 1 < 2 * (↑x.1 + wt x.2) + r → φ x = 0
    --> h2 : cop (lax D k0 k1 x0 x1 w) (T w) 0 1 ^ r *ᵥ φ = 0
    rcases r with _ | r
    --> hs : ∀ (x : Fin 2 × V), n + 1 < 2 * (↑x.1 + wt x.2) + 0 → φ x = 0
    --> h2 : cop (lax D k0 k1 x0 x1 w) (T w) 0 1 ^ 0 *ᵥ φ = 0
    · simpa using h2
    --> hs : ∀ (x : Fin 2 × V), n + 1 < 2 * (↑x.1 + wt x.2) + (r + 1) → φ x = 0
    --> h2 : cop (lax D k0 k1 x0 x1 w) (T w) 0 1 ^ (r + 1) *ᵥ φ = 0
    set F' := cop (lax D k0 k1 x0 x1 w) (T w) 0 1 with hF'
    let p (s : Fin 2) (φ : Fin 2 × V → R) : V → R := fun x => φ (s, x)
    obtain ⟨b, hb'⟩ : ∃ b, b = k0 * wb x0 x1 w := ⟨_, rfl⟩
    obtain ⟨c, hc'⟩ : ∃ c, c = k0 * (x0^2 - (D^2-1) * x1^2) := ⟨_, rfl⟩
    have b0 : b ≠ 0 := hb' ▸ mul_ne_zero h0 hb
    have c0 : c ≠ 0 := hc' ▸ mul_ne_zero h0 hc
    have e0 : ∀ φ, p 0 (F' *ᵥ φ) = (q * b) • T w 0 1 *ᵥ p 0 φ := by
      intro φ; ext x
      --> hs : ∀ (x : Fin 2 × V), n + 1 < 2 * (↑x.1 + wt x.2) + (r + 1) → φ✝ x = 0;  h2 : F' ^ (r + 1) *ᵥ φ✝ = 0
      --> x : V  ⊢ p 0 (F' *ᵥ φ) x = ((q * b) • T w 0 1 *ᵥ p 0 φ) x
      simp [p, F', cop, lax, mulVec, dotProduct, Fintype.sum_prod_type, Finset.mul_sum, ha, hb']
      --> ⊢ ∑ x_1, k0 * (q * wb x0 x1 w) * T w 0 1 x x_1 * φ (0, x_1) = ∑ i, q * (k0 * wb x0 x1 w) * (T w 0 1 x i * φ (0, i))
      exact sum_congr rfl fun _ _ => by ring
    have e1 : ∀ φ, p 1 (F' *ᵥ φ) = c • T w 1 1 *ᵥ p 0 φ + b • T w 0 1 *ᵥ p 1 φ := by
      intro φ; ext x
      --> hs : ∀ (x : Fin 2 × V), n + 1 < 2 * (↑x.1 + wt x.2) + (r + 1) → φ✝ x = 0;  h2 : F' ^ (r + 1) *ᵥ φ✝ = 0
      --> x : V  ⊢ p 1 (F' *ᵥ φ) x = (c • T w 1 1 *ᵥ p 0 φ + b • T w 0 1 *ᵥ p 1 φ) x
      simp [p, F', cop, lax, mulVec, dotProduct, Fintype.sum_prod_type, Finset.mul_sum, hc', hb', mul_assoc]
    have DF : T w 1 1 * T w 0 1 = q • (T w 0 1 * T w 1 1) := by
      ext x y
      --> x y : V  ⊢ (T w 1 1 * T w 0 1) x y = (q • (T w 0 1 * T w 1 1)) x y
      simp only [hγ, diagonal_mul, Matrix.smul_apply, mul_diagonal, smul_eq_mul]
      --> ⊢ γ * q ^ wt x * T w 0 1 x y = q * (T w 0 1 x y * (γ * q ^ wt y))
      by_cases e : wt x = wt y + 1
      --> e : wt x = wt y + 1
      · rw [e]; /-> ⊢ γ * q ^ (wt y + 1) * T w 0 1 x y = q * (T w 0 1 x y * (γ * q ^ wt y)) -/ ring
      --> e : ¬wt x = wt y + 1
      · simp [h.grade w 0 1 x y (by simpa using e)]
    have lef := h.lef
    --> lef : ∀ (r : ℕ) (φ : V → R), (∀ (x : V), n < 2 * wt x + r → φ x = 0) → T w 0 1 ^ r *ᵥ φ = 0 → φ = 0
    generalize T w 0 1 = F at e0 e1 DF lef
    --> F : Matrix V V R;  e0 : ∀ (φ : Fin 2 × V → R), p 0 (F' *ᵥ φ) = (q * b) • F *ᵥ p 0 φ
    --> e1 : ∀ (φ : Fin 2 × V → R), p 1 (F' *ᵥ φ) = c • T w 1 1 *ᵥ p 0 φ + b • F *ᵥ p 1 φ
    --> DF : T w 1 1 * F = q • (F * T w 1 1)
    --> lef : ∀ (r : ℕ) (φ : V → R), (∀ (x : V), n < 2 * wt x + r → φ x = 0) → F ^ r *ᵥ φ = 0 → φ = 0
    generalize T w 1 1 = K at e1 DF hγ
    --> K : Matrix V V R;  e1 : ∀ (φ : Fin 2 × V → R), p 1 (F' *ᵥ φ) = c • K *ᵥ p 0 φ + b • F *ᵥ p 1 φ
    --> DF : K * F = q • (F * K);  hγ : K = diagonal fun x => γ * q ^ wt x
    have DFr : ∀ (r : ℕ) φ, K *ᵥ F ^ r *ᵥ φ = q ^ r • F ^ r *ᵥ K *ᵥ φ := by
      intro r; induction r with
      --> ⊢ ∀ (φ : V → R), K *ᵥ F ^ 0 *ᵥ φ = q ^ 0 • F ^ 0 *ᵥ K *ᵥ φ
      | zero => simp
      | succ r ih =>
        --> hs : ∀ (x : Fin 2 × V), n + 1 < 2 * (↑x.1 + wt x.2) + (r✝ + 1) → φ x = 0;  h2 : F' ^ (r✝ + 1) *ᵥ φ = 0
        --> ih : ∀ (φ : V → R), K *ᵥ F ^ r *ᵥ φ = q ^ r • F ^ r *ᵥ K *ᵥ φ
        --> ⊢ ∀ (φ : V → R), K *ᵥ F ^ (r + 1) *ᵥ φ = q ^ (r + 1) • F ^ (r + 1) *ᵥ K *ᵥ φ
        intro φ
        --> hs : ∀ (x : Fin 2 × V), n + 1 < 2 * (↑x.1 + wt x.2) + (r✝ + 1) → φ✝ x = 0
        --> h2 : F' ^ (r✝ + 1) *ᵥ φ✝ = 0;  φ : V → R
        rw [pow_succ, ← mulVec_mulVec, ih, mulVec_mulVec _ K, DF]
        --> ⊢ q ^ r • F ^ r *ᵥ (q • (F * K)) *ᵥ φ = q ^ (r + 1) • (F ^ r * F) *ᵥ K *ᵥ φ
        simp only [smul_mulVec, mulVec_smul, ← mulVec_mulVec, smul_smul, pow_succ]
    have f0 : ∀ r : ℕ, p 0 (F' ^ r *ᵥ φ) = (q * b) ^ r • F ^ r *ᵥ p 0 φ := by
      intro r; induction r with
      --> ⊢ p 0 (F' ^ 0 *ᵥ φ) = (q * b) ^ 0 • F ^ 0 *ᵥ p 0 φ
      | zero => simp
      --> hs : ∀ (x : Fin 2 × V), n + 1 < 2 * (↑x.1 + wt x.2) + (r✝ + 1) → φ x = 0;  h2 : F' ^ (r✝ + 1) *ᵥ φ = 0
      --> ih : p 0 (F' ^ r *ᵥ φ) = (q * b) ^ r • F ^ r *ᵥ p 0 φ
      --> ⊢ p 0 (F' ^ (r + 1) *ᵥ φ) = (q * b) ^ (r + 1) • F ^ (r + 1) *ᵥ p 0 φ
      | succ r ih => simp only [pow_succ', ← mulVec_mulVec, e0, ih, mulVec_smul, smul_smul]
    have f1 : ∀ r : ℕ, p 1 (F' ^ (r+1) *ᵥ φ) =
        (c * b ^ r * ∑ i ∈ range (r+1), (q^2)^i) • F ^ r *ᵥ K *ᵥ p 0 φ + b ^ (r+1) • F ^ (r+1) *ᵥ p 1 φ := by
      intro r; induction r with
      --> ⊢ p 1 (F' ^ (0 + 1) *ᵥ φ) = (c * b ^ 0 * ∑ i ∈ range (0 + 1), (q ^ 2) ^ i) • F ^ 0 *ᵥ K *ᵥ p 0 φ + b ^ (0 + 1) • F ^ (0 + 1) *ᵥ p 1 φ
      | zero => simp [e1]
      | succ r ih =>
        --> hs : ∀ (x : Fin 2 × V), n + 1 < 2 * (↑x.1 + wt x.2) + (r✝ + 1) → φ x = 0;  h2 : F' ^ (r✝ + 1) *ᵥ φ = 0
        --> ih : p 1 (F' ^ (r + 1) *ᵥ φ) = (c * b ^ r * ∑ i ∈ range (r + 1), (q ^ 2) ^ i) • F ^ r *ᵥ K *ᵥ p 0 φ + b ^ (r + 1) • F ^ (r + 1) *ᵥ p 1 φ
        --> ⊢ p 1 (F' ^ (r + 1 + 1) *ᵥ φ) = (c * b ^ (r + 1) * ∑ i ∈ range (r + 1 + 1), (q ^ 2) ^ i) • F ^ (r + 1) *ᵥ K *ᵥ p 0 φ + b ^ (r + 1 + 1) • F ^ (r + 1 + 1) *ᵥ p 1 φ
        rw [pow_succ', ← mulVec_mulVec, e1, ih, f0, mulVec_smul, DFr, sum_range_succ _ (r+1)]
        --> ⊢ c • (q * b) ^ (r + 1) • q ^ (r + 1) • F ^ (r + 1) *ᵥ K *ᵥ p 0 φ + b • F *ᵥ ((c * b ^ r * ∑ i ∈ range (r + 1), (q ^ 2) ^ i) • F ^ r *ᵥ K *ᵥ p 0 φ + b ^ (r + 1) • F ^ (r + 1) *ᵥ p 1 φ) = (c * b ^ (r + 1) * (∑ x ∈ range (r + 1), (q ^ 2) ^ x + (q ^ 2) ^ (r + 1))) • F ^ (r + 1) *ᵥ K *ᵥ p 0 φ + …
        simp only [pow_succ' F, ← mulVec_mulVec, mulVec_smul, mulVec_add]
        --> ⊢ c • (q * b) ^ (r + 1) • q ^ (r + 1) • F *ᵥ F ^ r *ᵥ K *ᵥ p 0 φ + b • (… • F *ᵥ F ^ r *ᵥ K *ᵥ p 0 φ + b ^ (r + 1) • F *ᵥ F *ᵥ F ^ r *ᵥ p 1 φ) = (c * b ^ (r + 1) * (∑ i ∈ range (r + 1), (q ^ 2) ^ i + (q ^ 2) ^ (r + 1))) • F *ᵥ F ^ r *ᵥ K *ᵥ p 0 φ + b ^ (r + 1 + 1) • F *ᵥ F *ᵥ F ^ r *ᵥ p 1 φ
        module
    have g0 := f0 (r+1)
    --> g0 : p 0 (F' ^ (r + 1) *ᵥ φ) = (q * b) ^ (r + 1) • F ^ (r + 1) *ᵥ p 0 φ
    have g1 := f1 r
    --> g1 : p 1 (F' ^ (r + 1) *ᵥ φ) = (c * b ^ r * ∑ i ∈ range (r + 1), (q ^ 2) ^ i) • F ^ r *ᵥ K *ᵥ p 0 φ + b ^ (r + 1) • F ^ (r + 1) *ᵥ p 1 φ
    have pz : ∀ s, p s 0 = 0 := fun _ => rfl
    rw [h2, pz, eq_comm] at g0 g1
    --> g0 : (q * b) ^ (r + 1) • F ^ (r + 1) *ᵥ p 0 φ = 0
    --> g1 : (c * b ^ r * ∑ i ∈ range (r + 1), (q ^ 2) ^ i) • F ^ r *ᵥ K *ᵥ p 0 φ + b ^ (r + 1) • F ^ (r + 1) *ᵥ p 1 φ = 0
    have g0 := (smul_eq_zero.1 g0).resolve_left (by simp [q0, b0])
    --> g0 : F ^ (r + 1) *ᵥ p 0 φ = 0
    have g2 := DFr (r+1) (p 0 φ)
    --> g2 : K *ᵥ F ^ (r + 1) *ᵥ p 0 φ = q ^ (r + 1) • F ^ (r + 1) *ᵥ K *ᵥ p 0 φ
    rw [g0, mulVec_zero, eq_comm] at g2
    --> g2 : q ^ (r + 1) • F ^ (r + 1) *ᵥ K *ᵥ p 0 φ = 0
    have g2 := (smul_eq_zero.1 g2).resolve_left (by simp [q0])
    --> g2 : F ^ (r + 1) *ᵥ K *ᵥ p 0 φ = 0
    have z1 : p 1 φ = 0 := by
      refine lef (r+2) _ (fun x hx => hs _ (by simp; omega)) ?_
      --> ⊢ F ^ (r + 2) *ᵥ p 1 φ = 0
      have := congrArg (F *ᵥ ·) g1
      --> this : F *ᵥ ((c * b ^ r * ∑ i ∈ range (r + 1), (q ^ 2) ^ i) • F ^ r *ᵥ K *ᵥ p 0 φ + b ^ (r + 1) • F ^ (r + 1) *ᵥ p 1 φ) = F *ᵥ 0
      simp only [mulVec_add, mulVec_smul, mulVec_mulVec _ F (F ^ _), ← pow_succ', g2, smul_zero, zero_add, mulVec_zero] at this
      --> this : b ^ (r + 1) • F ^ (r + 1 + 1) *ᵥ p 1 φ = 0
      exact (smul_eq_zero.1 this).resolve_left (by simp [b0])
    rw [z1, mulVec_zero, smul_zero, add_zero] at g1
    --> g1 : (c * b ^ r * ∑ i ∈ range (r + 1), (q ^ 2) ^ i) • F ^ r *ᵥ K *ᵥ p 0 φ = 0
    have z0 := lef r _ (fun x hx => by
      --> x : V;  hx : n < 2 * wt x + r  ⊢ (K *ᵥ p 0 φ) x = 0
      rw [hγ, mulVec_diagonal, show p 0 φ x = 0 from hs _ (by simp; omega), mul_zero])
      ((smul_eq_zero.1 g1).resolve_left (by simp [c0, b0, hr]))
    --> z0 : K *ᵥ p 0 φ = 0
    ext ⟨s, x⟩
    --> s : Fin 2;  x : V  ⊢ φ (s, x) = 0 (s, x)
    fin_cases s
    --> ⊢ φ ((fun i => i) ⟨0, ⋯⟩, x) = 0 ((fun i => i) ⟨0, ⋯⟩, x)
    · simpa [hγ, mulVec_diagonal, γ0, q0] using congrFun z0 x
    --> ⊢ φ ((fun i => i) ⟨1, ⋯⟩, x) = 0 ((fun i => i) ⟨1, ⋯⟩, x)
    · exact congrFun z1 x

/-- One time step of the quantum transfer matrix: two Lax operators. -/
def rawT (D θ k0 k1 w : R) (a b : Fin 2 × Fin 2) : M2 R := .of fun i j => ∑ m,
  lax D (-k0) (-k1) (D - (D^2-1) * θ) (1 - D * θ) w i m a.1 b.1 * lax D 1 1 1 θ w m j a.2 b.2

def mon (D θ k0 k1 : R) (n : ℕ) (w : R) : Mon (Fin n → Fin 2 × Fin 2) R := fun i j =>
  .of fun a b => (List.ofFn fun x => rawT D θ k0 k1 w (a x) (b x)).prod i j

def dfun (D θ w : R) : R := ((D - (D^2-1) * θ) * w - (1 - D * θ)) * (w - θ)

lemma mon_good [IsDomain R] {D w q : R} (hw : 1 - (D^2-1) * w^2 = 0) (hq : q = D + (D^2-1) * w) (q0 : q ≠ 0)
    (hr : ∀ r : ℕ, ∑ i ∈ range (r+1), (q^2)^i ≠ 0) (θ k0 k1 : R) (h0 : k0 ≠ 0) (h1 : k1 ≠ 0)
    (hc : 1 - (D^2-1) * θ^2 ≠ 0) (n : ℕ) : ∃ wt, Good D w q (mon D θ k0 k1 n) (2*n) wt
      (fun u => (-k0 * dfun D θ (-u)) ^ n) (fun u => (-k1 * dfun D θ u) ^ n) := by
  induction n with
  | zero =>
    --> ⊢ ∃ wt, Good D w q (mon D θ k0 k1 0) (2 * 0) wt (fun u => (-k0 * dfun D θ (-u)) ^ 0) fun u => (-k1 * dfun D θ u) ^ 0
    refine ⟨fun _ => 0, ?_, ?_, ⟨default, ?_⟩, ⟨1, one_ne_zero, ?_⟩, ?_⟩
    --> ⊢ ∀ (u v : R), RTT (lax D 1 1 1 v u) (mon D θ k0 k1 0 u) (mon D θ k0 k1 0 v)
    · intro u v i k j l x y
      --> u v : R;  i k j l : Fin 2;  x y : Fin 0 → Fin 2 × Fin 2
      --> ⊢ ∑ m, ∑ n, lax D 1 1 1 v u i m k n * (mon D θ k0 k1 0 u m j * mon D θ k0 k1 0 v n l) x y = ∑ m, ∑ n, lax D 1 1 1 v u m j n l * (mon D θ k0 k1 0 v k n * mon D θ k0 k1 0 u i m) x y
      simp [mon, Matrix.mul_apply, Matrix.one_apply, -Fin.sum_univ_two]
    --> ⊢ ∀ (u : R) (i j : Fin 2) (x y : Fin 0 → Fin 2 × Fin 2), 0 + ↑i ≠ 0 + ↑j → mon D θ k0 k1 0 u i j x y = 0
    · intro u i j x y h; simp [mon, Matrix.one_apply]; /-> u : R;  i j : Fin 2;  x y : Fin 0 → Fin 2 × Fin 2;  h : 0 + ↑i ≠ 0 + ↑j  ⊢ ¬i = j -/ omega
    --> ⊢ 0 = 0 ∧ ∀ (u : R) (x : Fin 0 → Fin 2 × Fin 2), (mon D θ k0 k1 0 u 0 0 x default = if x = default then (-k0 * dfun D θ (-u)) ^ 0 else 0) ∧ (mon D θ k0 k1 0 u 1 1 x default = if x = default then (-k1 * dfun D θ u) ^ 0 else 0) ∧ mon D θ k0 k1 0 u 1 0 x default = 0
    · simp [mon, eq_iff_true_of_subsingleton]
    --> ⊢ mon D θ k0 k1 0 w 1 1 = diagonal fun x => 1 * q ^ 0
    · ext x y; /-> x y : Fin 0 → Fin 2 × Fin 2  ⊢ mon D θ k0 k1 0 w 1 1 x y = diagonal (fun x => 1 * q ^ 0) x y -/ simp [mon, Subsingleton.elim x y]
    --> ⊢ ∀ (r : ℕ) (φ : (Fin 0 → Fin 2 × Fin 2) → R), (∀ (x : Fin 0 → Fin 2 × Fin 2), 2 * 0 < 2 * 0 + r → φ x = 0) → mon D θ k0 k1 0 w 0 1 ^ r *ᵥ φ = 0 → φ = 0
    · rintro (_ | r) φ h h'
      --> φ : (Fin 0 → Fin 2 × Fin 2) → R;  h : ∀ (x : Fin 0 → Fin 2 × Fin 2), 2 * 0 < 2 * 0 + 0 → φ x = 0
      --> h' : mon D θ k0 k1 0 w 0 1 ^ 0 *ᵥ φ = 0
      · simpa using h'
      --> r : ℕ;  φ : (Fin 0 → Fin 2 × Fin 2) → R
      --> h : ∀ (x : Fin 0 → Fin 2 × Fin 2), 2 * 0 < 2 * 0 + (r + 1) → φ x = 0
      --> h' : mon D θ k0 k1 0 w 0 1 ^ (r + 1) *ᵥ φ = 0
      · exact funext fun x => h x (by omega)
  | succ n ih =>
    --> ih : ∃ wt, Good D w q (mon D θ k0 k1 n) (2 * n) wt (fun u => (-k0 * dfun D θ (-u)) ^ n) fun u => (-k1 * dfun D θ u) ^ n
    --> ⊢ ∃ wt, Good D w q (mon D θ k0 k1 (n + 1)) (2 * (n + 1)) wt (fun u => (-k0 * dfun D θ (-u)) ^ (n + 1)) fun u => (-k1 * dfun D θ u) ^ (n + 1)
    obtain ⟨wt, h⟩ := ih
    --> wt : (Fin n → Fin 2 × Fin 2) → ℕ
    --> h : Good D w q (mon D θ k0 k1 n) (2 * n) wt (fun u => (-k0 * dfun D θ (-u)) ^ n) fun u => (-k1 * dfun D θ u) ^ n
    have := ((h.step hw hq q0 hr 1 1 1 θ one_ne_zero one_ne_zero (by simpa using hc)).step hw hq q0 hr
      (-k0) (-k1) (D - (D^2-1) * θ) (1 - D * θ) (by simpa) (by simpa) (by convert hc using 1; ring)).reindex
      ((Fin.consEquiv fun _ : Fin (n+1) => Fin 2 × Fin 2).symm.trans (Equiv.prodAssoc _ _ _))
    have aux : ∀ {T T' : R → Mon (Fin (n+1) → Fin 2 × Fin 2) R} {wt a d a' d'}, Good D w q T (2*n+1+1) wt a d → T = T' → a = a' → d = d' →
        ∃ wt, Good D w q T' (2*(n+1)) wt a' d' := by
      rintro _ _ wt _ _ _ _ h rfl rfl rfl; /-> h✝ : Good D w q (mon D θ k0 k1 n) (2 * n) wt✝ (fun u => (-k0 * dfun D θ (-u)) ^ n) fun u => (-k1 * dfun D θ u) ^ n;  T✝ : R → Mon (Fin (n + 1) → Fin 2 × Fin 2) R;  wt : (Fin (n + 1) → Fin 2 × Fin 2) → ℕ;  a✝ d✝ : R → R;  h : Good D w q T✝ (2 * n + 1 + 1) wt a✝ d✝  ⊢ ∃ wt, Good D w q T✝ (2 * (n + 1)) wt a✝ d✝ -/ exact ⟨wt, h⟩
    refine aux this ?_ ?_ ?_
    --> ⊢ (fun u i j => (cop (lax D (-k0) (-k1) (D - (D ^ 2 - 1) * θ) (1 - D * θ) u) (cop (lax D 1 1 1 θ u) (mon D θ k0 k1 n u)) i j).submatrix ⇑((Fin.consEquiv fun x => Fin 2 × Fin 2).symm.trans (Equiv.prodAssoc (Fin 2) (Fin 2) (Fin n → Fin 2 × Fin 2))) ⇑((Fin.consEquiv fun x => Fin 2 × Fin 2).symm.trans (Equiv.prodAssoc (Fin 2) (Fin 2) (Fin n → Fin 2 × Fin 2)))) = mon D θ k0 k1 (n + 1)
    · ext u i j x y
      --> u : R;  i j : Fin 2;  x y : Fin (n + 1) → Fin 2 × Fin 2
      --> ⊢ … (⇑…) (⇑…) x y = mon D θ k0 k1 (n + 1) u i j x y
      simp only [mon, List.ofFn_succ, List.prod_cons, of_apply, Matrix.mul_apply, cop, submatrix_apply]
      rw [rawT]
      simp [Fin.tail]; ring
    --> ⊢ (fun u => -k0 * wa D (D - (D ^ 2 - 1) * θ) (1 - D * θ) u * (1 * wa D 1 θ u * (-k0 * dfun D θ (-u)) ^ n)) = fun u => (-k0 * dfun D θ (-u)) ^ (n + 1)
    · ext u; rw [pow_succ' _ n, ← mul_assoc]; congr 1; simp only [wa, dfun]; /-> u : R  ⊢ -k0 * (D * ((D - (D ^ 2 - 1) * θ) * u - (1 - D * θ)) + (D - (D ^ 2 - 1) * θ) - (D ^ 2 - 1) * (1 - D * θ) * u) * (1 * (D * (1 * u - θ) + 1 - (D ^ 2 - 1) * θ * u)) = -k0 * (((D - (D ^ 2 - 1) * θ) * -u - (1 - D * θ)) * (-u - θ)) -/ ring
    --> ⊢ (fun u => -k1 * wb (D - (D ^ 2 - 1) * θ) (1 - D * θ) u * (1 * wb 1 θ u * (-k1 * dfun D θ u) ^ n)) = …
    · ext u; rw [pow_succ' _ n, ← mul_assoc]; congr 1; simp only [wb, dfun]; /-> u : R  ⊢ -k1 * ((D - (D ^ 2 - 1) * θ) * u - (1 - D * θ)) * (1 * (1 * u - θ)) = -k1 * (((D - (D ^ 2 - 1) * θ) * u - (1 - D * θ)) * (u - θ)) -/ ring

lemma mon_map {S : Type} [CommRing S] (f : R →+* S) (D θ k0 k1 w : R) (n : ℕ) (i j) :
    (mon D θ k0 k1 n w i j).map f = mon (f D) (f θ) (f k0) (f k1) n (f w) i j := by
  have h1 : ∀ D k0 k1 x0 x1 w i j s t, f (lax D k0 k1 x0 x1 w i j s t) =
      lax (f D) (f k0) (f k1) (f x0) (f x1) (f w) i j s t := by
    simp [Fin.forall_fin_two, lax, wa, wb]
  ext a b
  --> a b : Fin n → Fin 2 × Fin 2
  --> ⊢ (mon D θ k0 k1 n w i j).map (⇑f) a b = mon (f D) (f θ) (f k0) (f k1) n (f w) i j a b
  simp only [mon, map_apply, of_apply]
  --> ⊢ f ((List.ofFn fun x => rawT D θ k0 k1 w (a x) (b x)).prod i j) = (List.ofFn fun x => rawT (f D) (f θ) (f k0) (f k1) (f w) (a x) (b x)).prod i j
  rw [← map_apply (f := f), ← RingHom.mapMatrix_apply, map_list_prod, List.map_ofFn]
  --> ⊢ (List.ofFn (⇑f.mapMatrix ∘ …)).prod i j = …
  refine congrArg (fun g : Fin n → M2 S => (List.ofFn g).prod i j) ?_
  --> ⊢ (⇑f.mapMatrix ∘ fun x => rawT D θ k0 k1 w (a x) (b x)) = fun x => rawT (f D) (f θ) (f k0) (f k1) (f w) (a x) (b x)
  ext x s t; /-> x : Fin n;  s t : Fin 2  ⊢ … x s t = rawT (f D) (f θ) (f k0) (f k1) (f w) (a x) (b x) s t -/ simp [rawT, h1]

lemma qtm_mon (D θ k0 k1 w : R) (n : ℕ) :
    qtm n (rawT D θ k0 k1 w) = mon D θ k0 k1 (n+1) w 0 0 + mon D θ k0 k1 (n+1) w 1 1 := by
  ext a b
  --> a b : Fin (n + 1) → Fin 2 × Fin 2
  --> ⊢ qtm n (rawT D θ k0 k1 w) a b = (mon D θ k0 k1 (n + 1) w 0 0 + mon D θ k0 k1 (n + 1) w 1 1) a b
  exact (trace_path n fun x => rawT D θ k0 k1 w (a x) (b x)).symm.trans (trace_fin_two _)
end monodromy

section aba
open Polynomial
variable {V : Type} [Fintype V] [DecidableEq V]

def at' (v : ℂ) : ℂ[X] →+* ℂ[X] := C.comp (evalRingHom v)
lemma at'_apply (v : ℂ) (p : ℂ[X]) : at' v p = C (p.eval v) := rfl
def atv (v : ℂ) (φ : V → ℂ[X]) : V → ℂ[X] := fun x => at' v (φ x)
lemma atv_add (v : ℂ) (a b : V → ℂ[X]) : atv v (a + b) = atv v a + atv v b := by ext1; /-> x✝ : V  ⊢ atv v (a + b) x✝ = (atv v a + atv v b) x✝ -/ simp [atv]
lemma atv_sub (v : ℂ) (a b : V → ℂ[X]) : atv v (a - b) = atv v a - atv v b := by ext1; /-> x✝ : V  ⊢ atv v (a - b) x✝ = (atv v a - atv v b) x✝ -/ simp [atv]
lemma atv_smul (v : ℂ) (p : ℂ[X]) (a : V → ℂ[X]) : atv v (p • a) = at' v p • atv v a := by ext1; /-> x✝ : V  ⊢ atv v (p • a) x✝ = ((at' v) p • atv v a) x✝ -/ simp [atv]
lemma atv_mul (v : ℂ) (B : Matrix V V ℂ[X]) (a : V → ℂ[X]) : atv v (B *ᵥ a) = B.map (at' v) *ᵥ atv v a := by
  ext1 x; /-> x : V  ⊢ atv v (B *ᵥ a) x = (B.map ⇑(at' v) *ᵥ atv v a) x -/ exact RingHom.map_mulVec ..
lemma atv_atv (v w : ℂ) (a : V → ℂ[X]) : atv v (atv w a) = atv w a := by ext1; /-> x✝ : V  ⊢ atv v (atv w a) x✝ = atv w a x✝ -/ simp [atv, at'_apply]
lemma atv_map (v w : ℂ) (B : Matrix V V ℂ[X]) : (B.map (at' w)).map (at' v) = B.map (at' w) := by
  ext1; /-> i✝ j✝ : V  ⊢ (B.map ⇑(at' w)).map (⇑(at' v)) i✝ j✝ = B.map (⇑(at' w)) i✝ j✝ -/ simp [at'_apply]
lemma atv_dvd (v : ℂ) (a : V → ℂ[X]) (h : atv v a = 0) : ∃ b : V → ℂ[X], a = (X - C v) • b := by
  have : ∀ x, X - C v ∣ a x := fun x => dvd_iff_isRoot.2 (by simpa [atv, at'_apply] using congrFun h x)
  choose b hb using this
  --> b : V → ℂ[X];  hb : ∀ (x : V), a x = (X - C v) * b x
  exact ⟨b, funext hb⟩

def Low (wt : V → ℕ) (M : ℕ) (φ : V → ℂ[X]) : Prop := ∀ x, M ≤ wt x → φ x = 0

lemma Low.mul {wt : V → ℕ} {M φ} (h : Low wt M φ) {B : Matrix V V ℂ[X]} {k : ℕ}
    (hB : ∀ x y, wt x ≠ wt y + k → B x y = 0) : Low wt (M + k) (B *ᵥ φ) := fun x hx =>
  sum_eq_zero fun y _ => by
    --> ⊢ (fun j => B x j) y * φ y = 0
    by_cases e : wt x = wt y + k
    --> e : wt x = wt y + k
    · simp [h y (by omega)]
    --> e : ¬wt x = wt y + k
    · simp [hB x y e]

def Half (A B : Matrix V V ℂ[X]) (wt : V → ℕ) (c QA Q : ℂ[X]) (ψ U Y : V → ℂ[X]) (M : ℕ) : Prop :=
  ∃ Z W : V → ℂ[X], A *ᵥ ψ = QA • Y + B *ᵥ Z ∧ Q • Z - QA • U = c • W ∧
    (∀ x, (X * W x).natDegree ≤ M) ∧ Low wt M W

lemma Half.step {A B : Matrix V V ℂ[X]} {wt c QA Q ψ U Y M} (h : Half A B wt c QA Q ψ U Y M)
    (gA : ∀ x y, wt x ≠ wt y + 0 → A x y = 0) (gB : ∀ x y, wt x ≠ wt y + 1 → B x y = 0)
    (v : ℂ) (α : ℂ[X]) (hα : α.natDegree ≤ 1) (hv : at' v α = - at' v c) (hQ : Q.natDegree ≤ M)
    (rel : (X - C v) • (A * B.map (at' v)) = α • (B.map (at' v) * A) + c • (B * A.map (at' v)))
    (comm : B.map (at' v) * B = B * B.map (at' v)) (cψ : atv v ψ = ψ) (lψ : Low wt (M+1) ψ)
    (Y' : V → ℂ[X]) (hY : B.map (at' v) *ᵥ Y - B *ᵥ atv v Y = (X - C v) • Y') :
    Half A B wt c (α * QA) ((X - C v) * Q) (B.map (at' v) *ᵥ ψ) (B.map (at' v) *ᵥ U + Q • atv v Y) Y' (M+1) := by
  obtain ⟨Z, W, h1, h2, h3, h4⟩ := h
  --> Z W : V → ℂ[X];  h1 : A *ᵥ ψ = QA • Y + B *ᵥ Z;  h2 : Q • Z - QA • U = c • W
  --> h3 : ∀ (x : V), (X * W x).natDegree ≤ M;  h4 : Low wt M W
  have h1v := congrArg (atv v) h1
  --> h1v : atv v (A *ᵥ ψ) = atv v (QA • Y + B *ᵥ Z)
  simp only [atv_mul, atv_add, atv_smul, cψ] at h1v
  --> h1v : A.map ⇑(at' v) *ᵥ ψ = (at' v) QA • atv v Y + B.map ⇑(at' v) *ᵥ atv v Z
  obtain ⟨Z', hZ⟩ := atv_dvd v (α • (QA • atv v Y + B.map (at' v) *ᵥ Z) + c • A.map (at' v) *ᵥ ψ) (by
    --> ⊢ atv v (α • (QA • atv v Y + B.map ⇑(at' v) *ᵥ Z) + c • A.map ⇑(at' v) *ᵥ ψ) = 0
    simp only [atv_mul, atv_add, atv_smul, cψ, atv_atv, atv_map, hv]
    --> ⊢ -(at' v) c • ((at' v) QA • atv v Y + B.map ⇑(at' v) *ᵥ atv v Z) + (at' v) c • A.map ⇑(at' v) *ᵥ ψ = 0
    rw [h1v]; /-> ⊢ … + (at' v) c • ((at' v) QA • atv v Y + B.map ⇑(at' v) *ᵥ atv v Z) = 0 -/ module)
  --> Z' : V → ℂ[X]
  --> hZ : α • (QA • atv v Y + B.map ⇑(at' v) *ᵥ Z) + c • A.map ⇑(at' v) *ᵥ ψ = (X - C v) • Z'
  refine ⟨Z', α • B.map (at' v) *ᵥ W + Q • A.map (at' v) *ᵥ ψ, ?_, ?_, fun x => ?_, fun x hx => ?_⟩
  --> ⊢ A *ᵥ B.map ⇑(at' v) *ᵥ ψ = (α * QA) • Y' + B *ᵥ Z'
  · apply smul_right_injective _ (X_sub_C_ne_zero v)
    --> ⊢ (fun x => (X - C v) • x) (A *ᵥ B.map ⇑(at' v) *ᵥ ψ) = (fun x => (X - C v) • x) ((α * QA) • Y' + B *ᵥ Z')
    have r1 := congrArg (· *ᵥ ψ) rel
    --> r1 : ((X - C v) • (A * B.map ⇑(at' v))) *ᵥ ψ = (α • (B.map ⇑(at' v) * A) + c • (B * A.map ⇑(at' v))) *ᵥ ψ
    have r2 := congrArg (B *ᵥ ·) hZ
    --> r2 : B *ᵥ (α • (QA • atv v Y + B.map ⇑(at' v) *ᵥ Z) + c • A.map ⇑(at' v) *ᵥ ψ) = B *ᵥ (X - C v) • Z'
    have r3 := congrArg (· *ᵥ Z) comm
    --> r3 : (B.map ⇑(at' v) * B) *ᵥ Z = (B * B.map ⇑(at' v)) *ᵥ Z
    simp only [add_mulVec, smul_mulVec, ← mulVec_mulVec, h1, mulVec_add, mulVec_smul] at r1 r2 r3 ⊢
    --> r1 : (X - C v) • A *ᵥ B.map ⇑(at' v) *ᵥ ψ = α • (QA • B.map ⇑(at' v) *ᵥ Y + B.map ⇑(at' v) *ᵥ B *ᵥ Z) + c • B *ᵥ A.map ⇑(at' v) *ᵥ ψ
    --> r2 : α • (QA • B *ᵥ atv v Y + B *ᵥ B.map ⇑(at' v) *ᵥ Z) + c • B *ᵥ A.map ⇑(at' v) *ᵥ ψ = (X - C v) • B *ᵥ Z'
    --> r3 : B.map ⇑(at' v) *ᵥ B *ᵥ Z = B *ᵥ B.map ⇑(at' v) *ᵥ Z
    --> ⊢ (X - C v) • A *ᵥ B.map ⇑(at' v) *ᵥ ψ = (X - C v) • ((α * QA) • Y' + B *ᵥ Z')
    linear_combination (norm := module) r1 + r2 + α • r3 + (α * QA) • hY
  --> ⊢ ((X - C v) * Q) • Z' - (α * QA) • (B.map ⇑(at' v) *ᵥ U + Q • atv v Y) = c • (α • B.map ⇑(at' v) *ᵥ W + Q • A.map ⇑(at' v) *ᵥ ψ)
  · have r := congrArg (B.map (at' v) *ᵥ ·) h2
    --> r : B.map ⇑(at' v) *ᵥ (Q • Z - QA • U) = B.map ⇑(at' v) *ᵥ c • W
    simp only [mulVec_sub, mulVec_smul] at r
    --> r : Q • B.map ⇑(at' v) *ᵥ Z - QA • B.map ⇑(at' v) *ᵥ U = c • B.map ⇑(at' v) *ᵥ W
    linear_combination (norm := module) α • r - Q • hZ
  --> x : V  ⊢ (X * (α • B.map ⇑(at' v) *ᵥ W + Q • A.map ⇑(at' v) *ᵥ ψ) x).natDegree ≤ M + 1
  · have e : A.map (at' v) *ᵥ ψ = atv v (A *ᵥ ψ) := by rw [atv_mul, cψ]
    rw [e]
    --> ⊢ (X * (α • B.map ⇑(at' v) *ᵥ W + Q • atv v (A *ᵥ ψ)) x).natDegree ≤ M + 1
    simp only [Pi.add_apply, Pi.smul_apply, smul_eq_mul, mul_add]
    --> ⊢ (X * (α * (B.map ⇑(at' v) *ᵥ W) x) + X * (Q * atv v (A *ᵥ ψ) x)).natDegree ≤ M + 1
    refine natDegree_add_le_of_degree_le ?_ ?_
    --> ⊢ (X * (α * (B.map ⇑(at' v) *ᵥ W) x)).natDegree ≤ M + 1
    · rw [mul_left_comm, add_comm]
      --> ⊢ (α * (X * (B.map ⇑(at' v) *ᵥ W) x)).natDegree ≤ 1 + M
      refine natDegree_mul_le_of_le hα ?_
      --> ⊢ (X * (B.map ⇑(at' v) *ᵥ W) x).natDegree ≤ M
      simp only [mulVec, dotProduct, Finset.mul_sum]
      --> ⊢ (∑ i, X * (B.map (⇑(at' v)) x i * W i)).natDegree ≤ M
      refine natDegree_sum_le_of_forall_le _ _ fun y _ => ?_
      --> y : V;  x✝ : y ∈ univ  ⊢ (X * (B.map (⇑(at' v)) x y * W y)).natDegree ≤ M
      rw [mul_left_comm]; /-> ⊢ (B.map (⇑(at' v)) x y * (X * W y)).natDegree ≤ M -/ exact (natDegree_C_mul_le _ _).trans (h3 y)
    --> ⊢ (X * (Q * atv v (A *ᵥ ψ) x)).natDegree ≤ M + 1
    · rw [add_comm]
      --> ⊢ (X * (Q * atv v (A *ᵥ ψ) x)).natDegree ≤ 1 + M
      exact natDegree_mul_le_of_le natDegree_X_le ((natDegree_mul_C_le _ _).trans hQ)
  --> x : V;  hx : M + 1 ≤ wt x  ⊢ (α • B.map ⇑(at' v) *ᵥ W + Q • A.map ⇑(at' v) *ᵥ ψ) x = 0
  · have a := h4.mul (B := B.map (at' v)) (k := 1) (fun x y e => by simp [gB x y e]) x hx
    --> a : (B.map ⇑(at' v) *ᵥ W) x = 0
    have b := lψ.mul (B := A.map (at' v)) (k := 0) (fun x y e => by simp [gA x y e]) x hx
    --> b : (A.map ⇑(at' v) *ᵥ ψ) x = 0
    simp [a, b]

def hom (S : List ℂ) (x y : ℂ) : ℂ := (S.map fun v => x + v * y).prod
def homP (S : List ℂ) (x y : ℂ[X]) : ℂ[X] := (S.map fun v => x + C v * y).prod
lemma homP_eval (S : List ℂ) (x y : ℂ[X]) (w : ℂ) : (homP S x y).eval w = hom S (x.eval w) (y.eval w) := by
  simp [hom, homP, eval_list_prod, Function.comp_def]
lemma homP_cons (v : ℂ) (S : List ℂ) (x y : ℂ[X]) : homP (v :: S) x y = (x + C v * y) * homP S x y := by
  simp [homP]

lemma aba {D w q : ℂ} {T : ℂ[X] → Mon V ℂ[X]} {N wt a d} (h : Good (C D) (C w) (C q) T (2*N) wt a d)
    (hT : ∀ v i j, (T X i j).map (at' v) = T (C v) i j) (S : List ℂ) (hS : S.length ≤ N)
    (hroot : ∀ v ∈ S, (a X).eval v ≠ 0 ∧ ∀ u ∈ S, D * v - 1 + u * -(D - (D^2-1) * v) ≠ 0) (t : ℂ[X])
    (TQ : homP S (C D * X - 1) (-(C D - (C D^2-1) * X)) * a X +
      homP S (C D * X + 1) (-(C D + (C D^2-1) * X)) * d X = t * homP S X (-1)) :
    ∃ ψ : V → ℂ[X], ψ ≠ 0 ∧ atv 0 ψ = ψ ∧ (T X 0 0 + T X 1 1) *ᵥ ψ = t • ψ := by
  set c : ℂ[X] := 1 - (C D^2-1) * X^2 with hc
  have c0 : c ≠ 0 := fun e => by simpa [c] using congrArg (eval 0) e
  have gB : ∀ x y, wt x ≠ wt y + 1 → T X 0 1 x y = 0 := fun x y e => h.grade _ _ _ _ _ (by simpa using e)
  have gA : ∀ i x y, wt x ≠ wt y + 0 → T X i i x y = 0 := fun i x y e => h.grade _ _ _ _ _ (by simpa using e)
  have inj : ∀ W, Low wt N W → T X 0 1 *ᵥ W = 0 → W = 0 := by
    have : ∀ (k : ℕ) W, Low wt N W → T X 0 1 *ᵥ W = 0 → ∀ x, (X - C w) ^ k ∣ W x := by
      intro k; induction k with
      --> ⊢ ∀ (W : V → ℂ[X]), Low wt N W → T X 0 1 *ᵥ W = 0 → ∀ (x : V), (X - C w) ^ 0 ∣ W x
      | zero => simp
      | succ k ih =>
        --> k : ℕ;  ih : ∀ (W : V → ℂ[X]), Low wt N W → T X 0 1 *ᵥ W = 0 → ∀ (x : V), (X - C w) ^ k ∣ W x
        --> ⊢ ∀ (W : V → ℂ[X]), Low wt N W → T X 0 1 *ᵥ W = 0 → ∀ (x : V), (X - C w) ^ (k + 1) ∣ W x
        intro W l e x
        --> W : V → ℂ[X];  l : Low wt N W;  e : T X 0 1 *ᵥ W = 0;  x : V
        obtain ⟨W', rfl⟩ := atv_dvd w W (h.lef 1 _ (fun x hx => by simp [atv, l x (by omega)])
          (by rw [pow_one, ← hT, ← atv_mul, e]; ext1; /-> ⊢ atv w 0 x✝ = 0 x✝ -/ simp [atv]))
        --> W' : V → ℂ[X];  l : Low wt N ((X - C w) • W');  e : T X 0 1 *ᵥ (X - C w) • W' = 0
        --> ⊢ (X - C w) ^ (k + 1) ∣ ((X - C w) • W') x
        rw [pow_succ']
        --> ⊢ (X - C w) * (X - C w) ^ k ∣ ((X - C w) • W') x
        refine mul_dvd_mul_left _ (ih W' (fun x hx => ?_) ?_ x)
        --> hx : N ≤ wt x  ⊢ W' x = 0
        · simpa [X_sub_C_ne_zero] using l x hx
        --> ⊢ T X 0 1 *ᵥ W' = 0
        · simpa [mulVec_smul, X_sub_C_ne_zero] using e
    intro W l e; ext1 x
    --> W : V → ℂ[X];  l : Low wt N W;  e : T X 0 1 *ᵥ W = 0;  x : V  ⊢ W x = 0 x
    exact eq_zero_of_dvd_of_natDegree_lt (this ((W x).natDegree + 1) W l e x) (by simp)
  have main : ∃ ψ U Y, ψ ≠ 0 ∧ (∀ v, atv v ψ = ψ) ∧ Low wt (S.length + 1) ψ ∧
      ψ = T X 0 1 *ᵥ U + homP S X (-1) • Y ∧ (homP S X (-1)).natDegree = S.length ∧
      homP S X (-1) ≠ 0 ∧ IsCoprime (homP S X (-1)) c ∧
      Half (T X 0 0) (T X 0 1) wt c (homP S (C D * X - 1) (-(C D - (C D^2-1) * X)) * a X) (homP S X (-1)) ψ U Y S.length ∧
      Half (T X 1 1) (T X 0 1) wt (-c) (homP S (C D * X + 1) (-(C D + (C D^2-1) * X)) * d X) (homP S X (-1)) ψ U Y S.length := by
    clear TQ
    induction S with
    | nil =>
      --> hS : [].length ≤ N
      --> hroot : ∀ v ∈ [], eval v (a X) ≠ 0 ∧ ∀ u ∈ [], D * v - 1 + u * -(D - (D ^ 2 - 1) * v) ≠ 0  ⊢ (long)
      obtain ⟨o, o0, o1⟩ := h.vac
      --> o : V;  o0 : wt o = 0
      --> o1 : ∀ (u : ℂ[X]) (x : V), (T u 0 0 x o = if x = o then a u else 0) ∧ (T u 1 1 x o = if x = o then d u else 0) ∧ T u 1 0 x o = 0
      --> ⊢ (long)
      refine ⟨Pi.single o 1, 0, Pi.single o 1, by simp, fun v => ?_, fun x hx => ?_, by simp [homP],
        by simp [homP], by simp [homP], isCoprime_one_left, ⟨0, 0, ?_, by simp [Low]⟩, ⟨0, 0, ?_, by simp [Low]⟩⟩
      --> v : ℂ  ⊢ atv v (Pi.single o 1) = Pi.single o 1
      · ext1 x; /-> x : V  ⊢ atv v (Pi.single o 1) x = Pi.single o 1 x -/ by_cases e : x = o <;> simp [atv, e]
      --> x : V;  hx : [].length + 1 ≤ wt x  ⊢ Pi.single o 1 x = 0
      · exact Pi.single_eq_of_ne (by rintro rfl; omega) _
      --> ⊢ T X 0 0 *ᵥ Pi.single o 1 = (homP [] (C D * X - 1) (-(C D - (C D ^ 2 - 1) * X)) * a X) • Pi.single o 1 + T X 0 1 *ᵥ 0
      · ext1 x; /-> x : V  ⊢ (T X 0 0 *ᵥ Pi.single o 1) x = (… + T X 0 1 *ᵥ 0) x -/ simp [homP, (o1 X x).1, Pi.single_apply]
      --> ⊢ T X 1 1 *ᵥ Pi.single o 1 = (homP [] (C D * X + 1) (-(C D + (C D ^ 2 - 1) * X)) * d X) • Pi.single o 1 + T X 0 1 *ᵥ 0
      · ext1 x; /-> x : V  ⊢ (T X 1 1 *ᵥ Pi.single o 1) x = (… + T X 0 1 *ᵥ 0) x -/ simp [homP, (o1 X x).2.1, Pi.single_apply]
    | cons v S ih =>
      --> v : ℂ;  hS : (v :: S).length ≤ N
      --> hroot : ∀ v_1 ∈ v :: S, eval v_1 (a X) ≠ 0 ∧ ∀ u ∈ v :: S, D * v_1 - 1 + u * -(D - (D ^ 2 - 1) * v_1) ≠ 0
      --> ⊢ (long)
      obtain ⟨ψ, U, Y, ψ0, cψ, lψ, hψ, dQ, Q0, cop, hA, hD⟩ := ih (by simp at hS; /-> hS : S.length < N  ⊢ S.length ≤ N -/ omega)
        (fun u hu => ⟨(hroot u (by simp [hu])).1, fun u' hu' => (hroot u (by simp [hu])).2 u' (by simp [hu'])⟩)
      --> ψ U Y : V → ℂ[X];  ψ0 : ψ ≠ 0;  cψ : ∀ (v : ℂ), atv v ψ = ψ;  lψ : Low wt (S.length + 1) ψ
      --> hψ : ψ = T X 0 1 *ᵥ U + homP S X (-1) • Y;  dQ : (homP S X (-1)).natDegree = S.length
      --> Q0 : homP S X (-1) ≠ 0;  cop : IsCoprime (homP S X (-1)) c
      --> hA : Half (T X 0 0) (T X 0 1) wt c (homP S (C D * X - 1) (-(C D - (C D ^ 2 - 1) * X)) * a X) (homP S X (-1)) ψ U Y S.length
      --> hD : Half (T X 1 1) (T X 0 1) wt (-c) (homP S (C D * X + 1) (-(C D + (C D ^ 2 - 1) * X)) * d X) (homP S X (-1)) ψ U Y S.length
      --> ⊢ (long)
      have comm : (T X 0 1).map (at' v) * T X 0 1 = T X 0 1 * (T X 0 1).map (at' v) := by
        rw [hT]; ext1 x y
        --> x y : V  ⊢ (T (C v) 0 1 * T X 0 1) x y = (T X 0 1 * T (C v) 0 1) x y
        have := h.rtt X (C v) 0 0 1 1 x y
        --> this : ∑ m, ∑ n, lax (C D) 1 1 1 (C v) X 0 m 0 n * (T X m 1 * T (C v) n 1) x y = ∑ m, ∑ n, lax (C D) 1 1 1 (C v) X m 1 n 1 * (T (C v) 0 n * T X 0 m) x y
        simp [lax] at this
        --> this : (T X 0 1 * T (C v) 0 1) x y = (T (C v) 0 1 * T X 0 1) x y ∨ wa (C D) 1 (C v) X = 0
        exact (this.resolve_right fun e => (hroot v (by simp)).2 v (by simp) (by
          --> e : wa (C D) 1 (C v) X = 0  ⊢ D * v - 1 + v * -(D - (D ^ 2 - 1) * v) = 0
          have := congrArg (eval v) e; simp [wa] at this; linear_combination -this)).symm
      obtain ⟨Y', hY⟩ := atv_dvd v ((T X 0 1).map (at' v) *ᵥ Y - T X 0 1 *ᵥ atv v Y) (by
        --> ⊢ atv v ((T X 0 1).map ⇑(at' v) *ᵥ Y - T X 0 1 *ᵥ atv v Y) = 0
        simp only [atv_sub, atv_mul, atv_atv, atv_map, sub_self])
      --> Y' : V → ℂ[X];  hY : (T X 0 1).map ⇑(at' v) *ᵥ Y - T X 0 1 *ᵥ atv v Y = (X - C v) • Y'  ⊢ (long)
      have hA' := hA.step (gA 0) gB v (C D * X - 1 + C v * (-(C D - (C D^2-1) * X))) (by compute_degree)
        (by simp [c, at'_apply]; ring) dQ.le (by
          --> ⊢ (X - C v) • (T X 0 0 * (T X 0 1).map ⇑(at' v)) = (C D * X - 1 + C v * -(C D - (C D ^ 2 - 1) * X)) • ((T X 0 1).map ⇑(at' v) * T X 0 0) + c • (T X 0 1 * (T X 0 0).map ⇑(at' v))
          simp only [hT]; ext1 x y
          --> x y : V
          --> ⊢ ((X - C v) • (T X 0 0 * T (C v) 0 1)) x y = (… • (T (C v) 0 1 * T X 0 0) + c • (T X 0 1 * T (C v) 0 0)) x y
          have := h.rtt (C v) X 0 0 1 0 x y
          --> this : ∑ m, ∑ n, lax (C D) 1 1 1 X (C v) 0 m 0 n * (T (C v) m 1 * T X n 0) x y = ∑ m, ∑ n, lax (C D) 1 1 1 X (C v) m 1 n 0 * (T X 0 n * T (C v) 0 m) x y
          simp [lax, wa, wb] at this
          --> this : (C D * (C v - X) + 1 - (C D ^ 2 - 1) * X * C v) * (T (C v) 0 1 * T X 0 0) x y = (1 - (C D ^ 2 - 1) * X ^ 2) * (T X 0 1 * T (C v) 0 0) x y + (C v - X) * (T X 0 0 * T (C v) 0 1) x y
          simp only [Matrix.smul_apply, Matrix.add_apply, smul_eq_mul, hc]; /-> ⊢ (X - C v) * (T X 0 0 * T (C v) 0 1) x y = … * (T (C v) 0 1 * T X 0 0) x y + (1 - (C D ^ 2 - 1) * X ^ 2) * (T X 0 1 * T (C v) 0 0) x y -/ linear_combination this)
        comm (cψ v) lψ Y' hY
      --> hA' : Half (T X 0 0) (T X 0 1) wt c ((C D * X - 1 + C v * -(C D - (C D ^ 2 - 1) * X)) * (homP S (C D * X - 1) (-(C D - (C D ^ 2 - 1) * X)) * a X)) ((X - C v) * homP S X (-1)) ((T X 0 1).map ⇑(at' v) *ᵥ ψ) ((T X 0 1).map ⇑(at' v) *ᵥ U + homP S X (-1) • atv v Y) Y' (S.length + 1)
      --> ⊢ (long)
      have hD' := hD.step (gA 1) gB v (C D * X + 1 + C v * (-(C D + (C D^2-1) * X))) (by compute_degree)
        (by simp [c, at'_apply]; ring) dQ.le (by
          --> ⊢ (X - C v) • (T X 1 1 * (T X 0 1).map ⇑(at' v)) = (C D * X + 1 + C v * -(C D + (C D ^ 2 - 1) * X)) • ((T X 0 1).map ⇑(at' v) * T X 1 1) + -c • (T X 0 1 * (T X 1 1).map ⇑(at' v))
          simp only [hT]; ext1 x y
          --> x y : V
          --> ⊢ ((X - C v) • (T X 1 1 * T (C v) 0 1)) x y = (… • (T (C v) 0 1 * T X 1 1) + -c • (T X 0 1 * T (C v) 1 1)) x y
          have := h.rtt X (C v) 1 0 1 1 x y
          --> this : ∑ m, ∑ n, lax (C D) 1 1 1 (C v) X 1 m 0 n * (T X m 1 * T (C v) n 1) x y = ∑ m, ∑ n, lax (C D) 1 1 1 (C v) X m 1 n 1 * (T (C v) 0 n * T X 1 m) x y
          simp [lax, wa, wb] at this
          --> this : (1 - (C D ^ 2 - 1) * X ^ 2) * (T X 0 1 * T (C v) 1 1) x y + (X - C v) * (T X 1 1 * T (C v) 0 1) x y = (C D * (X - C v) + 1 - (C D ^ 2 - 1) * C v * X) * (T (C v) 0 1 * T X 1 1) x y
          simp only [Matrix.smul_apply, Matrix.add_apply, smul_eq_mul, hc]; /-> ⊢ (X - C v) * (T X 1 1 * T (C v) 0 1) x y = … * (T (C v) 0 1 * T X 1 1) x y + -(1 - (C D ^ 2 - 1) * X ^ 2) * (T X 0 1 * T (C v) 1 1) x y -/ linear_combination this)
        comm (cψ v) lψ Y' hY
      --> hD' : Half (T X 1 1) (T X 0 1) wt (-c) ((C D * X + 1 + C v * -(C D + (C D ^ 2 - 1) * X)) * (homP S (C D * X + 1) (-(C D + (C D ^ 2 - 1) * X)) * d X)) ((X - C v) * homP S X (-1)) ((T X 0 1).map ⇑(at' v) *ᵥ ψ) ((T X 0 1).map ⇑(at' v) *ᵥ U + homP S X (-1) • atv v Y) Y' (S.length + 1)
      --> ⊢ (long)
      have eQ : homP (v :: S) X (-1) = (X - C v) * homP S X (-1) := by rw [homP_cons]; /-> ⊢ (X + C v * -1) * homP S X (-1) = (X - C v) * homP S X (-1) -/ ring
      have hψ' : (T X 0 1).map (at' v) *ᵥ ψ = T X 0 1 *ᵥ ((T X 0 1).map (at' v) *ᵥ U + homP S X (-1) • atv v Y) +
          ((X - C v) * homP S X (-1)) • Y' := by
        have r3 := congrArg (· *ᵥ U) comm
        --> r3 : ((T X 0 1).map ⇑(at' v) * T X 0 1) *ᵥ U = (T X 0 1 * (T X 0 1).map ⇑(at' v)) *ᵥ U
        rw [hψ]
        --> ⊢ (T X 0 1).map ⇑(at' v) *ᵥ (T X 0 1 *ᵥ U + homP S X (-1) • Y) = …
        simp only [← mulVec_mulVec, mulVec_add, mulVec_smul] at r3 ⊢
        --> r3 : (T X 0 1).map ⇑(at' v) *ᵥ T X 0 1 *ᵥ U = T X 0 1 *ᵥ (T X 0 1).map ⇑(at' v) *ᵥ U
        --> ⊢ (T X 0 1).map ⇑(at' v) *ᵥ T X 0 1 *ᵥ U + homP S X (-1) • (T X 0 1).map ⇑(at' v) *ᵥ Y = T X 0 1 *ᵥ (T X 0 1).map ⇑(at' v) *ᵥ U + homP S X (-1) • T X 0 1 *ᵥ atv v Y + ((X - C v) * homP S X (-1)) • Y'
        linear_combination (norm := module) r3 + homP S X (-1) • hY
      rw [eQ]
      simp only [homP_cons, mul_assoc _ _ (a X), mul_assoc _ _ (d X)]
      refine ⟨_, _, _, fun z => ψ0 ?_, fun u => by rw [atv_mul, atv_map, cψ],
        lψ.mul (fun x y e => by simp [gB x y e]), hψ', ?_, mul_ne_zero (X_sub_C_ne_zero v) Q0,
        IsCoprime.mul_left ?_ cop, hA', hD'⟩
      --> z : (T X 0 1).map ⇑(at' v) *ᵥ ψ = 0  ⊢ ψ = 0
      · obtain ⟨Z, W, h1, h2, -, h4⟩ := hA'
        --> Z W : V → ℂ[X]
        --> h1 : T X 0 0 *ᵥ (T X 0 1).map ⇑(at' v) *ᵥ ψ = ((C D * X - 1 + C v * -(C D - (C D ^ 2 - 1) * X)) * (homP S (C D * X - 1) (-(C D - (C D ^ 2 - 1) * X)) * a X)) • Y' + T X 0 1 *ᵥ Z
        --> h2 : ((X - C v) * homP S X (-1)) • Z - ((C D * X - 1 + C v * -(C D - (C D ^ 2 - 1) * X)) * (homP S (C D * X - 1) (-(C D - (C D ^ 2 - 1) * X)) * a X)) • ((T X 0 1).map ⇑(at' v) *ᵥ U + homP S X (-1) • atv v Y) = c • W
        --> h4 : Low wt (S.length + 1) W
        have W0 : W = 0 := by
          refine inj W (fun x hx => h4 x (le_trans hS hx)) (smul_right_injective _ c0 ?_)
          --> ⊢ (fun x => c • x) (T X 0 1 *ᵥ W) = (fun x => c • x) 0
          have r := congrArg (T X 0 1 *ᵥ ·) h2
          --> r : T X 0 1 *ᵥ (((X - C v) * homP S X (-1)) • Z - ((C D * X - 1 + C v * -(C D - (C D ^ 2 - 1) * X)) * (homP S (C D * X - 1) (-(C D - (C D ^ 2 - 1) * X)) * a X)) • ((T X 0 1).map ⇑(at' v) *ᵥ U + homP S X (-1) • atv v Y)) = T X 0 1 *ᵥ c • W
          rw [z] at h1 hψ'
          --> hψ' : 0 = T X 0 1 *ᵥ ((T X 0 1).map ⇑(at' v) *ᵥ U + homP S X (-1) • atv v Y) + ((X - C v) * homP S X (-1)) • Y'
          --> h1 : T X 0 0 *ᵥ 0 = …
          simp only [mulVec_sub, mulVec_smul, mulVec_zero] at r h1 ⊢
          --> r : ((X - C v) * homP S X (-1)) • T X 0 1 *ᵥ Z - … • T X 0 1 *ᵥ … = c • T X 0 1 *ᵥ W
          --> h1 : 0 = ((C D * X - 1 + C v * -(C D - (C D ^ 2 - 1) * X)) * (homP S (C D * X - 1) (-(C D - (C D ^ 2 - 1) * X)) * a X)) • Y' + T X 0 1 *ᵥ Z
          --> ⊢ c • T X 0 1 *ᵥ W = c • 0
          generalize (X - C v) * homP S X (-1) = Q' at r hψ'
          --> Q' : ℂ[X];  r : Q' • T X 0 1 *ᵥ Z - … = c • T X 0 1 *ᵥ W
          --> hψ' : 0 = T X 0 1 *ᵥ ((T X 0 1).map ⇑(at' v) *ᵥ U + homP S X (-1) • atv v Y) + Q' • Y'
          generalize (C D * X - 1 + C v * (-(C D - (C D^2-1) * X))) * (homP S (C D * X - 1) (-(C D - (C D^2-1) * X)) * a X) = QA at r h1
          --> QA : ℂ[X]
          --> r : Q' • T X 0 1 *ᵥ Z - QA • T X 0 1 *ᵥ ((T X 0 1).map ⇑(at' v) *ᵥ U + homP S X (-1) • atv v Y) = c • T X 0 1 *ᵥ W
          --> h1 : 0 = QA • Y' + T X 0 1 *ᵥ Z
          linear_combination (norm := module) -r - Q' • h1 + QA • hψ'
        have r1 := congrArg (atv v) hψ
        --> r1 : atv v ψ = atv v (T X 0 1 *ᵥ U + homP S X (-1) • Y)
        have r2 := congrArg (atv v) h2
        --> r2 : atv v (((X - C v) * homP S X (-1)) • Z - ((C D * X - 1 + C v * -(C D - (C D ^ 2 - 1) * X)) * (homP S (C D * X - 1) (-(C D - (C D ^ 2 - 1) * X)) * a X)) • ((T X 0 1).map ⇑(at' v) *ᵥ U + homP S X (-1) • atv v Y)) = atv v (c • W)
        simp only [atv_sub, atv_add, atv_smul, atv_mul, atv_atv, atv_map, cψ] at r1 r2
        --> r1 : ψ = (T X 0 1).map ⇑(at' v) *ᵥ atv v U + (at' v) (homP S X (-1)) • atv v Y
        --> r2 : (at' v) ((X - C v) * homP S X (-1)) • atv v Z - (at' v) … • ((T X 0 1).map ⇑(at' v) *ᵥ atv v U + (at' v) (homP S X (-1)) • atv v Y) = (at' v) c • atv v W
        rw [← r1, W0, show atv v (0 : V → ℂ[X]) = 0 by ext1; /-> x✝ : V  ⊢ atv v 0 x✝ = 0 x✝ -/ simp [atv],
          show at' v ((X - C v) * homP S X (-1)) = 0 by simp [at'_apply],
          zero_smul, smul_zero, zero_sub, neg_eq_zero] at r2
        --> r2 : (at' v) ((C D * X - 1 + C v * -(C D - (C D ^ 2 - 1) * X)) * (homP S (C D * X - 1) (-(C D - (C D ^ 2 - 1) * X)) * a X)) • ψ = 0
        refine (smul_eq_zero.1 r2).resolve_left ?_
        --> ⊢ ¬(at' v) ((C D * X - 1 + C v * -(C D - (C D ^ 2 - 1) * X)) * (homP S (C D * X - 1) (-(C D - (C D ^ 2 - 1) * X)) * a X)) = 0
        rw [← mul_assoc, ← homP_cons, at'_apply, C_eq_zero, eval_mul, homP_eval]
        --> ⊢ ¬hom (v :: S) (eval v (C D * X - 1)) (eval v (-(C D - (C D ^ 2 - 1) * X))) * eval v (a X) = 0
        refine mul_ne_zero (List.prod_ne_zero fun m => ?_) (hroot v (by simp)).1
        --> m : 0 ∈ List.map (fun v_1 => eval v (C D * X - 1) + v_1 * eval v (-(C D - (C D ^ 2 - 1) * X))) (v :: S)
        --> ⊢ False
        obtain ⟨u, hu, e⟩ := List.mem_map.1 m
        --> u : ℂ;  hu : u ∈ v :: S;  e : eval v (C D * X - 1) + u * eval v (-(C D - (C D ^ 2 - 1) * X)) = 0
        exact (hroot v (by simp)).2 u hu (by simpa using e)
      --> ⊢ ((X - C v) * homP S X (-1)).natDegree = (v :: S).length
      · rw [natDegree_mul (X_sub_C_ne_zero v) Q0, dQ]; /-> ⊢ (X - C v).natDegree + S.length = (v :: S).length -/ simp [add_comm]
      --> ⊢ IsCoprime (X - C v) c
      · rw [(irreducible_X_sub_C v).coprime_iff_not_dvd, dvd_iff_isRoot]
        --> ⊢ ¬c.IsRoot v
        exact fun e => (hroot v (by simp)).2 v (by simp) (by simp [c] at e; /-> e : 1 - (D ^ 2 - 1) * v ^ 2 = 0  ⊢ D * v - 1 + v * -(D - (D ^ 2 - 1) * v) = 0 -/ linear_combination -e)
  obtain ⟨ψ, U, Y, ψ0, cψ, -, hψ, dQ, Q0, cop, ⟨ZA, WA, a1, a2, a3, -⟩, ⟨ZD, WD, d1, d2, d3, -⟩⟩ := main
  --> ψ U Y : V → ℂ[X];  ψ0 : ψ ≠ 0;  cψ : ∀ (v : ℂ), atv v ψ = ψ
  --> hψ : ψ = T X 0 1 *ᵥ U + homP S X (-1) • Y;  dQ : (homP S X (-1)).natDegree = S.length
  --> Q0 : homP S X (-1) ≠ 0;  cop : IsCoprime (homP S X (-1)) c;  ZA WA : V → ℂ[X]
  --> a1 : T X 0 0 *ᵥ ψ = (homP S (C D * X - 1) (-(C D - (C D ^ 2 - 1) * X)) * a X) • Y + T X 0 1 *ᵥ ZA
  --> a2 : homP S X (-1) • ZA - (homP S (C D * X - 1) (-(C D - (C D ^ 2 - 1) * X)) * a X) • U = c • WA
  --> a3 : ∀ (x : V), (X * WA x).natDegree ≤ S.length;  ZD WD : V → ℂ[X]
  --> d1 : T X 1 1 *ᵥ ψ = (homP S (C D * X + 1) (-(C D + (C D ^ 2 - 1) * X)) * d X) • Y + T X 0 1 *ᵥ ZD
  --> d2 : homP S X (-1) • ZD - (homP S (C D * X + 1) (-(C D + (C D ^ 2 - 1) * X)) * d X) • U = -c • WD
  --> d3 : ∀ (x : V), (X * WD x).natDegree ≤ S.length
  refine ⟨ψ, ψ0, cψ 0, ?_⟩
  --> ⊢ (T X 0 0 + T X 1 1) *ᵥ ψ = t • ψ
  have e : homP S X (-1) • (ZA + ZD - t • U) = c • (WA - WD) := by
    linear_combination (norm := module) a2 + d2 + TQ • U
  have W0 : WA - WD = 0 := by
    ext1 x
    --> x : V  ⊢ (WA - WD) x = 0 x
    have dv : homP S X (-1) ∣ WA x - WD x := cop.dvd_of_dvd_mul_left ⟨_, (congrFun e x).symm⟩
    have := eq_zero_of_dvd_of_natDegree_lt (mul_dvd_mul_left X dv) (by
      --> ⊢ (X * (WA x - WD x)).natDegree < (X * homP S X (-1)).natDegree
      rw [natDegree_X_mul Q0, dQ, mul_sub, Nat.lt_succ_iff]
      --> ⊢ (X * WA x - X * WD x).natDegree ≤ S.length
      exact (natDegree_sub_le _ _).trans (max_le (a3 x) (d3 x)))
    --> this : X * (WA x - WD x) = 0
    simpa using this
  rw [W0, smul_zero] at e
  --> e : homP S X (-1) • (ZA + ZD - t • U) = 0
  have r := congrArg (T X 0 1 *ᵥ ·) ((smul_eq_zero.1 e).resolve_left Q0)
  --> r : T X 0 1 *ᵥ (ZA + ZD - t • U) = T X 0 1 *ᵥ 0
  simp only [mulVec_sub, mulVec_add, mulVec_smul, mulVec_zero] at r
  --> r : T X 0 1 *ᵥ ZA + T X 0 1 *ᵥ ZD - t • T X 0 1 *ᵥ U = 0
  rw [add_mulVec]
  --> ⊢ T X 0 0 *ᵥ ψ + T X 1 1 *ᵥ ψ = t • ψ
  linear_combination (norm := module) a1 + d1 + r + TQ • Y - t • hψ

lemma hom_mul (S : List ℂ) (c x y : ℂ) : hom S (c * x) (c * y) = c ^ S.length * hom S x y := by
  induction S with
  --> ⊢ hom [] (c * x) (c * y) = c ^ [].length * hom [] x y
  | nil => simp [hom]
  --> v : ℂ;  ih : hom S (c * x) (c * y) = c ^ S.length * hom S x y
  --> ⊢ hom (v :: S) (c * x) (c * y) = c ^ (v :: S).length * hom (v :: S) x y
  | cons v S ih => simp only [hom, List.map_cons, List.prod_cons, List.length_cons] at ih ⊢; rw [ih]; /-> ih : (List.map (fun v => c * x + v * (c * y)) S).prod = c ^ S.length * (List.map (fun v => x + v * y) S).prod  ⊢ (c * x + v * (c * y)) * (c ^ S.length * (List.map (fun v => x + v * y) S).prod) = c ^ (S.length + 1) * ((x + v * y) * (List.map (fun v => x + v * y) S).prod) -/ ring

lemma factor_poly (N : ℕ) (p : ℂ[X]) (hp : p.natDegree ≤ N) (h0 : p.eval 0 ≠ 0) :
    ∃ S : List ℂ, S.length = N ∧ ∀ y, p.eval y = p.eval 0 * hom S 1 y := by
  induction N generalizing p with
  --> hp : p.natDegree ≤ 0  ⊢ ∃ S, S.length = 0 ∧ ∀ (y : ℂ), eval y p = eval 0 p * hom S 1 y
  | zero => exact ⟨[], rfl, fun y => by rw [eq_C_of_natDegree_le_zero hp]; /-> y : ℂ  ⊢ eval y (C (p.coeff 0)) = eval 0 (C (p.coeff 0)) * hom [] 1 y -/ simp [hom]⟩
  | succ N ih =>
    --> ih : ∀ (p : ℂ[X]), p.natDegree ≤ N → eval 0 p ≠ 0 → ∃ S, S.length = N ∧ ∀ (y : ℂ), eval y p = eval 0 p * hom S 1 y
    --> hp : p.natDegree ≤ N + 1  ⊢ ∃ S, S.length = N + 1 ∧ ∀ (y : ℂ), eval y p = eval 0 p * hom S 1 y
    by_cases h : p.natDegree ≤ N
    --> h : p.natDegree ≤ N
    · obtain ⟨S, h1, h2⟩ := ih p h h0
      --> S : List ℂ;  h1 : S.length = N;  h2 : ∀ (y : ℂ), eval y p = eval 0 p * hom S 1 y
      exact ⟨0 :: S, by simp [h1], fun y => by simpa [hom] using h2 y⟩
    --> h : ¬p.natDegree ≤ N
    obtain ⟨r, hr⟩ := Complex.exists_root (f := p) (natDegree_pos_iff_degree_pos.1 (by omega))
    --> r : ℂ;  hr : p.IsRoot r
    obtain ⟨g, rfl⟩ := dvd_iff_isRoot.2 hr
    --> g : ℂ[X];  hp : ((X - C r) * g).natDegree ≤ N + 1;  h0 : eval 0 ((X - C r) * g) ≠ 0
    --> h : ¬((X - C r) * g).natDegree ≤ N;  hr : ((X - C r) * g).IsRoot r
    --> ⊢ ∃ S, S.length = N + 1 ∧ ∀ (y : ℂ), eval y ((X - C r) * g) = eval 0 ((X - C r) * g) * hom S 1 y
    obtain ⟨r0, g0⟩ : r ≠ 0 ∧ g.eval 0 ≠ 0 := by simpa using h0
    rw [natDegree_mul (X_sub_C_ne_zero r) (by rintro rfl; simp at g0), natDegree_X_sub_C] at hp
    --> hp : 1 + g.natDegree ≤ N + 1
    obtain ⟨S, h1, h2⟩ := ih g (by omega) g0
    --> S : List ℂ;  h1 : S.length = N;  h2 : ∀ (y : ℂ), eval y g = eval 0 g * hom S 1 y
    refine ⟨(-r⁻¹) :: S, by simp [h1], fun y => ?_⟩
    --> y : ℂ  ⊢ eval y ((X - C r) * g) = eval 0 ((X - C r) * g) * hom (-r⁻¹ :: S) 1 y
    simp [h2 y, hom]; field_simp; /-> ⊢ (y - r) * (List.map (fun v => 1 + y * v) S).prod = -((List.map (fun v => 1 + y * v) S).prod * (r + -y)) -/ ring

/-- The anisotropy isn't the cosine of a rational multiple of π. -/
def Generic (D : ℂ) : Prop := ∀ q : ℂ, q^2 - 2 * D * q + 1 = 0 → ∀ r : ℕ, q ^ (r+1) ≠ 1

lemma wronskian_eig_hom (D θ k0 k1 μ E z0 : ℂ) (n : ℕ) (hD : Generic D) (θ0 : θ ≠ 0) (hc : 1 - (D^2-1) * θ^2 ≠ 0)
    (hθ : 1 - D * θ ≠ 0) (hz : D - (D^2-1) * θ = (1 - D * θ) * z0)
    (h0 : k0 ≠ 0) (h1 : k1 ≠ 0) (hμ : k1 ^ (n+1) = μ * k0 ^ (n+1)) (E0 : E ≠ 0)
    (S : List ℂ) (hS : S.length = n+1) (p1 : hom S 1 z0 ≠ 0) (p2 : hom S 1 (-z0) ≠ 0)
    (hW : ∀ y z, (y - D) * (z - D) = 1 → hom S 1 y * hom S 1 z - μ * (hom S 1 (-y) * hom S 1 (-z)) =
      E * ((1 - θ * y) * (1 - θ * z)) ^ (n+1)) :
    HasEig (qtm n (rawT D θ k0 k1 0)) (k0 ^ (n+1) * (hom S 1 D ^ 2 - μ^2 * hom S 1 (-D) ^ 2) / E) := by
  have μ0 : μ ≠ 0 := by rintro rfl; /-> hμ : k1 ^ (n + 1) = 0 * k0 ^ (n + 1);  hW : ∀ (y z : ℂ), (y - D) * (z - D) = 1 → hom S 1 y * hom S 1 z - 0 * (hom S 1 (-y) * hom S 1 (-z)) = …  ⊢ False -/ simp [h1] at hμ
  have sc : ∀ x y z, y = x * z → hom S x y = x ^ (n+1) * hom S 1 z := by
    rintro x _ z rfl; /-> x z : ℂ  ⊢ hom S x (x * z) = x ^ (n + 1) * hom S 1 z -/ rw [← hS, ← hom_mul, mul_one]
  have W1 : ∀ w, hom S w 1 * hom S (D * w - 1) (-(D - (D^2-1) * w)) -
      μ * (hom S w (-1) * hom S (D * w - 1) (D - (D^2-1) * w)) = E * dfun D θ w ^ (n+1) := by
    have : homP S X 1 * homP S (C D * X - 1) (-(C D - (C D^2-1) * X)) -
        C μ * (homP S X (-1) * homP S (C D * X - 1) (C D - (C D^2-1) * X)) = C E * dfun (C D) (C θ) X ^ (n+1) := by
      refine mul_left_cancel₀ (a := X * (C D * X - 1)) (mul_ne_zero X_ne_zero fun e => by simpa using congrArg (eval 0) e)
        (Polynomial.funext fun w => ?_)
      --> w : ℂ
      --> ⊢ eval w (X * (C D * X - 1) * (… - …)) = eval w (X * (C D * X - 1) * (C E * dfun (C D) (C θ) X ^ (n + 1)))
      by_cases w0 : w = 0; /-> w0 : w = 0 -/ · simp [w0]
      --> w0 : ¬w = 0
      by_cases w1 : D * w - 1 = 0; /-> w1 : D * w - 1 = 0 -/ · simp [w1]
      --> w1 : ¬D * w - 1 = 0
      obtain ⟨y, hy⟩ : ∃ y, 1 = w * y := ⟨w⁻¹, by field_simp⟩
      obtain ⟨z, hz⟩ : ∃ z, -(D - (D^2-1) * w) = (D * w - 1) * z := ⟨_, (mul_div_cancel₀ _ w1).symm⟩
      have e : eval w (dfun (C D) (C θ) X) = w * (D * w - 1) * ((1 - θ * y) * (1 - θ * z)) := by
        have : w * (D * w - 1) * ((1 - θ * y) * (1 - θ * z)) = (w - θ * (w * y)) * (D * w - 1 - θ * ((D * w - 1) * z)) := by ring
        rw [this, ← hy, ← hz]; simp only [dfun, eval_mul, eval_sub, eval_X, eval_C, eval_one, eval_pow]; /-> ⊢ ((D - (D ^ 2 - 1) * θ) * w - (1 - D * θ)) * (w - θ) = (w - θ * 1) * (D * w - 1 - θ * -(D - (D ^ 2 - 1) * w)) -/ ring
      have := hW y z (by grind)
      --> this : hom S 1 y * hom S 1 z - μ * (hom S 1 (-y) * hom S 1 (-z)) = E * ((1 - θ * y) * (1 - θ * z)) ^ (n + 1)
      simp only [eval_mul, eval_sub, homP_eval, eval_X, eval_C, eval_one, eval_neg, eval_pow, e]
      --> ⊢ w * (D * w - 1) * (hom S w 1 * hom S (D * w - 1) (-(D - (D ^ 2 - 1) * w)) - μ * (hom S w (-1) * hom S (D * w - 1) (D - (D ^ 2 - 1) * w))) = w * (D * w - 1) * (E * (w * (D * w - 1) * ((1 - θ * y) * (1 - θ * z))) ^ (n + 1))
      rw [sc _ _ _ hy, sc _ _ _ hz, sc w (-1) (-y) (by linear_combination -hy),
        sc (D * w - 1) _ (-z) (by linear_combination -hz), mul_pow, mul_pow w]
      --> ⊢ w * (D * w - 1) * (w ^ (n + 1) * hom S 1 y * ((D * w - 1) ^ (n + 1) * hom S 1 z) - μ * (w ^ (n + 1) * hom S 1 (-y) * ((D * w - 1) ^ (n + 1) * hom S 1 (-z)))) = w * (D * w - 1) * (E * (w ^ (n + 1) * (D * w - 1) ^ (n + 1) * ((1 - θ * y) * (1 - θ * z)) ^ (n + 1)))
      linear_combination w * (D * w - 1) * w ^ (n+1) * (D * w - 1) ^ (n+1) * this
    intro w
    --> w : ℂ
    simpa [homP_eval, dfun] using congrArg (eval w) this
  have ng : ∀ x y x' y', x' = -x → y' = -y → hom S x' y' = (-1) ^ (n+1) * hom S x y := by
    rintro x y _ _ rfl rfl; rw [← hS, ← hom_mul]; /-> x y : ℂ  ⊢ hom S (-x) (-y) = hom S (-1 * x) (-1 * y) -/ simp
  have sq1 : ((-1 : ℂ) ^ (n+1)) * (-1) ^ (n+1) = 1 := by rw [← mul_pow]; /-> ⊢ (-1 * -1) ^ (n + 1) = 1 -/ simp
  have W2 : ∀ w, hom S w (-1) * hom S (D * w + 1) (D + (D^2-1) * w) -
      μ * (hom S w 1 * hom S (D * w + 1) (-(D + (D^2-1) * w))) = E * dfun D θ (-w) ^ (n+1) := by
    intro w
    --> w : ℂ
    rw [← W1, ng w (-1) (-w) 1 rfl (by ring), ng w 1 (-w) (-1) rfl rfl,
      ng (D * w + 1) (D + (D^2-1) * w) (D * -w - 1) (-_) (by ring) (by ring),
      ng (D * w + 1) (-(D + (D^2-1) * w)) (D * -w - 1) (D - _) (by ring) (by ring)]
    --> ⊢ … = (-1) ^ (n + 1) * hom S w (-1) * ((-1) ^ (n + 1) * hom S (D * w + 1) (D + (D ^ 2 - 1) * w)) - μ * ((-1) ^ (n + 1) * hom S w 1 * ((-1) ^ (n + 1) * hom S (D * w + 1) (-(D + (D ^ 2 - 1) * w))))
    generalize (-1 : ℂ) ^ (n+1) = s at sq1
    --> s : ℂ;  sq1 : s * s = 1  ⊢ … = s * hom S w (-1) * (s * …) - μ * (s * hom S w 1 * (s * …))
    grind
  have hroot : ∀ v ∈ S, dfun D θ (-v) ≠ 0 ∧ hom S (D * v - 1) (-(D - (D^2-1) * v)) ≠ 0 := by
    intro v hv
    --> v : ℂ;  hv : v ∈ S
    have Q0 : hom S v (-1) = 0 := List.prod_eq_zero (List.mem_map.2 ⟨v, hv, by ring⟩)
    have dz : ∀ w, dfun D θ w = 0 → w * z0 = 1 ∨ w = θ := by
      intro w e; rw [dfun, hz] at e; clear * - e hθ; /-> w : ℂ;  e : ((1 - D * θ) * z0 * w - (1 - D * θ)) * (w - θ) = 0  ⊢ w * z0 = 1 ∨ w = θ -/ grind
    constructor
    --> ⊢ dfun D θ (-v) ≠ 0
    · intro e
      --> e : dfun D θ (-v) = 0  ⊢ False
      rcases dz _ e with e' | e'
      --> e' : -v * z0 = 1
      · rw [sc v (-1) z0 (by linear_combination e')] at Q0
        --> Q0 : v ^ (n + 1) * hom S 1 z0 = 0
        exact mul_ne_zero (pow_ne_zero _ (by rintro rfl; simp at e')) p1 Q0
      --> e' : -v = θ
      · obtain rfl : v = -θ := by linear_combination -e'
        have a := W2 (-θ)
        --> a : hom S (-θ) (-1) * hom S (D * -θ + 1) (D + (D ^ 2 - 1) * -θ) - μ * (hom S (-θ) 1 * hom S (D * -θ + 1) (-(D + (D ^ 2 - 1) * -θ))) = E * dfun D θ (- -θ) ^ (n + 1)
        rw [Q0, e, sc (D * -θ + 1) (-_) (-z0) (by linear_combination -hz)] at a
        --> a : 0 * … - μ * (hom S (-θ) 1 * ((D * -θ + 1) ^ (n + 1) * hom S 1 (-z0))) = E * 0 ^ (n + 1)
        have P0 : hom S (-θ) 1 = 0 := by
          have : -(D * θ) + 1 ≠ 0 := by convert hθ using 1; /-> ⊢ -(D * θ) + 1 = 1 - D * θ -/ ring
          simpa [μ0, p2, this] using a
        have b := W1 (-θ)
        --> b : hom S (-θ) 1 * hom S (D * -θ - 1) (-(D - (D ^ 2 - 1) * -θ)) - μ * (hom S (-θ) (-1) * hom S (D * -θ - 1) (D - (D ^ 2 - 1) * -θ)) = E * dfun D θ (-θ) ^ (n + 1)
        have : dfun D θ (-θ) = 2 * θ * (1 - (D^2-1) * θ^2) := by rw [dfun]; /-> ⊢ ((D - (D ^ 2 - 1) * θ) * -θ - (1 - D * θ)) * (-θ - θ) = 2 * θ * (1 - (D ^ 2 - 1) * θ ^ 2) -/ ring
        simp [P0, Q0, E0, this, θ0, hc] at b
    --> ⊢ hom S (D * v - 1) (-(D - (D ^ 2 - 1) * v)) ≠ 0
    · intro e
      --> e : hom S (D * v - 1) (-(D - (D ^ 2 - 1) * v)) = 0  ⊢ False
      have a := W1 v
      --> a : hom S v 1 * hom S (D * v - 1) (-(D - (D ^ 2 - 1) * v)) - μ * (hom S v (-1) * hom S (D * v - 1) (D - (D ^ 2 - 1) * v)) = E * dfun D θ v ^ (n + 1)
      rw [e, Q0] at a
      --> a : hom S v 1 * 0 - μ * (0 * hom S (D * v - 1) (D - (D ^ 2 - 1) * v)) = E * dfun D θ v ^ (n + 1)
      rcases dz v (by simpa [E0] using a) with e' | rfl
      --> e' : v * z0 = 1
      · rw [sc v (-1) (-z0) (by linear_combination e')] at Q0
        --> Q0 : v ^ (n + 1) * hom S 1 (-z0) = 0
        exact mul_ne_zero (pow_ne_zero _ (by rintro rfl; simp at e')) p2 Q0
      --> θ0 : v ≠ 0;  hc : 1 - (D ^ 2 - 1) * v ^ 2 ≠ 0;  hθ : 1 - D * v ≠ 0
      --> hz : D - (D ^ 2 - 1) * v = (1 - D * v) * z0
      --> hW : ∀ (y z : ℂ), (y - D) * (z - D) = 1 → … = E * ((1 - v * y) * (1 - v * z)) ^ (n + 1)
      --> W1 : ∀ (w : ℂ), … = E * dfun D v w ^ (n + 1);  W2 : ∀ (w : ℂ), … = E * dfun D v (-w) ^ (n + 1)
      --> dz : ∀ (w : ℂ), dfun D v w = 0 → w * z0 = 1 ∨ w = v
      --> a : hom S v 1 * 0 - μ * (0 * hom S (D * v - 1) (D - (D ^ 2 - 1) * v)) = E * dfun D v v ^ (n + 1)
      · rw [sc _ _ z0 (by linear_combination -hz)] at e
        --> e : (D * v - 1) ^ (n + 1) * hom S 1 z0 = 0
        exact mul_ne_zero (pow_ne_zero _ fun e => hθ (by linear_combination -e)) p1 e
  obtain ⟨s, hs⟩ := IsAlgClosed.exists_pow_nat_eq (D^2-1) two_pos
  --> s : ℂ;  hs : s ^ 2 = D ^ 2 - 1
  have hq : (D + s)^2 - 2 * D * (D + s) + 1 = 0 := by linear_combination hs
  have s0 : s ≠ 0 := by rintro rfl; /-> hs : 0 ^ 2 = D ^ 2 - 1;  hq : (D + 0) ^ 2 - 2 * D * (D + 0) + 1 = 0  ⊢ False -/ exact hD _ hq 1 (by linear_combination -hs)
  obtain ⟨wt, good⟩ := mon_good (R := ℂ[X]) (D := C D) (w := C s⁻¹) (q := C (D + s))
    (by simpa using congrArg C (show 1 - (D^2-1) * (s⁻¹ * s⁻¹) = 0 by rw [← hs]; field_simp; ring) |> fun h => (by simpa [sq] using h : 1 - (C D^2-1) * C s⁻¹ ^ 2 = 0))
    (by simpa using congrArg C (show s = (D^2-1) * s⁻¹ by rw [← hs]; /-> ⊢ s = s ^ 2 * s⁻¹ -/ field_simp))
    (C_ne_zero.2 fun e => by simp [e] at hq)
    (fun r e => hD _ hq (2*r+1) (by
      --> r : ℕ;  e : ∑ i ∈ range (r + 1), (C (D + s) ^ 2) ^ i = 0  ⊢ (D + s) ^ (2 * r + 1 + 1) = 1
      have := geom_sum_mul (C (D + s) ^ 2) (r+1)
      --> this : (∑ i ∈ range (r + 1), (C (D + s) ^ 2) ^ i) * (C (D + s) ^ 2 - 1) = (C (D + s) ^ 2) ^ (r + 1) - 1
      rw [e, zero_mul, eq_comm, sub_eq_zero, ← pow_mul] at this
      --> this : C (D + s) ^ (2 * (r + 1)) = 1
      exact C_injective (by rw [C_pow, C_1]; /-> ⊢ C (D + s) ^ (2 * r + 1 + 1) = 1 -/ exact this)))
    (C θ) (C k0) (C k1) (C_ne_zero.2 h0) (C_ne_zero.2 h1) (by simpa using C_ne_zero.2 hc) (n+1)
  --> wt : (Fin (n + 1) → Fin 2 × Fin 2) → ℕ
  --> good : Good (C D) (C s⁻¹) (C (D + s)) (mon (C D) (C θ) (C k0) (C k1) (n + 1)) (2 * (n + 1)) wt (fun u => (-C k0 * dfun (C D) (C θ) (-u)) ^ (n + 1)) fun u => (-C k1 * dfun (C D) (C θ) u) ^ (n + 1)
  obtain ⟨ψ, ψ0, cψ, e⟩ := aba good (fun v i j => by simp [mon_map, at'_apply]) S hS.le
    (fun v hv => ⟨by simpa [h0, dfun] using (hroot v hv).1,
      fun u hu e => (hroot v hv).2 (List.prod_eq_zero (List.mem_map.2 ⟨u, hu, e⟩))⟩)
    (C ((-k0) ^ (n+1) / E) * (homP S (C D * X - 1) (-(C D - (C D^2-1) * X)) * homP S (C D * X + 1) (C D + (C D^2-1) * X) -
      C μ ^ 2 * homP S (C D * X - 1) (C D - (C D^2-1) * X) * homP S (C D * X + 1) (-(C D + (C D^2-1) * X))))
    (Polynomial.funext fun w => by
      --> w : ℂ  ⊢ (long)
      have e : ∀ p, eval w (dfun (C D) (C θ) p) = dfun D θ (eval w p) := by simp [dfun]
      simp only [eval_mul, eval_sub, eval_add, homP_eval, eval_X, eval_C, eval_one, eval_neg, eval_pow, e, mul_pow]
      --> ⊢ hom S (D * w - 1) (-(D - (D ^ 2 - 1) * w)) * ((-k0) ^ (n + 1) * dfun D θ (-w) ^ (n + 1)) + hom S (D * w + 1) (-(D + (D ^ 2 - 1) * w)) * ((-k1) ^ (n + 1) * dfun D θ w ^ (n + 1)) = (-k0) ^ (n + 1) / E * (hom S (D * w - 1) (-(D - (D ^ 2 - 1) * w)) * hom S (D * w + 1) (D + (D ^ 2 - 1) * w) - μ ^ 2 * hom S (D * w - 1) (D - (D ^ 2 - 1) * w) * hom S (D * w + 1) (-(D + (D ^ 2 - 1) * w))) * hom S w (-1)
      rw [neg_pow k1, neg_pow k0, hμ, eq_div_of_mul_eq E0 ((mul_comm _ _).trans (W1 w).symm),
        eq_div_of_mul_eq E0 ((mul_comm _ _).trans (W2 w).symm)]
      ring)
  --> ψ : (Fin (n + 1) → Fin 2 × Fin 2) → ℂ[X];  ψ0 : ψ ≠ 0;  cψ : atv 0 ψ = ψ
  --> e : (mon (C D) (C θ) (C k0) (C k1) (n + 1) X 0 0 + mon (C D) (C θ) (C k0) (C k1) (n + 1) X 1 1) *ᵥ ψ = (C ((-k0) ^ (n + 1) / E) * (homP S (C D * X - 1) (-(C D - (C D ^ 2 - 1) * X)) * homP S (C D * X + 1) (C D + (C D ^ 2 - 1) * X) - C μ ^ 2 * homP S (C D * X - 1) (C D - (C D ^ 2 - 1) * X) * homP S (C D * X + 1) (-(C D + (C D ^ 2 - 1) * X)))) • ψ
  refine ⟨evalRingHom 0 ∘ ψ, fun z => ψ0 ?_, funext fun x => ?_⟩
  --> z : ⇑(evalRingHom 0) ∘ ψ = 0  ⊢ ψ = 0
  · rw [← cψ]; ext1 x; /-> x : Fin (n + 1) → Fin 2 × Fin 2  ⊢ atv 0 ψ x = 0 x -/ simpa [atv, at'_apply] using congrFun z x
  --> x : Fin (n + 1) → Fin 2 × Fin 2
  --> ⊢ (qtm n (rawT D θ k0 k1 0) *ᵥ ⇑(evalRingHom 0) ∘ ψ) x = (… • ⇑(evalRingHom 0) ∘ ψ) x
  · have := congrArg (evalRingHom 0) (congrFun e x)
    --> this : (evalRingHom 0) (((mon (C D) (C θ) (C k0) (C k1) (n + 1) X 0 0 + mon (C D) (C θ) (C k0) (C k1) (n + 1) X 1 1) *ᵥ ψ) x) = (evalRingHom 0) (((C ((-k0) ^ (n + 1) / E) * (homP S (C D * X - 1) (-(C D - (C D ^ 2 - 1) * X)) * homP S (C D * X + 1) (C D + (C D ^ 2 - 1) * X) - C μ ^ 2 * homP S (C D * X - 1) (C D - (C D ^ 2 - 1) * X) * homP S (C D * X + 1) (-(C D + (C D ^ 2 - 1) * X)))) • ψ) x)
    rw [RingHom.map_mulVec, Matrix.map_add _ (map_add _), mon_map, mon_map] at this
    --> this : ((mon ((evalRingHom 0) (C D)) ((evalRingHom 0) (C θ)) ((evalRingHom 0) (C k0)) ((evalRingHom 0) (C k1)) (n + 1) ((evalRingHom 0) X) 0 0 + mon ((evalRingHom 0) (C D)) ((evalRingHom 0) (C θ)) ((evalRingHom 0) (C k0)) ((evalRingHom 0) (C k1)) (n + 1) ((evalRingHom 0) X) 1 1) *ᵥ ⇑(evalRingHom 0) ∘ ψ) x = …
    simp only [coe_evalRingHom, eval_C, eval_X] at this ⊢
    --> this : ((mon D θ k0 k1 (n + 1) 0 0 0 + mon D θ k0 k1 (n + 1) 0 1 1) *ᵥ eval 0 ∘ ψ) x = eval 0 …
    --> ⊢ (qtm n (rawT D θ k0 k1 0) *ᵥ eval 0 ∘ ψ) x = (… • eval 0 ∘ ψ) x
    rw [qtm_mon, this]
    --> ⊢ eval 0 (((C ((-k0) ^ (n + 1) / E) * (homP S (C D * X - 1) (-(C D - (C D ^ 2 - 1) * X)) * homP S (C D * X + 1) (C D + (C D ^ 2 - 1) * X) - C μ ^ 2 * homP S (C D * X - 1) (C D - (C D ^ 2 - 1) * X) * homP S (C D * X + 1) (-(C D + (C D ^ 2 - 1) * X)))) • ψ) x) = …
    simp only [Pi.smul_apply, smul_eq_mul, eval_mul, eval_sub, eval_add, homP_eval, eval_X, eval_C, eval_one,
      eval_neg, eval_pow, mul_zero, zero_add, add_zero, sub_zero, zero_sub, Function.comp]
    --> ⊢ (-k0) ^ (n + 1) / E * (hom S (-1) (-D) * hom S 1 D - μ ^ 2 * hom S (-1) D * hom S 1 (-D)) * eval 0 (ψ x) = … / E * eval 0 (ψ x)
    rw [ng 1 D (-1) (-D) rfl rfl, ng 1 (-D) (-1) D rfl (by ring), neg_pow k0]
    --> ⊢ (-1) ^ (n + 1) * k0 ^ (n + 1) / E * ((-1) ^ (n + 1) * hom S 1 D * hom S 1 D - μ ^ 2 * ((-1) ^ (n + 1) * hom S 1 (-D)) * hom S 1 (-D)) * eval 0 (ψ x) = …
    generalize (-1 : ℂ) ^ (n+1) = s at sq1
    --> hs : s✝ ^ 2 = D ^ 2 - 1;  hq : (D + s✝) ^ 2 - 2 * D * (D + s✝) + 1 = 0;  s0 : s✝ ≠ 0
    --> good : Good (C D) (C s✝⁻¹) (C (D + s✝)) … (2 * (n + 1)) wt … …;  sq1 : s * s = 1
    --> ⊢ s * k0 ^ (n + 1) / E * (s * hom S 1 D * hom S 1 D - μ ^ 2 * (s * hom S 1 (-D)) * hom S 1 (-D)) * eval 0 (ψ x) = …
    linear_combination (k0 ^ (n+1) * (hom S 1 D ^ 2 - μ^2 * hom S 1 (-D) ^ 2) / E) * eval 0 (ψ x) * sq1

theorem wronskian_eig (D θ k0 k1 t : ℝ) (μ E z0 : ℂ) (n : ℕ) (hD : Generic D) (θ0 : θ ≠ 0) (hc : 1 - (D^2-1) * θ^2 ≠ 0)
    (hθ : 1 - D * θ ≠ 0) (hz : D - (D^2-1) * θ = (1 - D * θ) * z0)
    (h0 : k0 ≠ 0) (h1 : k1 ≠ 0) (hμ : k1 ^ (n+1) = μ * k0 ^ (n+1)) (E0 : E ≠ 0)
    (p : ℂ[X]) (hp : p.natDegree ≤ n+1) (p0 : p.eval 0 ≠ 0) (p1 : p.eval z0 * p.eval (-z0) ≠ 0)
    (hW : ∀ y z : ℂ, (y - D) * (z - D) = 1 → p.eval y * p.eval z - μ * (p.eval (-y) * p.eval (-z)) =
      E * ((1 - θ * y) * (1 - θ * z)) ^ (n+1))
    (ht : t * E = k0 ^ (n+1) * (p.eval (D:ℂ) ^ 2 - μ^2 * p.eval (-D:ℂ) ^ 2)) :
    (qtm n (rawT D θ k0 k1 0) - t • 1).det = 0 := by
  obtain ⟨S, hS, e⟩ := factor_poly _ p hp p0
  --> S : List ℂ;  hS : S.length = n + 1;  e : ∀ (y : ℂ), eval y p = eval 0 p * hom S 1 y
  generalize p.eval 0 = c at p0 e
  --> c : ℂ;  p0 : c ≠ 0;  e : ∀ (y : ℂ), eval y p = c * hom S 1 y
  simp only [e] at p1 hW ht
  --> p1 : c * hom S 1 z0 * (c * hom S 1 (-z0)) ≠ 0
  --> hW : ∀ (y z : ℂ), (y - ↑D) * (z - ↑D) = 1 → c * hom S 1 y * (c * hom S 1 z) - μ * (c * hom S 1 (-y) * (c * hom S 1 (-z))) = …
  --> ht : ↑t * E = ↑k0 ^ (n + 1) * ((c * hom S 1 ↑D) ^ 2 - μ ^ 2 * (c * hom S 1 (-↑D)) ^ 2)
  obtain ⟨v, v0, hv⟩ := wronskian_eig_hom D θ k0 k1 μ (E / c^2) z0 n hD (mod_cast θ0) (mod_cast hc) (mod_cast hθ) hz
    (mod_cast h0) (mod_cast h1) hμ (by simp [E0, p0]) S hS (fun z => by simp [z] at p1) (fun z => by simp [z] at p1)
    (fun y z h => by rw [div_mul_eq_mul_div, ← hW y z h]; /-> y z : ℂ;  h : (y - ↑D) * (z - ↑D) = 1  ⊢ hom S 1 y * hom S 1 z - μ * (hom S 1 (-y) * hom S 1 (-z)) = (c * hom S 1 y * (c * hom S 1 z) - μ * (c * hom S 1 (-y) * (c * hom S 1 (-z)))) / c ^ 2 -/ field_simp)
  --> v : (Fin (n + 1) → Fin 2 × Fin 2) → ℂ;  v0 : v ≠ 0
  --> hv : qtm n (rawT (↑D) (↑θ) (↑k0) (↑k1) 0) *ᵥ v = (↑k0 ^ (n + 1) * (hom S 1 ↑D ^ 2 - μ ^ 2 * hom S 1 (-↑D) ^ 2) / (E / c ^ 2)) • v
  have : k0 ^ (n+1) * (hom S 1 D ^ 2 - μ^2 * hom S 1 (-D) ^ 2) / (E / c^2) = t := by
    field_simp; /-> ⊢ ↑k0 ^ (n + 1) * (hom S 1 ↑D ^ 2 - μ ^ 2 * hom S 1 (-↑D) ^ 2) * c ^ 2 = E * ↑t -/ linear_combination -ht
  rw [this] at hv
  --> hv : qtm n (rawT (↑D) (↑θ) (↑k0) (↑k1) 0) *ᵥ v = ↑t • v
  apply Complex.ofRealHom.injective
  --> ⊢ Complex.ofRealHom (qtm n (rawT D θ k0 k1 0) - t • 1).det = Complex.ofRealHom 0
  rw [RingHom.map_det, map_zero]
  --> ⊢ (Complex.ofRealHom.mapMatrix (qtm n (rawT D θ k0 k1 0) - t • 1)).det = 0
  refine exists_mulVec_eq_zero_iff.1 ⟨v, v0, ?_⟩
  --> ⊢ Complex.ofRealHom.mapMatrix (qtm n (rawT D θ k0 k1 0) - t • 1) *ᵥ v = 0
  have : Complex.ofRealHom.mapMatrix (qtm n (rawT D θ k0 k1 0) - t • 1) =
      qtm n (rawT (D:ℂ) θ k0 k1 0) - (t:ℂ) • 1 := by
    rw [map_sub, qtm_mon, qtm_mon, map_add]
    --> ⊢ Complex.ofRealHom.mapMatrix (mon D θ k0 k1 (n + 1) 0 0 0) + Complex.ofRealHom.mapMatrix (mon D θ k0 k1 (n + 1) 0 1 1) - Complex.ofRealHom.mapMatrix (t • 1) = mon (↑D) (↑θ) (↑k0) (↑k1) (n + 1) 0 0 0 + mon (↑D) (↑θ) (↑k0) (↑k1) (n + 1) 0 1 1 - ↑t • 1
    simp only [RingHom.mapMatrix_apply, mon_map]
    --> ⊢ mon (Complex.ofRealHom D) (Complex.ofRealHom θ) (Complex.ofRealHom k0) (Complex.ofRealHom k1) (n + 1) (Complex.ofRealHom 0) 0 0 + mon (Complex.ofRealHom D) (Complex.ofRealHom θ) (Complex.ofRealHom k0) (Complex.ofRealHom k1) (n + 1) (Complex.ofRealHom 0) 1 1 - (t • 1).map ⇑Complex.ofRealHom = …
    congr 1; ext a b; /-> a b : Fin (n + 1) → Fin 2 × Fin 2  ⊢ (t • 1).map (⇑Complex.ofRealHom) a b = (↑t • 1) a b -/ by_cases e : a = b <;> simp [e]
  rw [this, sub_mulVec, hv, smul_mulVec, one_mulVec, sub_self]
end aba

end XXZ
end

/-! ## An approximate solution of the Wronskian equation has an exact one nearby -/
noncomputable section
namespace XXZ
open Finset Filter Topology

/-- The coefficient of `y⁻ʲ` in `zⁿ`, on the curve `(y - D) (z - D) = 1`. -/
def zc (D : ℝ) : ℕ → ℕ → ℝ
  | 0, j => if j = 0 then 1 else 0
  | n+1, 0 => D * zc D n 0
  | n+1, j+1 => D * (zc D (n+1) j + zc D n (j+1)) - (D^2-1) * zc D n j

def pw (s : ℝ) (n : ℕ) : ℝ := if n % 2 = 0 then 1 else s
def Gam (D lam : ℝ) (k i n : ℕ) : ℝ := if k ≤ i then pw (pw lam i) n * zc D n (i - k) else 0
def bil (G : ℕ → ℕ → ℕ → ℝ) (M : ℕ) (p q : ℕ → ℝ) (k : ℕ) : ℝ :=
  ∑ i ∈ range M, ∑ n ∈ range M, G k i n * p i * q n
def nrm (R : ℝ) (M : ℕ) (p : ℕ → ℝ) : ℝ := ∑ k ∈ range M, |p k| * R ^ k
def cut (K : ℕ) (p : ℕ → ℝ) (k : ℕ) : ℝ := if k < K then p k else 0
def tt (D s : ℝ) (M : ℕ) (x : ℕ → ℝ) (j : ℕ) : ℝ := ∑ n ∈ range M, pw s n * zc D n j * x n

lemma pw_le {s : ℝ} (h : |s| ≤ 1) (n : ℕ) : |pw s n| ≤ 1 := by unfold pw; /-> ⊢ |if n % 2 = 0 then 1 else s| ≤ 1 -/ split_ifs <;> simp [h]
lemma pw_mod (s : ℝ) (n : ℕ) : pw s (n % 2) = pw s n := by simp [pw]
lemma zc_zero (D : ℝ) (n : ℕ) : zc D n 0 = D ^ n := by
  induction n with
  --> ⊢ zc D 0 0 = D ^ 0
  | zero => simp [zc]
  --> ih : zc D n 0 = D ^ n  ⊢ zc D (n + 1) 0 = D ^ (n + 1)
  | succ n ih => rw [zc, ih, pow_succ']

lemma sum_cut {α : Type} [AddCommMonoid α] {K M : ℕ} (h : K ≤ M) {f g : ℕ → α} (h1 : ∀ k < K, f k = g k) (h2 : ∀ k, ¬ k < K → f k = 0) :
    ∑ k ∈ range M, f k = ∑ k ∈ range K, g k := by
  rw [← sum_subset (range_subset_range.2 h) fun k _ hk => h2 k (by simpa using hk)]
  --> ⊢ ∑ x ∈ range K, f x = ∑ k ∈ range K, g k
  exact sum_congr rfl fun k hk => h1 k (mem_range.1 hk)

section norms
variable {R r : ℝ} {M K : ℕ} {p q : ℕ → ℝ}
lemma nrm_nonneg (h : 0 < R) : 0 ≤ nrm R M p := by unfold nrm; /-> ⊢ 0 ≤ ∑ k ∈ range M, |p k| * R ^ k -/ positivity
lemma nrm_congr (h : ∀ k < M, p k = q k) : nrm R M p = nrm R M q :=
  sum_congr rfl fun k hk => by rw [h k (mem_range.1 hk)]
lemma nrm_add (h : 0 < R) : nrm R M (p + q) ≤ nrm R M p + nrm R M q := by
  simp only [nrm, ← sum_add_distrib, ← add_mul, Pi.add_apply]; gcongr; /-> x : ℕ;  a✝ : x ∈ range M  ⊢ |p x + q x| ≤ |p x| + |q x| -/ exact abs_add_le _ _
lemma nrm_neg : nrm R M (-p) = nrm R M p := by simp [nrm]
lemma nrm_sub (h : 0 < R) : nrm R M (p - q) ≤ nrm R M p + nrm R M q := by
  rw [sub_eq_add_neg, ← nrm_neg (p := q)]; /-> ⊢ nrm R M (p + -q) ≤ nrm R M p + nrm R M (-q) -/ exact nrm_add h
lemma nrm_smul (c : ℝ) : nrm R M (c • p) = |c| * nrm R M p := by simp [nrm, mul_sum, mul_assoc]
lemma nrm_mono (h : 0 < r) (h' : r ≤ R) : nrm r M p ≤ nrm R M p := by unfold nrm; /-> ⊢ ∑ k ∈ range M, |p k| * r ^ k ≤ ∑ k ∈ range M, |p k| * R ^ k -/ gcongr
lemma nrm_len (h : 0 < R) (h' : K ≤ M) : nrm R K p ≤ nrm R M p :=
  sum_le_sum_of_subset_of_nonneg (range_subset_range.2 h') fun _ _ _ => by positivity
lemma nrm_cut (h : K ≤ M) : nrm R M (cut K p) = nrm R K p :=
  sum_cut h (fun k hk => by simp [cut, hk]) fun k hk => by simp [cut, hk]
lemma nrm_tail (h : 0 < r) (h' : r ≤ R) : nrm r M (p - cut K p) ≤ (r / R) ^ K * nrm R M p := by
  have hR := h.trans_le h'
  --> hR : 0 < R
  simp only [nrm, mul_sum]
  --> ⊢ ∑ k ∈ range M, |(p - cut K p) k| * r ^ k ≤ ∑ i ∈ range M, (r / R) ^ K * (|p i| * R ^ i)
  refine sum_le_sum fun k _ => ?_
  --> k : ℕ;  x✝ : k ∈ range M  ⊢ |(p - cut K p) k| * r ^ k ≤ (r / R) ^ K * (|p k| * R ^ k)
  by_cases hk : k < K
  --> hk : k < K
  · simp only [cut, hk, Pi.sub_apply, if_true, sub_self, abs_zero, zero_mul]; /-> ⊢ 0 ≤ (r / R) ^ K * (|p k| * R ^ k) -/ positivity
  --> hk : ¬k < K
  · have := pow_le_pow_of_le_one (div_pos h hR).le ((div_le_one hR).2 h') (not_lt.1 hk)
    --> this : (r / R) ^ k ≤ (r / R) ^ K
    rw [div_pow, div_le_iff₀ (by positivity)] at this
    --> this : r ^ k ≤ (r / R) ^ K * R ^ k
    simp only [cut, hk, Pi.sub_apply, if_false, sub_zero]
    --> ⊢ |p k| * r ^ k ≤ (r / R) ^ K * (|p k| * R ^ k)
    rw [mul_left_comm]; /-> ⊢ |p k| * r ^ k ≤ |p k| * ((r / R) ^ K * R ^ k) -/ gcongr
lemma nrm_sum (h : 0 < R) {ι : Type} (s : Finset ι) (f : ι → ℕ → ℝ) :
    nrm R M (fun k => ∑ i ∈ s, f i k) ≤ ∑ i ∈ s, nrm R M (f i) := by
  unfold nrm; rw [sum_comm]; simp only [← sum_mul]; gcongr; /-> x : ℕ;  a✝ : x ∈ range M  ⊢ |∑ i ∈ s, f i x| ≤ ∑ i ∈ s, |f i x| -/ exact abs_sum_le_sum_abs _ _
lemma nrm_mul (c : ℝ) : nrm R M (fun k => p k * c) = nrm R M p * |c| := by
  simp only [nrm, sum_mul, abs_mul]; /-> ⊢ ∑ x ∈ range M, |p x| * |c| * R ^ x = ∑ i ∈ range M, |p i| * R ^ i * |c| -/ exact sum_congr rfl fun _ _ => by ring

lemma bil_le {G} {c a b : ℝ} (h : 0 < R) (hG : ∀ i < M, ∀ n < M, nrm R M (G · i n) ≤ c * a ^ i * b ^ n) :
    nrm R M (bil G M p q) ≤ c * (nrm a M p * nrm b M q) := by
  refine (nrm_sum h _ _).trans ?_
  --> ⊢ (∑ i ∈ range M, nrm R M fun k => ∑ n ∈ range M, G k i n * p i * q n) ≤ c * (nrm a M p * nrm b M q)
  rw [nrm, nrm, sum_mul_sum, mul_sum]
  --> ⊢ … ≤ ∑ i ∈ range M, c * ∑ j ∈ range M, |p i| * a ^ i * (|q j| * b ^ j)
  refine sum_le_sum fun i hi => (nrm_sum h _ _).trans ?_
  --> i : ℕ;  hi : i ∈ range M  ⊢ (∑ i_1 ∈ range M, nrm R M fun k => G k i i_1 * p i * q i_1) ≤ …
  rw [mul_sum]
  --> ⊢ … ≤ ∑ i_1 ∈ range M, c * (|p i| * a ^ i * (|q i_1| * b ^ i_1))
  refine sum_le_sum fun n hn => ?_
  --> n : ℕ;  hn : n ∈ range M
  --> ⊢ (nrm R M fun k => G k i n * p i * q n) ≤ c * (|p i| * a ^ i * (|q n| * b ^ n))
  rw [nrm_mul, nrm_mul]
  --> ⊢ (nrm R M fun k => G k i n) * |p i| * |q n| ≤ c * (|p i| * a ^ i * (|q n| * b ^ n))
  grw [hG i (mem_range.1 hi) n (mem_range.1 hn)]
  --> ⊢ c * a ^ i * b ^ n * |p i| * |q n| ≤ c * (|p i| * a ^ i * (|q n| * b ^ n))
  apply le_of_eq; /-> ⊢ c * a ^ i * b ^ n * |p i| * |q n| = c * (|p i| * a ^ i * (|q n| * b ^ n)) -/ ring

lemma bil_add_l {G} (a b : ℕ → ℝ) : bil G M (a + b) q = bil G M a q + bil G M b q := by
  ext; /-> ⊢ bil G M (a + b) q x✝ = (bil G M a q + bil G M b q) x✝ -/ simp [bil, mul_add, add_mul, sum_add_distrib]
lemma bil_add_r {G} (a b : ℕ → ℝ) : bil G M q (a + b) = bil G M q a + bil G M q b := by
  ext; /-> ⊢ bil G M q (a + b) x✝ = (bil G M q a + bil G M q b) x✝ -/ simp [bil, mul_add, add_mul, sum_add_distrib]
lemma bil_sub_l {G} (a b : ℕ → ℝ) : bil G M (a - b) q = bil G M a q - bil G M b q := by
  ext; /-> ⊢ bil G M (a - b) q x✝ = (bil G M a q - bil G M b q) x✝ -/ simp [bil, mul_sub, sub_mul]
lemma bil_sub_r {G} (a b : ℕ → ℝ) : bil G M q (a - b) = bil G M q a - bil G M q b := by
  ext; /-> ⊢ bil G M q (a - b) x✝ = (bil G M q a - bil G M q b) x✝ -/ simp [bil, mul_sub, sub_mul]
lemma bil_sub_G (G G' : ℕ → ℕ → ℕ → ℝ) : bil (G - G') M p q = bil G M p q - bil G' M p q := by
  ext; /-> ⊢ bil (G - G') M p q x✝ = (bil G M p q - bil G' M p q) x✝ -/ simp [bil, mul_sub, sub_mul]

lemma nrm_toep (h : 0 < R) (f : ℕ → ℝ) {i : ℕ} (hi : i < M) :
    nrm R M (fun k => if k ≤ i then f (i - k) else 0) = R ^ i * nrm R⁻¹ (i+1) f := by
  rw [nrm, nrm, mul_sum, ← sum_range_reflect _ (i+1)]
  --> ⊢ ∑ k ∈ range M, |if k ≤ i then f (i - k) else 0| * R ^ k = ∑ j ∈ range (i + 1), R ^ i * (|f (i + 1 - 1 - j)| * R⁻¹ ^ (i + 1 - 1 - j))
  refine sum_cut hi (fun k hk => ?_) fun k hk => by simp [show ¬ k ≤ i by omega]
  --> k : ℕ;  hk : k < i.succ
  --> ⊢ |if k ≤ i then f (i - k) else 0| * R ^ k = R ^ i * (|f (i + 1 - 1 - k)| * R⁻¹ ^ (i + 1 - 1 - k))
  obtain ⟨j, rfl⟩ := Nat.exists_eq_add_of_le (Nat.lt_succ_iff.1 hk)
  --> j : ℕ;  hi : k + j < M;  hk : k < (k + j).succ
  --> ⊢ |if k ≤ k + j then f (k + j - k) else 0| * R ^ k = R ^ (k + j) * (|f (k + j + 1 - 1 - k)| * R⁻¹ ^ (k + j + 1 - 1 - k))
  simp [pow_add]; /-> ⊢ |f j| * R ^ k = R ^ k * R ^ j * (|f j| * (R ^ j)⁻¹) -/ field_simp
end norms

/-- On the circle `|y| = R` the curve has `|z| ≤ ρ`. -/
def Dual (D R ρ : ℝ) : Prop := |D| < R ∧ |D| < ρ ∧ 1 ≤ (R - |D|) * (ρ - |D|)
lemma Dual.pos {D R ρ} (h : Dual D R ρ) : 0 < R := (abs_nonneg _).trans_lt h.1
lemma Dual.symm {D R ρ} (h : Dual D R ρ) : Dual D ρ R := ⟨h.2.1, h.1, by linarith [h.2.2]⟩

lemma zc_le {D R ρ : ℝ} (h : Dual D R ρ) (n M : ℕ) : nrm R⁻¹ M (zc D n) ≤ ρ ^ n := by
  have R0 := h.pos
  --> R0 : 0 < R
  have Ri := inv_pos.2 R0
  --> Ri : 0 < R⁻¹
  induction n generalizing M with
  --> ⊢ nrm R⁻¹ M (zc D 0) ≤ ρ ^ 0
  | zero => exact (nrm_len Ri M.le_succ).trans (by simp [nrm, sum_range_succ', zc])
  | succ n ih =>
    --> ih : ∀ (M : ℕ), nrm R⁻¹ M (zc D n) ≤ ρ ^ n  ⊢ nrm R⁻¹ M (zc D (n + 1)) ≤ ρ ^ (n + 1)
    set d := zc D (n+1) - D • zc D n with hd
    have e : nrm R⁻¹ (M+1) d = nrm R⁻¹ M (D • d + zc D n) / R := by
      rw [nrm, sum_range_succ', show d 0 = 0 by simp [d, zc], nrm, sum_div]
      --> ⊢ ∑ k ∈ range M, |d (k + 1)| * R⁻¹ ^ (k + 1) + |0| * R⁻¹ ^ 0 = ∑ i ∈ range M, |(D • d + zc D n) i| * R⁻¹ ^ i / R
      simp only [abs_zero, zero_mul, add_zero]
      --> ⊢ ∑ k ∈ range M, |d (k + 1)| * R⁻¹ ^ (k + 1) = ∑ i ∈ range M, |(D • d + zc D n) i| * R⁻¹ ^ i / R
      refine sum_congr rfl fun j _ => ?_
      --> j : ℕ;  x✝ : j ∈ range M  ⊢ |d (j + 1)| * R⁻¹ ^ (j + 1) = |(D • d + zc D n) j| * R⁻¹ ^ j / R
      rw [show d (j+1) = (D • d + zc D n) j by simp [d, zc]; ring]; /-> ⊢ |(D • d + zc D n) j| * R⁻¹ ^ (j + 1) = |(D • d + zc D n) j| * R⁻¹ ^ j / R -/ ring
    have a := nrm_len (p := d) Ri M.le_succ
    --> a : nrm R⁻¹ M d ≤ nrm R⁻¹ M.succ d
    rw [Nat.succ_eq_add_one, e, le_div_iff₀ R0] at a
    --> a : nrm R⁻¹ M d * R ≤ nrm R⁻¹ M (D • d + zc D n)
    grw [nrm_add Ri, nrm_smul, ih] at a
    --> a : nrm R⁻¹ M d * R ≤ |D| * nrm R⁻¹ M d + ρ ^ n
    rw [show zc D (n+1) = d + D • zc D n by simp [d]]
    --> ⊢ nrm R⁻¹ M (d + D • zc D n) ≤ ρ ^ (n + 1)
    grw [nrm_add Ri, nrm_smul, ih]
    --> ⊢ nrm R⁻¹ M d + |D| * ρ ^ n ≤ ρ ^ (n + 1)
    have b := mul_le_mul_of_nonneg_left h.2.2 (nrm_nonneg (p := d) (M := M) Ri)
    --> b : nrm R⁻¹ M d * 1 ≤ nrm R⁻¹ M d * ((R - |D|) * (ρ - |D|))
    have c := mul_le_mul_of_nonneg_right a (sub_pos.2 h.2.1).le
    --> c : nrm R⁻¹ M d * R * (ρ - |D|) ≤ (|D| * nrm R⁻¹ M d + ρ ^ n) * (ρ - |D|)
    rw [pow_succ]; /-> ⊢ nrm R⁻¹ M d + |D| * ρ ^ n ≤ ρ ^ n * ρ -/ nlinarith

lemma Gam_le {D lam R ρ : ℝ} (h : Dual D R ρ) (hl : |lam| ≤ 1) {M : ℕ} {p q : ℕ → ℝ} :
    nrm R M (bil (Gam D lam) M p q) ≤ nrm R M p * nrm ρ M q := by
  have R0 := h.pos
  --> R0 : 0 < R
  refine (bil_le (c := 1) (a := R) (b := ρ) R0 fun i hi n _ => ?_).trans (by simp)
  --> i : ℕ;  hi : i < M;  n : ℕ;  x✝ : n < M  ⊢ (nrm R M fun x => Gam D lam x i n) ≤ 1 * R ^ i * ρ ^ n
  refine (nrm_toep R0 (pw (pw lam i) n • zc D n) hi).trans_le ?_
  --> ⊢ R ^ i * nrm R⁻¹ (i + 1) (pw (pw lam i) n • zc D n) ≤ 1 * R ^ i * ρ ^ n
  rw [nrm_smul]
  --> ⊢ R ^ i * (|pw (pw lam i) n| * nrm R⁻¹ (i + 1) (zc D n)) ≤ 1 * R ^ i * ρ ^ n
  have := h.symm.pos
  --> this : 0 < ρ
  grw [zc_le h, pw_le (pw_le hl i)]; /-> ⊢ R ^ i * (1 * ρ ^ n) ≤ 1 * R ^ i * ρ ^ n -/ simp

lemma tt_le {D s R ρ : ℝ} (h : Dual D R ρ) (hl : |s| ≤ 1) (M K : ℕ) (x : ℕ → ℝ) :
    nrm R⁻¹ M (tt D s K x) ≤ nrm ρ K x := by
  refine (nrm_sum (inv_pos.2 h.pos) _ _).trans (sum_le_sum fun n _ => ?_)
  --> n : ℕ;  x✝ : n ∈ range K  ⊢ (nrm R⁻¹ M fun k => pw s n * zc D n k * x n) ≤ |x n| * ρ ^ n
  have := h.symm.pos
  --> this : 0 < ρ
  rw [nrm_mul, show (fun k => pw s n * zc D n k) = pw s n • zc D n from rfl, nrm_smul]
  --> ⊢ |pw s n| * nrm R⁻¹ M (zc D n) * |x n| ≤ |x n| * ρ ^ n
  grw [zc_le h, pw_le hl]; /-> ⊢ 1 * ρ ^ n * |x n| ≤ |x n| * ρ ^ n -/ simp [mul_comm]

lemma bil_tt (D lam : ℝ) (M : ℕ) (p q : ℕ → ℝ) (k : ℕ) : bil (Gam D lam) M p q k =
    ∑ i ∈ range M, (if k ≤ i then tt D (pw lam i) M q (i - k) else 0) * p i := by
  refine sum_congr rfl fun i _ => ?_
  --> i : ℕ;  x✝ : i ∈ range M
  --> ⊢ ∑ n ∈ range M, Gam D lam k i n * p i * q n = (if k ≤ i then tt D (pw lam i) M q (i - k) else 0) * p i
  unfold Gam tt; split_ifs
  --> h✝ : k ≤ i
  --> ⊢ ∑ x ∈ range M, pw (pw lam i) x * zc D x (i - k) * p i * q x = (∑ n ∈ range M, pw (pw lam i) n * zc D n (i - k) * q n) * p i
  · rw [sum_mul]; /-> ⊢ … = ∑ i_1 ∈ range M, pw (pw lam i) i_1 * zc D i_1 (i - k) * q i_1 * p i -/ exact sum_congr rfl fun _ _ => by ring
  --> h✝ : ¬k ≤ i  ⊢ ∑ x ∈ range M, 0 * p i * q x = 0 * p i
  · simp

lemma tt_cut {K M : ℕ} (h : K ≤ M) (D s : ℝ) (x : ℕ → ℝ) : tt D s M (cut K x) = tt D s K x :=
  funext fun _ => sum_cut h (fun k hk => by simp [cut, hk]) fun k hk => by simp [cut, hk]

lemma bil_cut {K M : ℕ} (h : K ≤ M) (D lam : ℝ) (p q : ℕ → ℝ) :
    bil (Gam D lam) M (cut K p) (cut K q) = cut K (bil (Gam D lam) K p q) := by
  ext k
  --> k : ℕ  ⊢ bil (Gam D lam) M (cut K p) (cut K q) k = cut K (bil (Gam D lam) K p q) k
  trans bil (Gam D lam) K p q k
  --> ⊢ bil (Gam D lam) M (cut K p) (cut K q) k = bil (Gam D lam) K p q k
  · exact sum_cut h (fun i hi => sum_cut h (fun k hk => by simp [cut, hk, hi]) fun k hk => by simp [cut, hk])
      fun k hk => by simp [cut, hk]
  --> ⊢ bil (Gam D lam) K p q k = cut K (bil (Gam D lam) K p q) k
  · unfold cut; split_ifs with hk; /-> hk : k < K  ⊢ bil (Gam D lam) K p q k = bil (Gam D lam) K p q k -/ rfl
    --> hk : ¬k < K  ⊢ bil (Gam D lam) K p q k = 0
    exact sum_eq_zero fun i hi => by simp [Gam, show ¬ k ≤ i by simp at hi; /-> i : ℕ;  hi : i < K -/ omega]

/-- The linearised equation at `x`, cut off at `n0`. -/
def jac (D lam : ℝ) (n0 : ℕ) (x : ℕ → ℝ) (k n : ℕ) : ℝ :=
  ∑ i ∈ range n0, (Gam D lam k n i + Gam D lam k i n) * x i

/-- Finitely many inequalities which bound the inverse of the linearised equation by `C`. -/
structure Stable (D lam R C : ℝ) (n0 : ℕ) (x : ℕ → ℝ) (r R2 d C3 : ℝ) : Prop where
  dual : Dual D r R2
  rR : r ≤ R
  RR : R ≤ R2
  d0 : 0 < d
  c0 : 0 < C3
  dom : ∀ p < 2, d + nrm R⁻¹ n0 (tt D (pw lam p) n0 x) + (r / R) ^ n0 * nrm R2 n0 x ≤ 2 * |tt D (pw lam p) n0 x 0|
  psd : ∀ v : ℕ → ℝ, 0 ≤ ∑ i ∈ range n0, ∑ j ∈ range n0, v i *
    (C3 ^ 2 * ∑ k ∈ range n0, (jac D lam n0 x k i * r ^ k / r ^ i) * (jac D lam n0 x k j * r ^ k / r ^ j) - if i = j then (n0:ℝ) else 0) * v j
  small : nrm R2 n0 x * (2 * nrm R2 n0 x * C3 + 1) * (r / R) ^ n0 ≤ d / 2
  big : 2 * (1 + nrm R2 n0 x * C3) ≤ C * d

lemma Stable.inv {D lam R C n0 x r R2 d C3} (h : Stable D lam R C n0 x r R2 d C3) (hl : |lam| ≤ 1) {M : ℕ} (hM : n0 ≤ M)
    (v : ℕ → ℝ) : nrm R M v ≤ C * nrm R M (bil (Gam D lam) M v (cut n0 x) + bil (Gam D lam) M (cut n0 x) v) := by
  have r0 := h.dual.pos
  --> r0 : 0 < r
  have R0 := r0.trans_le h.rR
  --> R0 : 0 < R
  have Ri := inv_pos.2 R0
  --> Ri : 0 < R⁻¹
  have c0 := h.c0
  --> c0 : 0 < C3
  have X0 : 0 ≤ nrm R2 n0 x := nrm_nonneg h.dual.symm.pos
  have comp : ∀ v, nrm R2 M (bil (Gam D lam) M (cut n0 x) v) ≤ nrm R2 n0 x * nrm r M v := fun v => by
    --> ⊢ nrm R2 M (bil (Gam D lam) M (cut n0 x) v) ≤ nrm R2 n0 x * nrm r M v
    grw [Gam_le h.dual.symm hl, nrm_cut hM]
  have toep : d * nrm R M v ≤ nrm R M (bil (Gam D lam) M v (cut n0 x)) := by
    set t := fun i => tt D (pw lam i) n0 x with ht
    have e : (fun k => t k 0 * v k) = fun k => t k 0 * v k := rfl
    have a : nrm R M (fun k => t k 0 * v k) = nrm R M (bil (Gam D lam) M v (cut n0 x) -
        fun k => ∑ i ∈ range M, (if k ≤ i then (t i - cut 1 (t i)) (i - k) else 0) * v i) := by
      refine nrm_congr fun k hk => ?_
      --> k : ℕ;  hk : k < M  ⊢ t k 0 * v k = … k
      rw [Pi.sub_apply, bil_tt, ← sum_sub_distrib, sum_eq_single_of_mem k (mem_range.2 hk)]
      --> ⊢ t k 0 * v k = (if k ≤ k then tt D (pw lam k) M (cut n0 x) (k - k) else 0) * v k - (if k ≤ k then (t k - cut 1 (t k)) (k - k) else 0) * v k
      · simp [tt_cut hM, cut, t]
      --> ⊢ ∀ b ∈ range M, b ≠ k → (if k ≤ b then tt D (pw lam b) M (cut n0 x) (b - k) else 0) * v b - (if k ≤ b then (t b - cut 1 (t b)) (b - k) else 0) * v b = 0
      · intro i _ hi
        --> i : ℕ;  a✝ : i ∈ range M;  hi : i ≠ k
        --> ⊢ (if k ≤ i then tt D (pw lam i) M (cut n0 x) (i - k) else 0) * v i - (if k ≤ i then (t i - cut 1 (t i)) (i - k) else 0) * v i = 0
        split_ifs with h'
        --> h' : k ≤ i  ⊢ tt D (pw lam i) M (cut n0 x) (i - k) * v i - (t i - cut 1 (t i)) (i - k) * v i = 0
        · simp [tt_cut hM, cut, t, show i - k ≠ 0 by omega]
        --> h' : ¬k ≤ i  ⊢ 0 * v i - 0 * v i = 0
        · simp
    have b := a.trans_le ((nrm_sub R0).trans (add_le_add le_rfl (nrm_sum R0 _ _)))
    --> b : (nrm R M fun k => t k 0 * v k) ≤ nrm R M (bil (Gam D lam) M v (cut n0 x)) + ∑ i ∈ range M, nrm R M fun k => (if k ≤ i then (t i - cut 1 (t i)) (i - k) else 0) * v i
    refine le_trans ?_ (sub_le_iff_le_add.2 b)
    --> ⊢ d * nrm R M v ≤ (nrm R M fun k => t k 0 * v k) - ∑ i ∈ range M, nrm R M fun k => (if k ≤ i then (t i - cut 1 (t i)) (i - k) else 0) * v i
    rw [nrm, nrm, mul_sum, ← sum_sub_distrib]
    --> ⊢ ∑ i ∈ range M, d * (|v i| * R ^ i) ≤ ∑ x ∈ range M, (|t x 0 * v x| * R ^ x - nrm R M fun k => (if k ≤ x then (t x - cut 1 (t x)) (x - k) else 0) * v x)
    refine sum_le_sum fun i hi => ?_
    --> i : ℕ;  hi : i ∈ range M
    --> ⊢ d * (|v i| * R ^ i) ≤ |t i 0 * v i| * R ^ i - nrm R M fun k => (if k ≤ i then (t i - cut 1 (t i)) (i - k) else 0) * v i
    rw [nrm_mul, nrm_toep R0 _ (mem_range.1 hi), abs_mul]
    --> ⊢ d * (|v i| * R ^ i) ≤ |t i 0| * |v i| * R ^ i - R ^ i * nrm R⁻¹ (i + 1) (t i - cut 1 (t i)) * |v i|
    have c : nrm R⁻¹ (i+1) (t i - cut 1 (t i)) = nrm R⁻¹ (i+1) (t i) - |t i 0| := by
      simp [nrm, sum_range_succ', cut]
    have f : nrm R⁻¹ (i+1) (t i) ≤ nrm R⁻¹ n0 (t i) + (r / R) ^ n0 * nrm R2 n0 x := by
      refine (nrm_len Ri (mem_range.1 hi)).trans ?_
      --> ⊢ nrm R⁻¹ M (t i) ≤ nrm R⁻¹ n0 (t i) + (r / R) ^ n0 * nrm R2 n0 x
      conv_lhs => rw [← add_sub_cancel (cut n0 (t i)) (t i)]
      --> ⊢ nrm R⁻¹ M (cut n0 (t i) + (t i - cut n0 (t i))) ≤ nrm R⁻¹ n0 (t i) + (r / R) ^ n0 * nrm R2 n0 x
      grw [nrm_add Ri, nrm_cut hM, nrm_tail Ri (inv_anti₀ r0 h.rR), inv_div_inv]
      --> ⊢ nrm R⁻¹ n0 (t i) + (r / R) ^ n0 * nrm r⁻¹ M (t i) ≤ nrm R⁻¹ n0 (t i) + (r / R) ^ n0 * nrm R2 n0 x
      gcongr; /-> ⊢ nrm r⁻¹ M (t i) ≤ nrm R2 n0 x -/ exact tt_le h.dual (pw_le hl i) ..
    have g := h.dom (i % 2) (by omega)
    --> g : d + nrm R⁻¹ n0 (tt D (pw lam (i % 2)) n0 x) + (r / R) ^ n0 * nrm R2 n0 x ≤ 2 * |tt D (pw lam (i % 2)) n0 x 0|
    rw [pw_mod] at g
    --> g : d + nrm R⁻¹ n0 (tt D (pw lam i) n0 x) + (r / R) ^ n0 * nrm R2 n0 x ≤ 2 * |tt D (pw lam i) n0 x 0|
    have : nrm R⁻¹ (i+1) (t i - cut 1 (t i)) ≤ |t i 0| - d := by linarith
    grw [this]; apply le_of_eq; /-> ⊢ d * (|v i| * R ^ i) = |t i 0| * |v i| * R ^ i - R ^ i * (|t i 0| - d) * |v i| -/ ring
  have head : nrm r n0 v ≤ C3 * nrm r n0 (bil (Gam D lam) n0 v x + bil (Gam D lam) n0 x v) := by
    set w := bil (Gam D lam) n0 v x + bil (Gam D lam) n0 x v
    --> ⊢ nrm r n0 v ≤ C3 * nrm r n0 w
    have e : ∀ k, w k * r ^ k = ∑ i ∈ range n0, (jac D lam n0 x k i * r ^ k / r ^ i) * (v i * r ^ i) := by
      intro k
      --> k : ℕ
      simp only [w, Pi.add_apply, bil, jac]
      --> ⊢ (∑ i ∈ range n0, ∑ n ∈ range n0, Gam D lam k i n * v i * x n + ∑ i ∈ range n0, ∑ n ∈ range n0, Gam D lam k i n * x i * v n) * r ^ k = ∑ i ∈ range n0, (∑ i_1 ∈ range n0, (Gam D lam k i i_1 + Gam D lam k i_1 i) * x i_1) * r ^ k / r ^ i * (v i * r ^ i)
      rw [sum_comm (f := fun i n => Gam D lam k i n * x i * v n)]
      --> ⊢ (… + ∑ y ∈ range n0, ∑ x_1 ∈ range n0, Gam D lam k x_1 y * x x_1 * v y) * r ^ k = …
      simp only [← sum_add_distrib, sum_mul, sum_div]
      --> ⊢ ∑ x_1 ∈ range n0, ∑ i ∈ range n0, (Gam D lam k x_1 i * v x_1 * x i + Gam D lam k i x_1 * x i * v x_1) * r ^ k = ∑ x_1 ∈ range n0, ∑ i ∈ range n0, (Gam D lam k x_1 i + Gam D lam k i x_1) * x i * r ^ k / r ^ x_1 * (v x_1 * r ^ x_1)
      exact sum_congr rfl fun _ _ => sum_congr rfl fun _ _ => by field_simp
    have p : n0 * ∑ k ∈ range n0, (v k * r ^ k) ^ 2 ≤ C3 ^ 2 * ∑ k ∈ range n0, (w k * r ^ k) ^ 2 := by
      have := h.psd fun k => v k * r ^ k
      --> this : 0 ≤ ∑ i ∈ range n0, ∑ j ∈ range n0, v i * r ^ i * (C3 ^ 2 * ∑ k ∈ range n0, jac D lam n0 x k i * r ^ k / r ^ i * (jac D lam n0 x k j * r ^ k / r ^ j) - if i = j then ↑n0 else 0) * (v j * r ^ j)
      simp only [mul_sub, sub_mul, sum_sub_distrib, sub_nonneg] at this
      --> this : ∑ x ∈ range n0, ∑ x_1 ∈ range n0, (v x * r ^ x * if x = x_1 then ↑n0 else 0) * (v x_1 * r ^ x_1) ≤ ∑ x_1 ∈ range n0, ∑ x_2 ∈ range n0, v x_1 * r ^ x_1 * (C3 ^ 2 * ∑ k ∈ range n0, jac D lam n0 x k x_1 * r ^ k / r ^ x_1 * (jac D lam n0 x k x_2 * r ^ k / r ^ x_2)) * (v x_2 * r ^ x_2)
      convert this using 1
      --> ⊢ … = ∑ x ∈ range n0, ∑ x_1 ∈ range n0, (v x * r ^ x * if x = x_1 then ↑n0 else 0) * (v x_1 * r ^ x_1)
      · rw [mul_sum]; /-> ⊢ ∑ i ∈ range n0, ↑n0 * (v i * r ^ i) ^ 2 = … -/ exact sum_congr rfl fun i hi => by simp [mem_range.1 hi]; /-> i : ℕ;  hi : i ∈ range n0  ⊢ ↑n0 * (v i * r ^ i) ^ 2 = v i * r ^ i * ↑n0 * (v i * r ^ i) -/ ring
      --> ⊢ … = ∑ x_1 ∈ range n0, ∑ x_2 ∈ range n0, v x_1 * r ^ x_1 * (C3 ^ 2 * ∑ k ∈ range n0, jac D lam n0 x k x_1 * r ^ k / r ^ x_1 * (jac D lam n0 x k x_2 * r ^ k / r ^ x_2)) * (v x_2 * r ^ x_2)
      · simp only [e, sq (∑ _ ∈ _, _), sum_mul, mul_sum]
        --> ⊢ ∑ x_1 ∈ range n0, ∑ x_2 ∈ range n0, ∑ i ∈ range n0, C3 ^ 2 * (jac D lam n0 x x_1 i * r ^ x_1 / r ^ i * (v i * r ^ i) * (jac D lam n0 x x_1 x_2 * r ^ x_1 / r ^ x_2 * (v x_2 * r ^ x_2))) = ∑ x_1 ∈ range n0, ∑ x_2 ∈ range n0, ∑ i ∈ range n0, v x_1 * r ^ x_1 * (C3 ^ 2 * (jac D lam n0 x i x_1 * r ^ i / r ^ x_1 * (jac D lam n0 x i x_2 * r ^ i / r ^ x_2))) * (v x_2 * r ^ x_2)
        rw [sum_comm]; refine sum_congr rfl fun _ _ => ?_
        --> x✝ : x✝¹ ∈ range n0
        --> ⊢ ∑ x_1 ∈ range n0, ∑ i ∈ range n0, C3 ^ 2 * (… * (jac D lam n0 x x_1 x✝¹ * r ^ x_1 / r ^ x✝¹ * (v x✝¹ * r ^ x✝¹))) = ∑ x_1 ∈ range n0, ∑ i ∈ range n0, v x✝¹ * r ^ x✝¹ * (C3 ^ 2 * (jac D lam n0 x i x✝¹ * r ^ i / r ^ x✝¹ * (jac D lam n0 x i x_1 * r ^ i / r ^ x_1))) * (v x_1 * r ^ x_1)
        rw [sum_comm]; /-> ⊢ ∑ y ∈ range n0, ∑ x_1 ∈ range n0, C3 ^ 2 * (jac D lam n0 x x_1 y * r ^ x_1 / r ^ y * (v y * r ^ y) * …) = … -/ exact sum_congr rfl fun _ _ => sum_congr rfl fun _ _ => by ring
    refine le_of_sq_le_sq ?_ (mul_nonneg c0.le (nrm_nonneg r0)) |> (le_abs_self _).trans
    --> ⊢ |nrm r n0 v| ^ 2 ≤ (C3 * nrm r n0 w) ^ 2
    have a := sq_sum_le_card_mul_sum_sq (s := range n0) (f := fun k => |v k| * r ^ k)
    --> a : (∑ i ∈ range n0, |v i| * r ^ i) ^ 2 ≤ ↑(#(range n0)) * ∑ i ∈ range n0, (|v i| * r ^ i) ^ 2
    have b := sum_sq_le_sq_sum_of_nonneg (s := range n0) (f := fun k => |w k| * r ^ k) fun _ _ => by positivity
    --> b : ∑ i ∈ range n0, (|w i| * r ^ i) ^ 2 ≤ (∑ i ∈ range n0, |w i| * r ^ i) ^ 2
    simp only [mul_pow, sq_abs, card_range, nrm] at a b p ⊢
    --> a : (∑ i ∈ range n0, |v i| * r ^ i) ^ 2 ≤ ↑n0 * ∑ x ∈ range n0, v x ^ 2 * (r ^ x) ^ 2
    --> b : ∑ x ∈ range n0, w x ^ 2 * (r ^ x) ^ 2 ≤ (∑ i ∈ range n0, |w i| * r ^ i) ^ 2
    --> p : ↑n0 * ∑ x ∈ range n0, v x ^ 2 * (r ^ x) ^ 2 ≤ C3 ^ 2 * ∑ x ∈ range n0, w x ^ 2 * (r ^ x) ^ 2
    --> ⊢ (∑ k ∈ range n0, |v k| * r ^ k) ^ 2 ≤ C3 ^ 2 * (∑ k ∈ range n0, |w k| * r ^ k) ^ 2
    grw [a, p, b]
  set J := fun v => bil (Gam D lam) M v (cut n0 x) + bil (Gam D lam) M (cut n0 x) v with hJ
  change _ ≤ C * nrm R M (J v)
  --> ⊢ nrm R M v ≤ C * nrm R M (J v)
  have h1 : nrm r n0 (bil (Gam D lam) n0 v x + bil (Gam D lam) n0 x v) ≤
      nrm R M (J v) + 2 * nrm R2 n0 x * nrm r M (v - cut n0 v) := by
    have : cut n0 (bil (Gam D lam) n0 v x + bil (Gam D lam) n0 x v) = J v - J (v - cut n0 v) := by
      simp only [J, bil_sub_l, bil_sub_r, bil_cut hM]
      --> ⊢ … = bil (Gam D lam) M v (cut n0 x) + bil (Gam D lam) M (cut n0 x) v - (bil (Gam D lam) M v (cut n0 x) - cut n0 (bil (Gam D lam) n0 v x) + (bil (Gam D lam) M (cut n0 x) v - cut n0 (bil (Gam D lam) n0 x v)))
      ext k; simp only [cut, Pi.add_apply, Pi.sub_apply]; /-> k : ℕ  ⊢ (if k < n0 then bil (Gam D lam) n0 v x k + bil (Gam D lam) n0 x v k else 0) = bil (Gam D lam) M v (cut n0 x) k + bil (Gam D lam) M (cut n0 x) v k - ((bil (Gam D lam) M v (cut n0 x) k - if k < n0 then bil (Gam D lam) n0 v x k else 0) + (bil (Gam D lam) M (cut n0 x) v k - if k < n0 then bil (Gam D lam) n0 x v k else 0)) -/ split_ifs <;> ring
    rw [← nrm_cut hM, this]
    --> ⊢ nrm r M (J v - J (v - cut n0 v)) ≤ nrm R M (J v) + 2 * nrm R2 n0 x * nrm r M (v - cut n0 v)
    refine (nrm_sub r0).trans (add_le_add (nrm_mono r0 h.rR) ((nrm_add r0).trans ?_))
    --> ⊢ nrm r M (bil (Gam D lam) M (v - cut n0 v) (cut n0 x)) + nrm r M (bil (Gam D lam) M (cut n0 x) (v - cut n0 v)) ≤ …
    have a := Gam_le h.dual hl (M := M) (p := v - cut n0 v) (q := cut n0 x)
    --> a : nrm r M (bil (Gam D lam) M (v - cut n0 v) (cut n0 x)) ≤ nrm r M (v - cut n0 v) * nrm R2 M (cut n0 x)
    rw [nrm_cut hM] at a
    --> a : nrm r M (bil (Gam D lam) M (v - cut n0 v) (cut n0 x)) ≤ nrm r M (v - cut n0 v) * nrm R2 n0 x
    linarith [(nrm_mono r0 (h.rR.trans h.RR)).trans (comp (v - cut n0 v))]
  have h2 : nrm r M v ≤ C3 * nrm R M (J v) + (2 * nrm R2 n0 x * C3 + 1) * nrm r M (v - cut n0 v) := by
    conv_lhs => rw [← add_sub_cancel (cut n0 v) v]
    --> ⊢ nrm r M (cut n0 v + (v - cut n0 v)) ≤ C3 * nrm R M (J v) + (2 * nrm R2 n0 x * C3 + 1) * nrm r M (v - cut n0 v)
    grw [nrm_add r0, nrm_cut hM, head, h1]; apply le_of_eq; /-> ⊢ C3 * (nrm R M (J v) + 2 * nrm R2 n0 x * nrm r M (v - cut n0 v)) + nrm r M (v - cut n0 v) = … -/ ring
  grw [nrm_tail r0 h.rR] at h2
  --> h2 : nrm r M v ≤ C3 * nrm R M (J v) + (2 * nrm R2 n0 x * C3 + 1) * ((r / R) ^ n0 * nrm R M v)
  have h3 : d * nrm R M v ≤ nrm R M (J v) + nrm R2 n0 x * nrm r M v := by
    rw [show bil (Gam D lam) M v (cut n0 x) = J v - bil (Gam D lam) M (cut n0 x) v by simp [J]] at toep
    --> toep : d * nrm R M v ≤ nrm R M (J v - bil (Gam D lam) M (cut n0 x) v)
    exact toep.trans ((nrm_sub R0).trans (add_le_add le_rfl ((nrm_mono R0 h.RR).trans (comp v))))
  grw [h2] at h3
  --> h3 : d * nrm R M v ≤ nrm R M (J v) + nrm R2 n0 x * (C3 * nrm R M (J v) + (2 * nrm R2 n0 x * C3 + 1) * ((r / R) ^ n0 * nrm R M v))
  have a := mul_le_mul_of_nonneg_right h.small (nrm_nonneg (p := v) (M := M) R0)
  --> a : nrm R2 n0 x * (2 * nrm R2 n0 x * C3 + 1) * (r / R) ^ n0 * nrm R M v ≤ d / 2 * nrm R M v
  have b := mul_le_mul_of_nonneg_right h.big (nrm_nonneg (p := J v) (M := M) R0)
  --> b : 2 * (1 + nrm R2 n0 x * C3) * nrm R M (J v) ≤ C * d * nrm R M (J v)
  exact le_of_mul_le_mul_left (by linarith) h.d0

lemma kantorovich {V : Type} [AddCommGroup V] [Module ℝ V] [FiniteDimensional ℝ V] (N : V → ℝ)
    (n0 : ∀ v, 0 ≤ N v) (n1 : ∀ (c : ℝ) v, N (c • v) = |c| * N v) (n2 : ∀ a b, N (a + b) ≤ N a + N b)
    (n3 : ∀ v, N v = 0 ↔ v = 0) (J : V →ₗ[ℝ] V) (G : V → V) (C ε : ℝ) (C0 : 0 < C) (ε0 : 0 ≤ ε)
    (hJ : ∀ v, N v ≤ C * N (J v)) (h0 : N (G 0) ≤ ε / (2 * C))
    (h1 : ∀ a b, N a ≤ ε → N b ≤ ε → N (G a - G b - J (a - b)) ≤ 1 / (2 * C) * N (a - b)) :
    ∃ v, N v ≤ ε ∧ G v = 0 := by
  let _ : Norm V := ⟨N⟩
  have core : NormedSpace.Core ℝ V := ⟨⟨n0, n1, n2⟩, n3⟩
  let _ := NormedAddCommGroup.ofCore core
  let _ := NormedSpace.ofCore core
  have sur : Function.Surjective J := LinearMap.injective_iff_surjective.1 ((injective_iff_map_eq_zero _).2 fun v h =>
    (n3 v).1 (le_antisymm (by simpa [h, (n3 0).2] using hJ v) (n0 v)))
  choose I hI using sur
  --> I : V → V;  hI : ∀ (b : V), J (I b) = b
  have ap : ApproximatesLinearOn G (LinearMap.toContinuousLinearMap J) (Metric.closedBall 0 ε) ⟨1 / (2 * C), by positivity⟩ :=
    fun a ha b hb => h1 a b (mem_closedBall_zero_iff.1 ha) (mem_closedBall_zero_iff.1 hb)
  obtain ⟨v, hv, e⟩ := ap.surjOn_closedBall_of_nonlinearRightInverse
    ⟨I, ⟨C, C0.le⟩, fun y => by have := hJ (I y); rwa [hI] at this, hI⟩ ε0 subset_rfl (a := 0) (by
      --> ⊢ 0 ∈ Metric.closedBall (G 0) (((↑{ toFun := I, nnnorm := ⟨C, ⋯⟩, bound' := ⋯, right_inv' := hI }.nnnorm)⁻¹ - ↑⟨1 / (2 * C), ⋯⟩) * ε)
      rw [Metric.mem_closedBall, dist_zero_left]
      --> ⊢ ‖G 0‖ ≤ ((↑{ toFun := I, nnnorm := ⟨C, ⋯⟩, bound' := ⋯, right_inv' := hI }.nnnorm)⁻¹ - ↑⟨1 / (2 * C), ⋯⟩) * ε
      refine h0.trans (le_of_eq ?_)
      --> ⊢ ε / (2 * C) = …
      show _ = (C⁻¹ - 1 / (2 * C)) * ε
      --> ⊢ ε / (2 * C) = (C⁻¹ - 1 / (2 * C)) * ε
      field_simp; /-> ⊢ ε = ε * (2 - 1) -/ ring)
  --> v : V;  hv : v ∈ Metric.closedBall 0 ε;  e : G v = 0
  exact ⟨v, mem_closedBall_zero_iff.1 hv, e⟩

@[fun_prop] lemma zc_cont {α : Type} [TopologicalSpace α] {f : α → ℝ} (hf : Continuous f) (n j : ℕ) :
    Continuous fun a => zc (f a) n j := by
  induction n generalizing j with
  --> ⊢ Continuous[inst✝, _] fun a => zc (f a) 0 j
  | zero => simp only [zc]; /-> ⊢ Continuous[inst✝, _] fun a => if j = 0 then 1 else 0 -/ fun_prop
  | succ n ih =>
    --> ih : ∀ (j : ℕ), Continuous[inst✝, _] fun a => zc (f a) n j
    --> ⊢ Continuous[inst✝, _] fun a => zc (f a) (n + 1) j
    induction j with
    --> ⊢ Continuous[inst✝, _] fun a => zc (f a) (n + 1) 0
    | zero => simp only [zc]; /-> ⊢ Continuous[inst✝, _] fun a => f a * zc (f a) n 0 -/ exact hf.mul (ih 0)
    --> ij : Continuous[inst✝, _] fun a => zc (f a) (n + 1) j
    --> ⊢ Continuous[inst✝, _] fun a => zc (f a) (n + 1) (j + 1)
    | succ j ij => simp only [zc]; have := ih j; have := ih (j+1); /-> this✝ : Continuous[inst✝, _] fun a => zc (f a) n j;  this : Continuous[inst✝, _] fun a => zc (f a) n (j + 1)  ⊢ Continuous[inst✝, _] fun a => f a * (zc (f a) (n + 1) j + zc (f a) n (j + 1)) - (f a ^ 2 - 1) * zc (f a) n j -/ fun_prop

@[fun_prop] lemma pw_cont {α : Type} [TopologicalSpace α] {f : α → ℝ} (hf : Continuous f) (n : ℕ) :
    Continuous fun a => pw (f a) n := by unfold pw; /-> ⊢ Continuous[inst✝, _] fun a => if n % 2 = 0 then 1 else f a -/ split_ifs <;> fun_prop

@[fun_prop] lemma Gam_cont {α : Type} [TopologicalSpace α] {f g : α → ℝ} (hf : Continuous f) (hg : Continuous g) (k i n : ℕ) :
    Continuous fun a => Gam (f a) (g a) k i n := by unfold Gam; /-> ⊢ Continuous[inst✝, _] fun a => if k ≤ i then pw (pw (g a) i) n * zc (f a) n (i - k) else 0 -/ split_ifs <;> fun_prop

lemma exists_solution {D lam R C ε : ℝ} {M : ℕ} {x0 x e : ℕ → ℝ} (hR : |D| + 1 ≤ R) (hl : |lam| ≤ 1) (C0 : 0 < C) (ε0 : 0 ≤ ε)
    (hJ : ∀ v, nrm R M v ≤ C * nrm R M (bil (Gam D lam) M v x0 + bil (Gam D lam) M x0 v))
    (near : nrm R M (x - x0) + ε ≤ 1 / (8 * C))
    (res : nrm R M (bil (Gam D lam) M x x - bil (Gam D 1) M e e) < ε / (2 * C)) :
    ∀ᶠ p : ℝ × ℝ in 𝓝 (D, lam), ∃ v, nrm R M v ≤ ε ∧
      ∀ k < M, bil (Gam p.1 p.2) M (x + v) (x + v) k = bil (Gam p.1 1) M e e k := by
  have R1 : 1 ≤ R := by linarith [abs_nonneg D]
  have R0 : 0 < R := by linarith
  have du : Dual D R R := ⟨by linarith, by linarith, by nlinarith⟩
  let ν (p : ℝ × ℝ) := ∑ i ∈ range M ×ˢ range M, nrm R M fun k => (Gam p.1 p.2 - Gam D lam) k i.1 i.2
  have c1 : Continuous fun p => ν p * (nrm R M x + ε) := by simp only [ν, nrm, Pi.sub_apply]; /-> ⊢ Continuous fun p => (∑ i ∈ range M ×ˢ range M, ∑ x ∈ range M, |Gam p.1 p.2 x i.1 i.2 - Gam D lam x i.1 i.2| * R ^ x) * (∑ k ∈ range M, |x k| * R ^ k + ε) -/ fun_prop
  have c2 : Continuous fun p : ℝ × ℝ => nrm R M (bil (Gam p.1 p.2) M x x - bil (Gam p.1 1) M e e) := by
    simp only [nrm, bil, Pi.sub_apply]; /-> ⊢ Continuous fun p => ∑ k ∈ range M, |∑ i ∈ range M, ∑ n ∈ range M, Gam p.1 p.2 k i n * x i * x n - ∑ i ∈ range M, ∑ n ∈ range M, Gam p.1 1 k i n * e i * e n| * R ^ k -/ fun_prop
  filter_upwards [(c1.tendsto (D, lam)).eventually_le_const (u := 1 / (8 * C)) (by simp [ν, nrm, C0]),
    (c2.tendsto (D, lam)).eventually_le_const res] with p p1 p2
  --> p : ℝ × ℝ;  p1 : ν p * (nrm R M x + ε) ≤ 1 / (8 * C)
  --> p2 : nrm R M (bil (Gam p.1 p.2) M x x - bil (Gam p.1 1) M e e) ≤ ε / (2 * C)
  have ν0 : 0 ≤ ν p := sum_nonneg fun _ _ => nrm_nonneg R0
  have pert : ∀ a b, nrm R M (bil (Gam p.1 p.2 - Gam D lam) M a b) ≤ ν p * (nrm R M a * nrm R M b) := by
    refine fun a b => bil_le R0 fun i hi n hn => ?_
    --> a b : ℕ → ℝ;  i : ℕ;  hi : i < M;  n : ℕ;  hn : n < M
    --> ⊢ (nrm R M fun x => (Gam p.1 p.2 - Gam D lam) x i n) ≤ ν p * R ^ i * R ^ n
    grw [← one_le_pow₀ R1, ← one_le_pow₀ R1, mul_one, mul_one]
    --> ⊢ (nrm R M fun x => (Gam p.1 p.2 - Gam D lam) x i n) ≤ ν p
    exact single_le_sum (a := (i, n)) (f := fun i : ℕ × ℕ => nrm R M fun k => (Gam p.1 p.2 - Gam D lam) k i.1 i.2)
      (fun _ _ => nrm_nonneg R0) (by simp [hi, hn])
  let ex : (Fin M → ℝ) →ₗ[ℝ] ℕ → ℝ := Function.ExtendByZero.linearMap ℝ Fin.val
  let re : (ℕ → ℝ) →ₗ[ℝ] Fin M → ℝ := LinearMap.funLeft ℝ ℝ Fin.val
  have ex1 : ∀ v (k : Fin M), ex v k = v k := fun v k => Fin.val_injective.extend_apply ..
  have er : ∀ a, nrm R M (ex (re a)) = nrm R M a := fun a => nrm_congr fun k hk => ex1 _ ⟨k, hk⟩
  let J : (ℕ → ℝ) →ₗ[ℝ] ℕ → ℝ := ⟨⟨fun v => bil (Gam D lam) M v x0 + bil (Gam D lam) M x0 v,
    fun a b => by simp only [bil_add_l, bil_add_r]; abel⟩, fun c a => by
      --> c : ℝ;  a : ℕ → ℝ
      --> ⊢ { toFun := fun v => bil (Gam D lam) M v x0 + bil (Gam D lam) M x0 v, map_add' := ⋯ }.toFun (c • a) = (RingHom.id ℝ) c • { toFun := fun v => bil (Gam D lam) M v x0 + bil (Gam D lam) M x0 v, map_add' := ⋯ }.toFun a
      ext k; simp only [bil, Pi.add_apply, Pi.smul_apply, smul_eq_mul, ← sum_add_distrib, mul_sum, RingHom.id_apply]
      --> k : ℕ
      --> ⊢ ∑ x ∈ range M, ∑ x_1 ∈ range M, (Gam D lam k x x_1 * (c * a x) * x0 x_1 + Gam D lam k x x_1 * x0 x * (c * a x_1)) = ∑ x ∈ range M, ∑ i ∈ range M, c * (Gam D lam k x i * a x * x0 i + Gam D lam k x i * x0 x * a i)
      exact sum_congr rfl fun _ _ => sum_congr rfl fun _ _ => by ring⟩
  obtain ⟨v, hv, hG⟩ := kantorovich (fun v => nrm R M (ex v)) (fun _ => nrm_nonneg R0)
    (fun c v => by rw [map_smul, nrm_smul]) (fun a b => by rw [map_add]; /-> a b : Fin M → ℝ  ⊢ nrm R M (ex a + ex b) ≤ nrm R M (ex a) + nrm R M (ex b) -/ exact nrm_add R0)
    (fun v => ⟨fun h => funext fun k => by
      --> v : Fin M → ℝ;  h : nrm R M (ex v) = 0;  k : Fin M  ⊢ v k = 0 k
      simpa [R0.ne', ex1] using (sum_eq_zero_iff_of_nonneg fun _ _ => by positivity).1 h k (mem_range.2 k.2),
      by rintro rfl; /-> ⊢ nrm R M (ex 0) = 0 -/ simp [nrm]⟩)
    (re ∘ₗ J ∘ₗ ex) (fun v => re (bil (Gam p.1 p.2) M (x + ex v) (x + ex v) - bil (Gam p.1 1) M e e)) C ε C0 ε0
    (fun v => by rw [LinearMap.comp_apply, er]; exact hJ _) (by rw [er]; simpa using p2) (by
      --> ⊢ ∀ (a b : Fin M → ℝ), nrm R M (ex a) ≤ ε → nrm R M (ex b) ≤ ε → nrm R M (ex (re (bil (Gam p.1 p.2) M (x + ex a) (x + ex a) - bil (Gam p.1 1) M e e) - re (bil (Gam p.1 p.2) M (x + ex b) (x + ex b) - bil (Gam p.1 1) M e e) - (re ∘ₗ J ∘ₗ ex) (a - b))) ≤ 1 / (2 * C) * nrm R M (ex (a - b))
      intro a b ha hb
      --> a b : Fin M → ℝ;  ha : nrm R M (ex a) ≤ ε;  hb : nrm R M (ex b) ≤ ε
      rw [LinearMap.comp_apply, ← map_sub, ← map_sub, er, LinearMap.comp_apply, map_sub ex]
      --> ⊢ nrm R M (… - bil (Gam p.1 1) M e e - … - J (ex a - ex b)) ≤ 1 / (2 * C) * nrm R M (ex a - ex b)
      generalize ex a = a at ha; generalize ex b = b at hb
      --> a : ℕ → ℝ;  ha : nrm R M a ≤ ε;  b : ℕ → ℝ;  hb : nrm R M b ≤ ε
      --> ⊢ nrm R M (bil (Gam p.1 p.2) M (x + a) (x + a) - bil (Gam p.1 1) M e e - (bil (Gam p.1 p.2) M (x + b) (x + b) - bil (Gam p.1 1) M e e) - J (a - b)) ≤ 1 / (2 * C) * nrm R M (a - b)
      have : bil (Gam p.1 p.2) M (x + a) (x + a) - bil (Gam p.1 1) M e e -
          (bil (Gam p.1 p.2) M (x + b) (x + b) - bil (Gam p.1 1) M e e) - J (a - b) =
          bil (Gam D lam) M (a - b) (x - x0 + a) + bil (Gam D lam) M (x - x0 + b) (a - b) +
          (bil (Gam p.1 p.2 - Gam D lam) M (a - b) (x + a) + bil (Gam p.1 p.2 - Gam D lam) M (x + b) (a - b)) := by
        simp only [J, LinearMap.coe_mk, AddHom.coe_mk, bil_add_l, bil_add_r, bil_sub_l, bil_sub_r, bil_sub_G]; abel
      rw [this]
      --> ⊢ nrm R M (bil (Gam D lam) M (a - b) (x - x0 + a) + bil (Gam D lam) M (x - x0 + b) (a - b) + (bil (Gam p.1 p.2 - Gam D lam) M (a - b) (x + a) + bil (Gam p.1 p.2 - Gam D lam) M (x + b) (a - b))) ≤ 1 / (2 * C) * nrm R M (a - b)
      have n : 0 ≤ nrm R M (a - b) := nrm_nonneg R0
      have f1 : ∀ a, nrm R M a ≤ ε → nrm R M (x - x0 + a) ≤ 1 / (8 * C) := fun a ha => by grw [nrm_add R0, ha, near]
      have f2 : ∀ a, nrm R M a ≤ ε → nrm R M (x + a) ≤ nrm R M x + ε := fun a ha => by grw [nrm_add R0, ha]
      grw [nrm_add R0, nrm_add R0, nrm_add R0, pert, pert, Gam_le du hl, Gam_le du hl, f1 a ha, f1 b hb, f2 a ha, f2 b hb]
      --> ⊢ nrm R M (a - b) * (1 / (8 * C)) + 1 / (8 * C) * nrm R M (a - b) + (ν p * (nrm R M (a - b) * (nrm R M x + ε)) + ν p * ((nrm R M x + ε) * nrm R M (a - b))) ≤ 1 / (2 * C) * nrm R M (a - b)
      have := mul_le_mul_of_nonneg_right p1 n
      --> this : ν p * (nrm R M x + ε) * nrm R M (a - b) ≤ 1 / (8 * C) * nrm R M (a - b)
      rw [show 1 / (2 * C) = 4 * (1 / (8 * C)) by field_simp; norm_num]; /-> ⊢ … ≤ 4 * (1 / (8 * C)) * nrm R M (a - b) -/ linarith)
  --> v : Fin M → ℝ;  hv : nrm R M (ex v) ≤ ε
  --> hG : re (bil (Gam p.1 p.2) M (x + ex v) (x + ex v) - bil (Gam p.1 1) M e e) = 0
  exact ⟨ex v, hv, fun k hk => sub_eq_zero.1 (congrFun hG ⟨k, hk⟩)⟩

/-- The part of `yⁱ zⁿ` that is a polynomial in `y`. -/
def part (D : ℝ) (i n : ℕ) (y : ℂ) : ℂ := ∑ k ∈ range (i+1), zc D n (i - k) * y ^ k

lemma part_succ (D : ℝ) (i n : ℕ) (y : ℂ) : part D (i+1) n y = y * part D i n y + zc D n (i+1) := by
  rw [part, sum_range_succ', part, mul_sum]
  --> ⊢ ∑ k ∈ range (i + 1), ↑(zc D n (i + 1 - (k + 1))) * y ^ (k + 1) + ↑(zc D n (i + 1 - 0)) * y ^ 0 = ∑ i_1 ∈ range (i + 1), y * (↑(zc D n (i - i_1)) * y ^ i_1) + ↑(zc D n (i + 1))
  simp; /-> ⊢ ∑ x ∈ range (i + 1), ↑(zc D n (i - x)) * y ^ (x + 1) = … -/ exact sum_congr rfl fun _ _ => by ring

lemma partial_fractions (D : ℝ) (y z : ℂ) (h : (y - D) * (z - D) = 1) (i n : ℕ) :
    y ^ i * z ^ n = part D i n y + part D n i z - part D n i D := by
  have p0 : ∀ n y, part D 0 n y = (D:ℂ) ^ n := by simp [part, zc_zero]
  have p1 : ∀ i y, part D i 0 y = y ^ i := by
    intro i y; induction i with
    --> h : (y✝ - ↑D) * (z - ↑D) = 1  ⊢ part D 0 0 y = y ^ 0
    | zero => simp [p0]
    --> h : (y✝ - ↑D) * (z - ↑D) = 1;  ih : part D i 0 y = y ^ i  ⊢ part D (i + 1) 0 y = y ^ (i + 1)
    | succ i ih => simp [part_succ, ih, zc, pow_succ']
  have p2 : ∀ i n y, part D (i+1) (n+1) y = D * part D i (n+1) y + D * part D (i+1) n y - (D^2-1) * part D i n y := by
    intro i n y; induction i with
    --> h : (y✝ - ↑D) * (z - ↑D) = 1
    --> ⊢ part D (0 + 1) (n + 1) y = ↑D * part D 0 (n + 1) y + ↑D * part D (0 + 1) n y - (↑D ^ 2 - 1) * part D 0 n y
    | zero => rw [part_succ, part_succ, zc]; simp [p0, zc_zero]; /-> ⊢ y * ↑D ^ (n + 1) + (↑D * (↑D ^ (n + 1) + ↑(zc D n 1)) - (↑D ^ 2 - 1) * ↑D ^ n) = ↑D * ↑D ^ (n + 1) + ↑D * (y * ↑D ^ n + ↑(zc D n 1)) - (↑D ^ 2 - 1) * ↑D ^ n -/ ring
    | succ i ih =>
      --> h : (y✝ - ↑D) * (z - ↑D) = 1
      --> ih : part D (i + 1) (n + 1) y = ↑D * part D i (n + 1) y + ↑D * part D (i + 1) n y - (↑D ^ 2 - 1) * part D i n y
      --> ⊢ part D (i + 1 + 1) (n + 1) y = ↑D * part D (i + 1) (n + 1) y + ↑D * part D (i + 1 + 1) n y - (↑D ^ 2 - 1) * part D (i + 1) n y
      rw [part_succ D (i+1), part_succ D (i+1), zc]; push_cast
      --> ⊢ y * part D (i + 1) (n + 1) y + (↑D * (↑(zc D (n + 1) (i + 1)) + ↑(zc D n (i + 1 + 1))) - (↑D ^ 2 - 1) * ↑(zc D n (i + 1))) = ↑D * part D (i + 1) (n + 1) y + ↑D * (y * part D (i + 1) n y + ↑(zc D n (i + 1 + 1))) - (↑D ^ 2 - 1) * part D (i + 1) n y
      linear_combination y * ih - D * part_succ D i (n+1) y + (D^2-1) * part_succ D i n y
  induction i generalizing n with
  --> ⊢ y ^ 0 * z ^ n = part D 0 n y + part D n 0 z - part D n 0 ↑D
  | zero => simp [p0, p1]
  | succ i ih =>
    --> ih : ∀ (n : ℕ), y ^ i * z ^ n = part D i n y + part D n i z - part D n i ↑D
    --> ⊢ y ^ (i + 1) * z ^ n = part D (i + 1) n y + part D n (i + 1) z - part D n (i + 1) ↑D
    induction n with
    --> ⊢ y ^ (i + 1) * z ^ 0 = part D (i + 1) 0 y + part D 0 (i + 1) z - part D 0 (i + 1) ↑D
    | zero => simp [p0, p1]
    | succ n hn =>
      --> hn : y ^ (i + 1) * z ^ n = part D (i + 1) n y + part D n (i + 1) z - part D n (i + 1) ↑D
      --> ⊢ y ^ (i + 1) * z ^ (n + 1) = part D (i + 1) (n + 1) y + part D (n + 1) (i + 1) z - part D (n + 1) (i + 1) ↑D
      rw [p2, p2, p2]
      --> ⊢ y ^ (i + 1) * z ^ (n + 1) = ↑D * part D i (n + 1) y + ↑D * part D (i + 1) n y - (↑D ^ 2 - 1) * part D i n y + (↑D * part D n (i + 1) z + ↑D * part D (n + 1) i z - (↑D ^ 2 - 1) * part D n i z) - (↑D * part D n (i + 1) ↑D + ↑D * part D (n + 1) i ↑D - (↑D ^ 2 - 1) * part D n i ↑D)
      linear_combination D * hn + D * ih (n+1) - (D^2-1) * ih n + y ^ i * z ^ n * h

lemma curve_sum (D lam : ℝ) (M : ℕ) (x : ℕ → ℝ) (y z : ℂ) (h : (y - D) * (z - D) = 1) :
    ∑ i ∈ range M, ∑ n ∈ range M, (pw (pw lam i) n * x i * x n : ℝ) * (y ^ i * z ^ n) =
      ∑ k ∈ range M, bil (Gam D lam) M x x k * (y ^ k + z ^ k - (D:ℂ) ^ k) := by
  have a : ∀ y : ℂ, ∑ k ∈ range M, bil (Gam D lam) M x x k * y ^ k =
      ∑ i ∈ range M, ∑ n ∈ range M, (pw (pw lam i) n * x i * x n : ℝ) * part D i n y := by
    intro y
    --> h : (y✝ - ↑D) * (z - ↑D) = 1
    simp only [bil, Complex.ofReal_sum, sum_mul, part, mul_sum]
    --> ⊢ ∑ x_1 ∈ range M, ∑ x_2 ∈ range M, ∑ i ∈ range M, ↑(Gam D lam x_1 x_2 i * x x_2 * x i) * y ^ x_1 = ∑ x_1 ∈ range M, ∑ n ∈ range M, ∑ i ∈ range (x_1 + 1), ↑(pw (pw lam x_1) n * x x_1 * x n) * (↑(zc D n (x_1 - i)) * y ^ i)
    rw [sum_comm]; refine sum_congr rfl fun i hi => ?_
    --> i : ℕ;  hi : i ∈ range M
    --> ⊢ ∑ x_1 ∈ range M, ∑ i_1 ∈ range M, ↑(Gam D lam x_1 i i_1 * x i * x i_1) * y ^ x_1 = ∑ n ∈ range M, ∑ i_1 ∈ range (i + 1), ↑(pw (pw lam i) n * x i * x n) * (↑(zc D n (i - i_1)) * y ^ i_1)
    rw [sum_comm]; refine sum_congr rfl fun n _ => ?_
    --> n : ℕ;  x✝ : n ∈ range M  ⊢ ∑ x_1 ∈ range M, ↑(Gam D lam x_1 i n * x i * x n) * y ^ x_1 = …
    exact sum_cut (mem_range.1 hi) (fun k hk => by simp [Gam, show k ≤ i by omega]; /-> k : ℕ;  hk : k < i.succ  ⊢ ↑(pw (pw lam i) n) * ↑(zc D n (i - k)) * ↑(x i) * ↑(x n) * y ^ k = ↑(pw (pw lam i) n) * ↑(x i) * ↑(x n) * (↑(zc D n (i - k)) * y ^ k) -/ ring)
      fun k hk => by simp [Gam, show ¬ k ≤ i by omega]
  have b : ∀ y : ℂ, ∑ k ∈ range M, bil (Gam D lam) M x x k * y ^ k =
      ∑ i ∈ range M, ∑ n ∈ range M, (pw (pw lam i) n * x i * x n : ℝ) * part D n i y := by
    intro y; rw [a, sum_comm]
    --> h : (y✝ - ↑D) * (z - ↑D) = 1
    --> ⊢ ∑ y_1 ∈ range M, ∑ x_1 ∈ range M, ↑(pw (pw lam x_1) y_1 * x x_1 * x y_1) * part D x_1 y_1 y = …
    refine sum_congr rfl fun _ _ => sum_congr rfl fun _ _ => ?_
    --> x✝² : x✝³ ∈ range M;  x✝ : x✝¹ ∈ range M
    --> ⊢ ↑(pw (pw lam x✝¹) x✝³ * x x✝¹ * x x✝³) * part D x✝¹ x✝³ y = ↑(pw (pw lam x✝³) x✝¹ * x x✝³ * x x✝¹) * part D x✝¹ x✝³ y
    congr 2; unfold pw; /-> ⊢ (if x✝³ % 2 = 0 then 1 else if x✝¹ % 2 = 0 then 1 else lam) * x x✝¹ * x x✝³ = (if x✝¹ % 2 = 0 then 1 else if x✝³ % 2 = 0 then 1 else lam) * x x✝³ * x x✝¹ -/ split_ifs <;> ring
  simp only [partial_fractions D y z h, mul_add, mul_sub, sum_add_distrib, sum_sub_distrib]
  rw [a y, b z, b D]

/-- The coefficients of `(1 - c y / N) ^ N`. -/
def eN (c : ℝ) (N i : ℕ) : ℝ := N.choose i * (-c / N) ^ i

/-- For all large Trotter numbers, `x` solves the equation up to `η`. -/
def Resid (D lam c R : ℝ) (K : ℕ) (x : ℕ → ℝ) (η : ℝ) : Prop := ∀ᶠ N : ℕ in atTop,
  nrm R (N+1) (cut K (bil (Gam D lam) K x x) - bil (Gam D 1) (N+1) (eN c N) (eN c N)) < η

lemma eN_le {c : ℝ} (hc : 0 ≤ c) {N : ℕ} (hN : 0 < N) (i : ℕ) : |eN c N i| ≤ c ^ i / i.factorial := by
  have : (0:ℝ) < N := mod_cast hN
  simp only [eN, abs_mul, abs_pow, abs_div, abs_neg, Nat.abs_cast, abs_of_nonneg hc]
  --> ⊢ ↑(N.choose i) * (c / ↑N) ^ i ≤ c ^ i / ↑i.factorial
  grw [Nat.choose_le_pow_div (α := ℝ) i N]
  --> ⊢ ↑N ^ i / ↑i.factorial * (c / ↑N) ^ i ≤ c ^ i / ↑i.factorial
  apply le_of_eq; rw [div_pow]; /-> ⊢ ↑N ^ i / ↑i.factorial * (c ^ i / ↑N ^ i) = c ^ i / ↑i.factorial -/ field_simp

lemma nrm_exp {c R : ℝ} (hc : 0 ≤ c) (R0 : 0 < R) {p : ℕ → ℝ} (h : ∀ i, |p i| ≤ c ^ i / i.factorial) (M : ℕ) :
    nrm R M p ≤ Real.exp (c * R) := by
  refine le_trans (sum_le_sum fun i _ => ?_) (Real.sum_le_exp_of_nonneg (by positivity) M)
  --> i : ℕ;  x✝ : i ∈ range M  ⊢ |p i| * R ^ i ≤ (c * R) ^ i / ↑i.factorial
  grw [h]; apply le_of_eq; /-> ⊢ c ^ i / ↑i.factorial * R ^ i = (c * R) ^ i / ↑i.factorial -/ ring

lemma resid_of_exp {D lam c R η : ℝ} {K : ℕ} {x : ℕ → ℝ} (hR : |D| + 1 ≤ R) (hc : 0 ≤ c)
    (h : nrm R K (bil (Gam D lam) K x x - bil (Gam D 1) K (fun i => (-c) ^ i / i.factorial) (fun i => (-c) ^ i / i.factorial)) +
      2 * Real.exp (c * R) ^ 2 * ((c * R) ^ K / K.factorial) < η) : Resid D lam c R K x η := by
  have R0 : 0 < R := by linarith [abs_nonneg D]
  have du : Dual D R R := ⟨by linarith, by linarith, by nlinarith⟩
  set e : ℕ → ℝ := fun i => (-c) ^ i / i.factorial with he
  have l1 : ∀ i, Tendsto (fun N => eN c N i) atTop (𝓝 (e i)) := fun i =>
    ProbabilityTheory.tendsto_choose_mul_pow_atTop i (tendsto_const_nhds.congr' (by
      --> i : ℕ  ⊢ (fun x => -c) =ᶠ[atTop] fun n => ↑n * (-c / ↑n)
      filter_upwards [eventually_ne_atTop 0] with n hn; /-> n : ℕ;  hn : n ≠ 0  ⊢ -c = ↑n * (-c / ↑n) -/ field_simp))
  have l2 : Tendsto (fun N => nrm R K (eN c N - e)) atTop (𝓝 0) := by
    simpa [nrm] using tendsto_finset_sum (range K) fun i _ => (((l1 i).sub_const (e i)).abs).mul_const (R ^ i)
  filter_upwards [(l2.const_mul (2 * Real.exp (c * R))).eventually_lt_const (by simpa using sub_pos.2 h :
      _ < η - (nrm R K (bil (Gam D lam) K x x - bil (Gam D 1) K e e) + 2 * Real.exp (c * R) ^ 2 * ((c * R) ^ K / K.factorial))),
    eventually_gt_atTop K] with N h1 hN
  --> N : ℕ
  --> h1 : 2 * Real.exp (c * R) * nrm R K (eN c N - e) < η - (nrm R K (bil (Gam D lam) K x x - bil (Gam D 1) K e e) + 2 * Real.exp (c * R) ^ 2 * ((c * R) ^ K / ↑K.factorial))
  --> hN : K < N
  --> ⊢ nrm R (N + 1) (cut K (bil (Gam D lam) K x x) - bil (Gam D 1) (N + 1) (eN c N) (eN c N)) < η
  have hK : K ≤ N + 1 := by omega
  have n1 := nrm_exp hc R0 (eN_le hc (N := N) (by omega)) (N+1)
  --> n1 : nrm R (N + 1) (eN c N) ≤ Real.exp (c * R)
  have n2 : nrm R (N+1) (cut K e) ≤ _ := (nrm_cut hK).trans_le
    (nrm_exp hc R0 (fun i => by simp [e, abs_div, abs_of_nonneg hc]) K)
  --> n2 : nrm R (N + 1) (cut K e) ≤ Real.exp (c * R)
  have n3 : nrm R (N+1) (eN c N - cut K e) ≤ nrm R K (eN c N - e) + (c * R) ^ K / K.factorial * Real.exp (c * R) := by
    obtain ⟨m, hm⟩ := Nat.exists_eq_add_of_le hK
    --> m : ℕ;  hm : N + 1 = K + m
    rw [hm, nrm, sum_range_add]
    --> ⊢ ∑ x ∈ range K, |(eN c N - cut K e) x| * R ^ x + ∑ x ∈ range m, |(eN c N - cut K e) (K + x)| * R ^ (K + x) ≤ …
    refine add_le_add (le_of_eq (sum_congr rfl fun k hk => by simp [cut, mem_range.1 hk])) ?_
    --> ⊢ ∑ x ∈ range m, |(eN c N - cut K e) (K + x)| * R ^ (K + x) ≤ (c * R) ^ K / ↑K.factorial * Real.exp (c * R)
    grw [← Real.sum_le_exp_of_nonneg (by positivity) m, mul_sum]
    --> ⊢ … ≤ ∑ i ∈ range m, (c * R) ^ K / ↑K.factorial * ((c * R) ^ i / ↑i.factorial)
    refine sum_le_sum fun i _ => ?_
    --> i : ℕ;  x✝ : i ∈ range m
    --> ⊢ |(eN c N - cut K e) (K + i)| * R ^ (K + i) ≤ (c * R) ^ K / ↑K.factorial * ((c * R) ^ i / ↑i.factorial)
    have : (K.factorial * i.factorial : ℝ) ≤ (K + i).factorial :=
      mod_cast Nat.le_of_dvd (Nat.factorial_pos _) (Nat.factorial_mul_factorial_dvd_factorial_add K i)
    rw [Pi.sub_apply, cut, if_neg (by omega), sub_zero]
    --> ⊢ |eN c N (K + i)| * R ^ (K + i) ≤ (c * R) ^ K / ↑K.factorial * ((c * R) ^ i / ↑i.factorial)
    grw [eN_le hc (by omega), ← this]; apply le_of_eq; /-> ⊢ c ^ (K + i) / (↑K.factorial * ↑i.factorial) * R ^ (K + i) = … -/ ring
  have : cut K (bil (Gam D lam) K x x) - bil (Gam D 1) (N+1) (eN c N) (eN c N) =
      cut K (bil (Gam D lam) K x x - bil (Gam D 1) K e e) - bil (Gam D 1) (N+1) (eN c N - cut K e) (eN c N) -
        bil (Gam D 1) (N+1) (cut K e) (eN c N - cut K e) := by
    simp only [bil_sub_l, bil_sub_r, bil_cut hK]
    --> ⊢ … = … - (bil (Gam D 1) (N + 1) (eN c N) (eN c N) - bil (Gam D 1) (N + 1) (cut K e) (eN c N)) - (bil (Gam D 1) (N + 1) (cut K e) (eN c N) - cut K (bil (Gam D 1) K e e))
    ext k; simp only [cut, Pi.sub_apply]; /-> k : ℕ  ⊢ (if k < K then bil (Gam D lam) K x x k else 0) - bil (Gam D 1) (N + 1) (eN c N) (eN c N) k = (if k < K then bil (Gam D lam) K x x k - bil (Gam D 1) K e e k else 0) - (bil (Gam D 1) (N + 1) (eN c N) (eN c N) k - bil (Gam D 1) (N + 1) (cut K e) (eN c N) k) - (bil (Gam D 1) (N + 1) (cut K e) (eN c N) k - if k < K then bil (Gam D 1) K e e k else 0) -/ split_ifs <;> ring
  have n4 : 0 ≤ nrm R (N+1) (eN c N - cut K e) := nrm_nonneg R0
  rw [this]
  --> ⊢ nrm R (N + 1) (cut K (bil (Gam D lam) K x x - bil (Gam D 1) K e e) - bil (Gam D 1) (N + 1) (eN c N - cut K e) (eN c N) - bil (Gam D 1) (N + 1) (cut K e) (eN c N - cut K e)) < η
  grw [nrm_sub R0, nrm_sub R0, nrm_cut hK, Gam_le du (by simp), Gam_le du (by simp), n1, n2]
  --> ⊢ nrm R K … + nrm R (N + 1) (eN c N - cut K e) * Real.exp (c * R) + Real.exp (c * R) * nrm R (N + 1) (eN c N - cut K e) < η
  nlinarith [mul_le_mul_of_nonneg_left n3 (Real.exp_pos (c * R)).le]

end XXZ
end

/-! ## The XXZ chain as a ring of site tensors -/
noncomputable section
namespace XXZ
open Finset Matrix Filter Topology
attribute [-simp] Matrix.cons_val
attribute [local simp] Matrix.cons_val_two Matrix.cons_val_three

def LopN (l l3 m : ℝ) (b s t : ℕ) : ℝ :=
  if b = 0 then (if s = t then 1 else 0) else if b = 1 then (if s < t then l else 0)
  else if b = 2 then (if t < s then l else 0) else (if s = t then l3 * (1 / 2 - s - m) else 0)
def RopN (D h l l3 m : ℝ) (b s t : ℕ) : ℝ :=
  if b = 0 then (if s = t then D * m ^ 2 + (h - 2 * D * m) * (1 / 2 - s) else 0)
  else if b = 1 then (if t < s then -1 / (2 * l) else 0)
  else if b = 2 then (if s < t then -1 / (2 * l) else 0) else (if s = t then -D * (1 / 2 - s - m) / l3 else 0)
def ofN (f : ℕ → ℕ → ℕ → ℝ) (b : Fin 4) : M2 ℝ := .of fun s t => f b s t

def G0 (l l3 m : ℝ) : Fin 4 → M2 ℝ :=
  ![!![0, -1; 1, 0], !![0, 0; 0, l], !![-l, 0; 0, 0], !![0, l3 * (1/2 + m); l3 * (1/2 - m), 0]]
def G1 (D m : ℝ) : Fin 4 → M2 ℝ := ![!![0, -D * m * (1/2 + m); -D * m * (1/2 - m), 0], 0, 0, 0]
def H0 (l l3 m : ℝ) : Fin 4 → M2 ℝ :=
  ![!![0, m - 1/2; m + 1/2, 0], !![0, 0; 0, 1/l], !![-1/l, 0; 0, 0], !![0, 1/l3; 1/l3, 0]]
def H1 (D l3 m : ℝ) : Fin 4 → M2 ℝ := ![0, 0, 0, !![0, D * m * (m - 1/2) / l3; D * m * (m + 1/2) / l3, 0]]

def rawSite (D h e : ℝ) := rawT D (e / 4) (Real.exp (e * (D / 4 + h / 2))) (Real.exp (e * (D / 4 + h / 2 - h))) 0

def siteT (D h l l3 m e : ℝ) : Ten :=
  gaugeT (.of fun a c => G0 l l3 m a c.1 c.2 + e * G1 D m a c.1 c.2)
    (.of fun c a => H0 l l3 m a c.1 c.2 + e * H1 D l3 m a c.1 c.2) (rawSite D h e)

def raw0 (a b : Fin 2 × Fin 2) (i j : Fin 2) : ℝ :=
  if j = a.2 then !![0, 1; -1, 0] i a.1 * !![0, -1; 1, 0] b.1 b.2 else 0
def raw1 (D h : ℝ) : Fin 2 → Fin 2 → Fin 2 → Fin 2 → M2 ℝ :=
  ![![![![!![-1/4, 0; 0, -1/4], !![0, 0; -h/2, 0]], ![!![0, 0; h/2, 0], !![0, 0; 0, 0]]],
    ![![!![0, -1/4; 0, 0], !![0, 0; 0, -D/4 - h/2]], ![!![0, 0; 0, -D/4 + h/2], !![0, 0; 1/4, 0]]]],
    ![![![!![0, 1/4; 0, 0], !![-D/4 - h/2, 0; 0, 0]], ![!![-D/4 + h/2, 0; 0, 0], !![0, 0; -1/4, 0]]],
    ![![!![0, 0; 0, 0], !![0, -h/2; 0, 0]], ![!![0, h/2; 0, 0], !![-1/4, 0; 0, -1/4]]]]]

lemma rawSite_zero (D h : ℝ) : ∀ a b i j, rawSite D h 0 a b i j = raw0 a b i j := by
  simp [Fin.forall_fin_two, rawSite, rawT, raw0, lax, wa, wb]

lemma rawSite_an (D h : ℝ) : ∀ a b i j, AnalyticAt ℝ (fun e => rawSite D h e a b i j) 0 := by
  have : ∀ f1 f2 f3 f4 : ℝ → ℝ, AnalyticAt ℝ f1 0 → AnalyticAt ℝ f2 0 → AnalyticAt ℝ f3 0 → AnalyticAt ℝ f4 0 →
      ∀ i j s t, AnalyticAt ℝ (fun q => lax D (f1 q) (f2 q) (f3 q) (f4 q) 0 i j s t) 0 := by
    intro f1 f2 f3 f4 _ _ _ _
    --> f1 f2 f3 f4 : ℝ → ℝ;  a✝³ : AnalyticAt ℝ f1 0;  a✝² : AnalyticAt ℝ f2 0;  a✝¹ : AnalyticAt ℝ f3 0
    --> a✝ : AnalyticAt ℝ f4 0
    simp only [Fin.forall_fin_two, lax, wa, wb, of_apply, cons_val_zero, cons_val_one]
    and_intros <;> fun_prop
  intro a b i j
  --> a b : Fin 2 × Fin 2;  i j : Fin 2
  simp only [rawSite, rawT, of_apply]
  --> ⊢ AnalyticAt ℝ (fun e => ∑ m, lax D (-Real.exp (e * (D / 4 + h / 2))) (-Real.exp (e * (D / 4 + h / 2 - h))) (D - (D ^ 2 - 1) * (e / 4)) (1 - D * (e / 4)) 0 i m a.1 b.1 * lax D 1 1 1 (e / 4) 0 m j a.2 b.2) 0
  refine Finset.analyticAt_fun_sum _ fun _ _ => AnalyticAt.fun_mul ?_ ?_ <;> apply this <;> fun_prop

lemma rawSite_der (D h : ℝ) (a b i j) : HasDerivAt (fun e => rawSite D h e a b i j) (raw1 D h a.1 a.2 b.1 b.2 i j) 0 := by
  have key : ∀ (f : ℝ → ℝ) (c d : ℝ), DifferentiableAt ℝ f 0 → c * f 0 + deriv f 0 / 4 = d → HasDerivAt (fun e => Real.exp (e * c) * f (e / 4)) d 0 := by
    rintro f c _ hf rfl
    --> f : ℝ → ℝ;  c : ℝ;  hf : DifferentiableAt ℝ f 0
    --> ⊢ HasDerivAt (fun e => Real.exp (e * c) * f (e / 4)) (c * f 0 + deriv f 0 / 4) 0
    refine ((((hasDerivAt_id' (0:ℝ)).mul_const c).exp).fun_mul
      (hf.hasDerivAt.comp_of_eq 0 ((hasDerivAt_id' (0:ℝ)).div_const 4) (by simp))).congr_deriv ?_
    --> ⊢ Real.exp (0 * c) * (1 * c) * (f ∘ fun x => x / 4) 0 + Real.exp (0 * c) * (deriv f 0 * (1 / 4)) = c * f 0 + deriv f 0 / 4
    simp; /-> ⊢ deriv f 0 * 4⁻¹ = deriv f 0 / 4 -/ ring
  have e : ∀ e, rawSite D h e a b i j = Real.exp (e * (D / 4 + h / 2 - i.1 * h)) * rawT D (e / 4) 1 1 0 a b i j := by
    intro e
    --> e : ℝ
    have : ∀ (k0 k1 x0 x1 : ℝ) i m s t, lax D (-k0) (-k1) x0 x1 0 i m s t = ![k0, k1] i * lax D (-1) (-1) x0 x1 0 i m s t := by
      simp [Fin.forall_fin_two, lax]; intros; /-> ⊢ -(k0✝ * (x0✝ ^ 2 - (D ^ 2 - 1) * x1✝ ^ 2)) = k0✝ * ((D ^ 2 - 1) * x1✝ ^ 2 - x0✝ ^ 2) -/ ring
    simp only [rawSite, rawT, of_apply, this (Real.exp _), Finset.mul_sum, mul_assoc]
    --> ⊢ ∑ x, ![Real.exp (e * (D / 4 + h / 2)), Real.exp (e * (D / 4 + h / 2 - h))] i * (lax D (-1) (-1) (D - (D ^ 2 - 1) * (e / 4)) (1 - D * (e / 4)) 0 i x a.1 b.1 * lax D 1 1 1 (e / 4) 0 x j a.2 b.2) = ∑ i_1, … * (lax D (-1) (-1) (D - (D ^ 2 - 1) * (e / 4)) (1 - D * (e / 4)) 0 i i_1 a.1 b.1 * lax D 1 1 1 (e / 4) 0 i_1 j a.2 b.2)
    fin_cases i <;> simp
  simp only [e]
  --> ⊢ HasDerivAt (fun e => Real.exp (e * (D / 4 + h / 2 - ↑↑i * h)) * rawT D (e / 4) 1 1 0 a b i j) (raw1 D h a.1 a.2 b.1 b.2 i j) 0
  clear e
  refine (fun h => key (fun θ => rawT D θ 1 1 0 a b i j) _ _ (And.left h) (And.right h)) ?_
  --> ⊢ DifferentiableAt ℝ (fun θ => rawT D θ 1 1 0 a b i j) 0 ∧ (D / 4 + h / 2 - ↑↑i * h) * rawT D 0 1 1 0 a b i j + deriv (fun θ => rawT D θ 1 1 0 a b i j) 0 / 4 = raw1 D h a.1 a.2 b.1 b.2 i j
  clear key
  revert a b i j
  --> ⊢ ∀ (a b : Fin 2 × Fin 2) (i j : Fin 2), …
  simp only [Prod.forall, Fin.forall_fin_two, raw1, rawT, lax, wa, wb, of_apply, Fin.sum_univ_two,
    cons_val_zero, cons_val_one, mul_zero, zero_mul, add_zero, zero_add]
  and_intros
  --> ⊢ DifferentiableAt ℝ (fun θ => -1 * (D * (0 - (1 - D * θ)) + (D - (D ^ 2 - 1) * θ) - 0) * (1 * (D * (0 - θ) + 1 - 0))) 0
  all_goals first | fun_prop | (simp (disch := fun_prop) only [deriv_fun_mul, deriv_fun_add, deriv_fun_sub, deriv_const', deriv_id'', sq]; norm_num; try ring)

lemma site_xxz (D h l l3 m : ℝ) (hl : l ≠ 0) (hl3 : l3 ≠ 0) :
    Site (siteT D h l l3 m) (ofN (LopN l l3 m)) (ofN (RopN D h l l3 m)) := by
  refine ⟨fun a b s t => ?_, fun a b s t => ?_, ?_, fun b s t => ?_⟩
  --> a b : Fin 4;  s t : Fin 2  ⊢ AnalyticAt ℝ (fun e => siteT D h l l3 m e a b s t) 0
  · simp only [siteT, gaugeT, of_apply]
    --> ⊢ AnalyticAt ℝ (fun e => ∑ d, ∑ c, (G0 l l3 m a c.1 c.2 + e * G1 D m a c.1 c.2) * rawSite D h e c d s t * (H0 l l3 m b d.1 d.2 + e * H1 D l3 m b d.1 d.2)) 0
    refine Finset.analyticAt_fun_sum _ fun d _ => Finset.analyticAt_fun_sum _ fun c _ => ?_
    --> d : Fin 2 × Fin 2;  x✝¹ : d ∈ univ;  c : Fin 2 × Fin 2;  x✝ : c ∈ univ  ⊢ AnalyticAt ℝ (fun e => …) 0
    have := rawSite_an D h c d s t
    --> this : AnalyticAt ℝ (fun e => rawSite D h e c d s t) 0
    exact ((by fun_prop : AnalyticAt ℝ (fun e => G0 l l3 m a c.1 c.2 + e * G1 D m a c.1 c.2) 0).fun_mul this).fun_mul (by fun_prop)
  --> a b : Fin 4;  s t : Fin 2
  --> ⊢ siteT D h l l3 m 0 a b s t = if b = 0 then ofN (LopN l l3 m) a s t else 0
  · simp only [siteT, gaugeT, of_apply, rawSite_zero, Fintype.sum_prod_type, Fin.sum_univ_two, zero_mul, add_zero]
    fin_cases s <;> fin_cases t <;> simp [raw0] <;> fin_cases a <;> fin_cases b <;> simp [G0, H0, ofN, LopN] <;> ring
  --> ⊢ ofN (LopN l l3 m) 0 = 1
  · ext s t; /-> s t : Fin 2  ⊢ ofN (LopN l l3 m) 0 s t = 1 s t -/ simp [ofN, LopN, Matrix.one_apply, Fin.val_inj]
  --> b : Fin 4;  s t : Fin 2
  --> ⊢ deriv (fun e => siteT D h l l3 m e 0 b s t) 0 = ofN (RopN D h l l3 m) b s t
  · have lin : ∀ a b : ℝ, HasDerivAt (fun e => a + e * b) b 0 := fun a b => (hasDerivAt_mul_const b).const_add a
    simp only [siteT, gaugeT, of_apply]
    --> ⊢ deriv (fun e => ∑ d, ∑ c, (G0 l l3 m 0 c.1 c.2 + e * G1 D m 0 c.1 c.2) * rawSite D h e c d s t * (H0 l l3 m b d.1 d.2 + e * H1 D l3 m b d.1 d.2)) 0 = ofN (RopN D h l l3 m) b s t
    refine (HasDerivAt.fun_sum fun d _ => HasDerivAt.fun_sum fun c _ =>
      ((lin _ _).fun_mul (rawSite_der D h c d s t)).fun_mul (lin _ _)).deriv.trans ?_
    --> ⊢ ∑ i, ∑ i_1, ((G1 D m 0 i_1.1 i_1.2 * rawSite D h 0 i_1 i s t + (G0 l l3 m 0 i_1.1 i_1.2 + 0 * G1 D m 0 i_1.1 i_1.2) * raw1 D h i_1.1 i_1.2 i.1 i.2 s t) * (H0 l l3 m b i.1 i.2 + 0 * H1 D l3 m b i.1 i.2) + (G0 l l3 m 0 i_1.1 i_1.2 + 0 * G1 D m 0 i_1.1 i_1.2) * rawSite D h 0 i_1 i s t * H1 D l3 m b i.1 i.2) = ofN (RopN D h l l3 m) b s t
    simp only [rawSite_zero, Fintype.sum_prod_type, Fin.sum_univ_two, zero_mul, add_zero]
    simp [G0, G1]
    fin_cases s <;> fin_cases t <;> simp [raw0, raw1] <;> fin_cases b <;> simp [H1, H0, ofN, RopN] <;> ring

lemma spin_mul {Λ : Type} [Fintype Λ] [DecidableEq Λ] (a : Fin 3) {x y : Λ} (h : y ≠ x) :
    spin a x * spin a y = bondOp x y (spinMatrix a) (spinMatrix a) := by
  ext s t
  --> s t : Λ → Fin 2  ⊢ (spin a x * spin a y) s t = bondOp x y (spinMatrix a) (spinMatrix a) s t
  rw [Matrix.mul_apply, Fintype.sum_eq_single (Function.update s x (t x))]
  --> ⊢ spin a x s (Function.update s x (t x)) * spin a y (Function.update s x (t x)) t = …
  · have e : (∀ z, z ≠ y → Function.update s x (t x) z = t z) ↔ ∀ z, z ≠ x → z ≠ y → s z = t z := by grind
    simp only [spin, bondOp, of_apply, e]
    --> ⊢ ((if ∀ (y : Λ), y ≠ x → s y = Function.update s x (t x) y then spinMatrix a (s x) (Function.update s x (t x) x) else 0) * if ∀ (z : Λ), z ≠ x → z ≠ y → s z = t z then spinMatrix a (Function.update s x (t x) y) (t y) else 0) = if ∀ (z : Λ), z ≠ x → z ≠ y → s z = t z then spinMatrix a (s x) (t x) * spinMatrix a (s y) (t y) else 0
    rw [if_pos (by grind)]; /-> ⊢ (spinMatrix a (s x) (Function.update s x (t x) x) * if ∀ (z : Λ), z ≠ x → z ≠ y → s z = t z then spinMatrix a (Function.update s x (t x) y) (t y) else 0) = if ∀ (z : Λ), z ≠ x → z ≠ y → s z = t z then spinMatrix a (s x) (t x) * spinMatrix a (s y) (t y) else 0 -/ simp [h]
  --> ⊢ ∀ (x_1 : Λ → Fin 2), x_1 ≠ Function.update s x (t x) → spin a x s x_1 * spin a y x_1 t = 0
  · intro u hu
    --> u : Λ → Fin 2;  hu : u ≠ Function.update s x (t x)  ⊢ spin a x s u * spin a y u t = 0
    simp only [spin, of_apply]
    --> ⊢ ((if ∀ (y : Λ), y ≠ x → s y = u y then spinMatrix a (s x) (u x) else 0) * if ∀ (y_1 : Λ), y_1 ≠ y → u y_1 = t y_1 then spinMatrix a (u y) (t y) else 0) = 0
    split_ifs with h1 h2 <;> try simp
    --> h1 : ∀ (y : Λ), y ≠ x → s y = u y;  h2 : ∀ (y_1 : Λ), y_1 ≠ y → u y_1 = t y_1
    --> ⊢ spinMatrix a (s x) (u x) = 0 ∨ spinMatrix a (u y) (t y) = 0
    exact absurd (funext fun z => by grind) hu

lemma spin_one {Λ : Type} [Fintype Λ] [DecidableEq Λ] (a : Fin 3) {x y : Λ} (h : y ≠ x) :
    spin a x = bondOp x y (spinMatrix a) 1 ∧ spin a y = bondOp x y 1 (spinMatrix a) := by
  constructor <;> ext s t <;> simp only [spin, bondOp, of_apply, Matrix.one_apply] <;> split_ifs <;> grind

lemma ham_eq (L : ℕ) [NeZero L] (h1 : (1 : ZMod L) ≠ 0) (l l3 m : ℝ) (hl : l ≠ 0) (hl3 : l3 ≠ 0) :
    hamiltonian L = -(∑ x : ZMod L, ∑ b, bondOp x (x+1) (ofN (RopN anisotropy field l l3 m) b) (ofN (LopN l l3 m) b)).map Complex.ofReal := by
  have tel : ∑ x : ZMod L, (anisotropy * m) • (spin 2 x - spin 2 (x+1)) = 0 := by
    rw [← Finset.smul_sum, sum_sub_distrib, ← Equiv.sum_comp (Equiv.addRight 1)]; /-> ⊢ (anisotropy * m) • (∑ i, spin 2 ((Equiv.addRight 1) i) - ∑ x, spin 2 (x + 1)) = 0 -/ simp
  rw [← add_zero (hamiltonian L), ← tel, hamiltonian, ← sum_add_distrib]
  --> ⊢ ∑ x, (spin 0 x * spin 0 (x + 1) + spin 1 x * spin 1 (x + 1) + anisotropy • (spin 2 x * spin 2 (x + 1)) - field • spin 2 x + (anisotropy * m) • (spin 2 x - spin 2 (x + 1))) = …
  ext s t
  --> s t : ZMod L → Fin 2  ⊢ (∑ x, …) s t = (-…) s t
  simp only [Matrix.neg_apply, map_apply, Matrix.sum_apply, Complex.ofReal_sum]
  --> ⊢ ∑ c, (spin 0 c * spin 0 (c + 1) + spin 1 c * spin 1 (c + 1) + anisotropy • (spin 2 c * spin 2 (c + 1)) - field • spin 2 c + (anisotropy * m) • (spin 2 c - spin 2 (c + 1))) s t = -∑ x, ∑ i, ↑(bondOp x (x + 1) (ofN (RopN anisotropy field l l3 m) i) (ofN (LopN l l3 m) i) s t)
  rw [← sum_neg_distrib]
  --> ⊢ ∑ c, (spin 0 c * spin 0 (c + 1) + spin 1 c * spin 1 (c + 1) + anisotropy • (spin 2 c * spin 2 (c + 1)) - field • spin 2 c + (anisotropy * m) • (spin 2 c - spin 2 (c + 1))) s t = ∑ x, -∑ i, ↑(bondOp x (x + 1) (ofN (RopN anisotropy field l l3 m) i) (ofN (LopN l l3 m) i) s t)
  refine sum_congr rfl fun x _ => ?_
  --> x : ZMod L;  x✝ : x ∈ univ
  --> ⊢ (spin 0 x * spin 0 (x + 1) + spin 1 x * spin 1 (x + 1) + anisotropy • (spin 2 x * spin 2 (x + 1)) - field • spin 2 x + (anisotropy * m) • (spin 2 x - spin 2 (x + 1))) s t = …
  have hx : x + 1 ≠ x := by simpa
  simp only [spin_mul _ hx]
  --> ⊢ (bondOp x (x + 1) (spinMatrix 0) (spinMatrix 0) + bondOp x (x + 1) (spinMatrix 1) (spinMatrix 1) + anisotropy • bondOp x (x + 1) (spinMatrix 2) (spinMatrix 2) - field • spin 2 x + …) s t = …
  rw [(spin_one 2 hx).1, (spin_one 2 hx).2]
  --> ⊢ (… - field • bondOp x (x + 1) (spinMatrix 2) 1 + (anisotropy * m) • (bondOp x (x + 1) (spinMatrix 2) 1 - bondOp x (x + 1) 1 (spinMatrix 2))) s t = …
  simp only [Matrix.add_apply, Matrix.sub_apply, Matrix.smul_apply, bondOp, of_apply]
  have a : (l:ℂ) ≠ 0 := mod_cast hl
  have b : (l3:ℂ) ≠ 0 := mod_cast hl3
  split_ifs; swap; /-> h✝ : ¬∀ (z : ZMod L), z ≠ x → z ≠ x + 1 → s z = t z  ⊢ 0 + 0 + anisotropy • 0 - field • 0 + (anisotropy * m) • (0 - 0) = -∑ x, ↑0 -/ simp
  --> h✝ : ∀ (z : ZMod L), z ≠ x → z ≠ x + 1 → s z = t z  ⊢ (long)
  generalize s x = p, t x = q, s (x+1) = u, t (x+1) = v
  --> p q u v : Fin 2
  --> ⊢ spinMatrix 0 p q * spinMatrix 0 u v + spinMatrix 1 p q * spinMatrix 1 u v + anisotropy • (spinMatrix 2 p q * spinMatrix 2 u v) - field • (spinMatrix 2 p q * 1 u v) + (anisotropy * m) • (spinMatrix 2 p q * 1 u v - 1 p q * spinMatrix 2 u v) = -∑ x, ↑(ofN (RopN anisotropy field l l3 m) x p q * ofN (LopN l l3 m) x u v)
  fin_cases p <;> fin_cases q <;> fin_cases u <;> fin_cases v <;>
    simp [Fin.sum_univ_four, ofN, LopN, RopN, spinMatrix] <;> field_simp <;> (try simp only [Complex.I_sq]) <;> ring

open scoped Matrix.Norms.Operator in
lemma trace_exp_map {V : Type} [Fintype V] [DecidableEq V] (X : Matrix V V ℝ) (c : ℝ) :
    (NormedSpace.exp ((-1 / c) • -X.map Complex.ofReal)).trace.re = (NormedSpace.exp ((1 / c) • X)).trace := by
  have := NormedSpace.map_exp (Complex.ofRealHom.mapMatrix (m := V)) (continuous_id.matrix_map Complex.continuous_ofReal) ((1 / c) • X)
  --> this : Complex.ofRealHom.mapMatrix (NormedSpace.exp ((1 / c) • X)) = NormedSpace.exp (Complex.ofRealHom.mapMatrix ((1 / c) • X))
  rw [show (-1 / c) • -X.map Complex.ofReal = Complex.ofRealHom.mapMatrix ((1 / c) • X) by ext; simp; /-> i✝ j✝ : V  ⊢ -(-1 / ↑c * ↑(X i✝ j✝)) = (↑c)⁻¹ * ↑(X i✝ j✝) -/ ring]
  --> ⊢ (NormedSpace.exp (Complex.ofRealHom.mapMatrix ((1 / c) • X))).trace.re = (NormedSpace.exp ((1 / c) • X)).trace
  refine (congrArg (fun A : Matrix V V ℂ => A.trace.re) this.symm).trans ?_
  --> ⊢ (Complex.ofRealHom.mapMatrix (NormedSpace.exp ((1 / c) • X))).trace.re = (NormedSpace.exp ((1 / c) • X)).trace
  exact Complex.re_sum _ _

lemma freeEnergy_eq (n : ℕ) (l l3 m : ℝ) (hl : l ≠ 0) (hl3 : l3 ≠ 0) : freeEnergy (n+2) = -temperature * Real.log
    (ringZ (1 / temperature) n (fun _ => ofN (LopN l l3 m)) (fun _ => ofN (RopN anisotropy field l l3 m))) := by
  rw [freeEnergy, ham_eq (n+2) (show (1 : Fin (n+2)) ≠ 0 by simp) l l3 m hl hl3, trace_exp_map]; /-> ⊢ -temperature * Real.log (NormedSpace.exp ((1 / temperature) • ∑ x, ∑ b, bondOp x (x + 1) (ofN (RopN anisotropy field l l3 m) b) (ofN (LopN l l3 m) b))).trace = … -/ rfl

lemma pow_dom {a b c : ℝ} (a0 : 0 ≤ a) (b0 : 0 ≤ b) (ha : a < c) (hb : b < c) (C : ℝ) :
    ∀ᶠ L : ℕ in atTop, a ^ L + C * b ^ L < c ^ L := by
  have c0 := a0.trans_lt ha
  --> c0 : 0 < c
  have := (tendsto_pow_atTop_nhds_zero_of_lt_one (div_nonneg a0 c0.le) ((div_lt_one c0).2 ha)).add
    ((tendsto_pow_atTop_nhds_zero_of_lt_one (div_nonneg b0 c0.le) ((div_lt_one c0).2 hb)).const_mul C)
  --> this : Tendsto (fun x => (a / c) ^ x + C * (b / c) ^ x) atTop (𝓝 (0 + C * 0))
  filter_upwards [this.eventually_lt_const (u := 1) (by simp)] with L h
  --> L : ℕ;  h : (a / c) ^ L + C * (b / c) ^ L < 1
  rwa [div_pow, div_pow, ← mul_div_assoc, ← add_div, div_lt_one (by positivity)] at h

lemma claims_of_bounds {Z : ℕ → ℝ} (hZ : ∀ n, freeEnergy (n+2) = -temperature * Real.log (Z n)) (T0 : 0 < temperature)
    {lo hi ρ C : ℝ} (lo0 : 0 ≤ lo) (hi0 : 0 ≤ hi) (ρ0 : 0 ≤ ρ)
    (h : ∀ n, lo ^ (n+2) - C * ρ ^ (n+2) ≤ Z n ∧ Z n ≤ hi ^ (n+2) + C * ρ ^ (n+2)) (b : ℝ) :
    (b ≤ 0 → hi < Real.exp (-b / temperature) → ρ < Real.exp (-b / temperature) → Claim b) ∧
    (Real.exp (-b / temperature) < lo → ρ < lo → ¬Claim b) := by
  constructor
  --> ⊢ b ≤ 0 → hi < Real.exp (-b / temperature) → ρ < Real.exp (-b / temperature) → Claim b
  · intro b0 h1 h2
    --> b0 : b ≤ 0;  h1 : hi < Real.exp (-b / temperature);  h2 : ρ < Real.exp (-b / temperature)
    filter_upwards [pow_dom hi0 ρ0 h1 h2 C, eventually_ge_atTop 2] with L hL L2 _
    --> L : ℕ;  hL : hi ^ L + C * ρ ^ L < Real.exp (-b / temperature) ^ L;  L2 : 2 ≤ L
    --> ⊢ ↑L * b ≤ freeEnergy L
    obtain ⟨n, rfl⟩ := Nat.exists_eq_add_of_le' L2
    --> n : ℕ;  hL : hi ^ (n + 2) + C * ρ ^ (n + 2) < Real.exp (-b / temperature) ^ (n + 2);  L2 : 2 ≤ n + 2
    --> ⊢ ↑(n + 2) * b ≤ freeEnergy (n + 2)
    have : Real.log (Z n) ≤ (n+2 : ℕ) * (-b / temperature) := by
      by_cases z : Z n = 0
      --> z : Z n = 0
      · rw [z, Real.log_zero]; have := neg_nonneg.2 b0; /-> this : 0 ≤ -b  ⊢ 0 ≤ ↑(n + 2) * (-b / temperature) -/ positivity
      --> z : ¬Z n = 0
      rw [← Real.log_abs, Real.log_le_iff_le_exp (abs_pos.2 z), Real.exp_nat_mul, abs_le]
      --> ⊢ -Real.exp (-b / temperature) ^ (n + 2) ≤ Z n ∧ Z n ≤ Real.exp (-b / temperature) ^ (n + 2)
      constructor <;> linarith [(h n).1, (h n).2, pow_nonneg lo0 (n+2), pow_nonneg hi0 (n+2)]
    rw [← mul_div_assoc, le_div_iff₀ T0] at this
    --> this : Real.log (Z n) * temperature ≤ ↑(n + 2) * -b
    rw [hZ]; /-> ⊢ ↑(n + 2) * b ≤ -temperature * Real.log (Z n) -/ linarith
  --> ⊢ Real.exp (-b / temperature) < lo → ρ < lo → ¬Claim b
  · intro h1 h2 cl
    --> h1 : Real.exp (-b / temperature) < lo;  h2 : ρ < lo;  cl : Claim b  ⊢ False
    obtain ⟨L, hL, L2, c⟩ := ((pow_dom (Real.exp_pos _).le ρ0 h1 h2 C).and ((eventually_ge_atTop 2).and cl)).exists
    --> L : ℕ;  hL : Real.exp (-b / temperature) ^ L + C * ρ ^ L < lo ^ L;  L2 : 2 ≤ L
    --> c : ∀ [inst : NeZero L], ↑L * b ≤ freeEnergy L
    obtain ⟨n, rfl⟩ := Nat.exists_eq_add_of_le' L2
    --> n : ℕ;  hL : Real.exp (-b / temperature) ^ (n + 2) + C * ρ ^ (n + 2) < lo ^ (n + 2);  L2 : 2 ≤ n + 2
    --> c : ∀ [inst : NeZero (n + 2)], ↑(n + 2) * b ≤ freeEnergy (n + 2)
    have := Real.log_lt_log (by positivity) (show Real.exp (-b / temperature) ^ (n+2) < Z n by linarith [(h n).1])
    --> this : Real.log (Real.exp (-b / temperature) ^ (n + 2)) < Real.log (Z n)
    rw [Real.log_pow, Real.log_exp, ← mul_div_assoc, div_lt_iff₀ T0] at this
    --> this : ↑(n + 2) * -b < Real.log (Z n) * temperature
    have c := @c inferInstance
    --> c : ↑(n + 2) * b ≤ freeEnergy (n + 2)
    rw [hZ] at c; /-> c : ↑(n + 2) * b ≤ -temperature * Real.log (Z n) -/ linarith

lemma exists_below {z w c : ℝ} (k : ℕ) (c0 : 0 < c) (h : z < w + (c ^ k) ^ 2) : ∃ ρ, 0 < ρ ∧ ρ < c ∧ z < w + (ρ ^ k) ^ 2 := by
  obtain ⟨ρ, a, b, c⟩ := ((eventually_gt_nhds c0).and
    (((by fun_prop : Continuous fun ρ : ℝ => w + (ρ ^ k) ^ 2).tendsto c).eventually_const_lt h)).exists_lt
  --> c0 : 0 < c✝;  h : z < w + (c✝ ^ k) ^ 2;  ρ : ℝ;  a : ρ < c✝;  b : 0 < ρ;  c : z < w + (ρ ^ k) ^ 2
  --> ⊢ ∃ ρ, 0 < ρ ∧ ρ < c✝ ∧ z < w + (ρ ^ k) ^ 2
  exact ⟨ρ, b, a, c⟩

/-- The bound from the mirrored ring alone. -/
theorem claim_of_mirror {l l3 m b : ℝ} {k : ℕ} (T0 : 0 < temperature) (hl : l ≠ 0) (hl3 : l3 ≠ 0) (b0 : b ≤ 0)
    (h : mirrorZ (1 / temperature) k (ofN (LopN l l3 m)) (ofN (RopN anisotropy field l l3 m)) <
      (Real.exp (-b / temperature) ^ (k+1)) ^ 2) : Claim b := by
  obtain ⟨ρ, ρ0, ρ1, ρ2⟩ := exists_below (w := 0) (k+1) (Real.exp_pos _) (by rwa [zero_add])
  --> ρ : ℝ;  ρ0 : 0 < ρ;  ρ1 : ρ < Real.exp (-b / temperature)
  --> ρ2 : mirrorZ (1 / temperature) k (ofN (LopN l l3 m)) (ofN (RopN anisotropy field l l3 m)) < 0 + (ρ ^ (k + 1)) ^ 2
  obtain ⟨C, hC⟩ := ringZ_bounds (site_xxz anisotropy field l l3 m hl hl3) (1 / temperature) (by positivity) k 0 0 ρ le_rfl ρ0
    (by simpa using ρ2) (.of_forall fun _ => ⟨0, by simp⟩)
  --> C : ℝ
  --> hC : ∀ (l_1 : ℕ), (0 ^ (l_1 + 2) - C * ρ ^ (l_1 + 2) ≤ ringZ (1 / temperature) l_1 (fun x => ofN (LopN l l3 m)) fun x => ofN (RopN anisotropy field l l3 m)) ∧ (ringZ (1 / temperature) l_1 (fun x => ofN (LopN l l3 m)) fun x => ofN (RopN anisotropy field l l3 m)) ≤ 0 ^ (l_1 + 2) + C * ρ ^ (l_1 + 2)
  exact (claims_of_bounds (fun n => freeEnergy_eq n l l3 m hl hl3) T0 le_rfl le_rfl ρ0.le hC b).1 b0 (Real.exp_pos _) ρ1

/-- An eigenvalue that takes more than half of the mirrored ring's partition function is the dominant one. -/
theorem claim_of_eig {l l3 m b b' lo hi : ℝ} {k : ℕ} (T0 : 0 < temperature) (hl : l ≠ 0) (hl3 : l3 ≠ 0) (b0 : b ≤ 0)
    (h : mirrorZ (1 / temperature) k (ofN (LopN l l3 m)) (ofN (RopN anisotropy field l l3 m)) <
      2 * (Real.exp (-b' / temperature) ^ (k+1)) ^ 2)
    (h1 : Real.exp (-b' / temperature) < lo) (h2 : hi < Real.exp (-b / temperature))
    (he : ∀ᶠ n : ℕ in atTop, ∃ t ∈ Set.Icc lo hi, HasEig (qtm n (rawSite anisotropy field (1 / temperature / (n+1 : ℕ)))) t) :
    Claim b ∧ ¬Claim b' := by
  have lo0 := (Real.exp_pos _).trans h1
  --> lo0 : 0 < lo
  have lh : lo ≤ hi := by obtain ⟨_, t, ht, _⟩ := he.exists; /-> t : ℝ;  ht : t ∈ Set.Icc lo hi;  right✝ : HasEig (qtm w✝ (rawSite anisotropy field (1 / temperature / ↑(w✝ + 1)))) t -/ exact ht.1.trans ht.2
  obtain ⟨ρ, ρ0, ρ1, ρ2⟩ := exists_below (w := (lo ^ (k+1)) ^ 2) (k+1) lo0 (h.trans_le (by rw [two_mul]; /-> ⊢ (Real.exp (-b' / temperature) ^ (k + 1)) ^ 2 + (Real.exp (-b' / temperature) ^ (k + 1)) ^ 2 ≤ (lo ^ (k + 1)) ^ 2 + (lo ^ (k + 1)) ^ 2 -/ gcongr))
  --> ρ : ℝ;  ρ0 : 0 < ρ;  ρ1 : ρ < lo
  --> ρ2 : mirrorZ (1 / temperature) k (ofN (LopN l l3 m)) (ofN (RopN anisotropy field l l3 m)) < (lo ^ (k + 1)) ^ 2 + (ρ ^ (k + 1)) ^ 2
  obtain ⟨C, hC⟩ := ringZ_bounds (site_xxz anisotropy field l l3 m hl hl3) (1 / temperature) (by positivity) k lo hi ρ lo0.le ρ0
    ρ2 (he.mono fun n ⟨t, a, b⟩ => ⟨t, a, .inr (gauge_eig _ _ _ (by
      --> b0 : b✝ ≤ 0;  h2 : hi < Real.exp (-b✝ / temperature);  n : ℕ
      --> x✝ : ∃ t ∈ Set.Icc lo hi, HasEig (qtm n (rawSite anisotropy field (1 / temperature / ↑(n + 1)))) t
      --> t : ℝ;  a : t ∈ Set.Icc lo hi
      --> b : HasEig (qtm n (rawSite anisotropy field (1 / temperature / ↑(n + 1)))) t
      --> ⊢ ((of fun c a => H0 l l3 m a c.1 c.2 + 1 / temperature / ↑(n + 1) * H1 anisotropy l3 m a c.1 c.2) * of fun a c => G0 l l3 m a c.1 c.2 + 1 / temperature / ↑(n + 1) * G1 anisotropy m a c.1 c.2) = 1
      generalize 1 / temperature / (n+1 : ℕ) = e
      --> e : ℝ
      --> ⊢ ((of fun c a => H0 l l3 m a c.1 c.2 + e * H1 anisotropy l3 m a c.1 c.2) * of fun a c => G0 l l3 m a c.1 c.2 + e * G1 anisotropy m a c.1 c.2) = 1
      ext ⟨p, q⟩ ⟨u, v⟩
      --> p q u v : Fin 2  ⊢ … (p, q) (u, v) = 1 (p, q) (u, v)
      simp only [Matrix.mul_apply, Fin.sum_univ_four, of_apply]
      --> ⊢ (H0 l l3 m 0 p q + e * H1 anisotropy l3 m 0 p q) * (G0 l l3 m 0 u v + e * G1 anisotropy m 0 u v) + (H0 l l3 m 1 p q + e * H1 anisotropy l3 m 1 p q) * (G0 l l3 m 1 u v + e * G1 anisotropy m 1 u v) + (H0 l l3 m 2 p q + e * H1 anisotropy l3 m 2 p q) * (G0 l l3 m 2 u v + e * G1 anisotropy m 2 u v) + (H0 l l3 m 3 p q + e * H1 anisotropy l3 m 3 p q) * (G0 l l3 m 3 u v + e * G1 anisotropy m 3 u v) = 1 (p, q) (u, v)
      fin_cases p <;> fin_cases q <;> fin_cases u <;> fin_cases v <;> simp [G0, G1, H0, H1] <;> field_simp <;> ring) _ _ b)⟩)
  --> C : ℝ
  --> hC : ∀ (l_1 : ℕ), (lo ^ (l_1 + 2) - C * ρ ^ (l_1 + 2) ≤ ringZ (1 / temperature) l_1 (fun x => ofN (LopN l l3 m)) fun x => ofN (RopN anisotropy field l l3 m)) ∧ (ringZ (1 / temperature) l_1 (fun x => ofN (LopN l l3 m)) fun x => ofN (RopN anisotropy field l l3 m)) ≤ hi ^ (l_1 + 2) + C * ρ ^ (l_1 + 2)
  have := claims_of_bounds (fun n => freeEnergy_eq n l l3 m hl hl3) T0 lo0.le (lo0.le.trans lh) ρ0.le hC
  --> this : ∀ (b : ℝ), (b ≤ 0 → hi < Real.exp (-b / temperature) → ρ < Real.exp (-b / temperature) → Claim b) ∧ (Real.exp (-b / temperature) < lo → ρ < lo → ¬Claim b)
  exact ⟨(this b).1 b0 h2 (by linarith), (this b').2 h1 ρ1⟩

/-! ### The mirrored ring's partition function, by repeated squaring -/

open scoped Matrix.Norms.Operator in
lemma trace_exp_le {V : Type} [Fintype V] [DecidableEq V] (Y : Matrix V V ℝ) (hY : Y.IsHermitian) (h : (Y * Y).trace ≤ 1)
    (N : ℕ) (c : ℝ) : (NormedSpace.exp ((N:ℝ) • Y + c • 1)).trace ≤ Real.exp c * ((1 + Y + Y * Y) ^ N).trace := by
  obtain ⟨ψ, f, rfl, tr⟩ : ∃ (ψ : (V → ℝ) →ₐ[ℝ] Matrix V V ℝ) (f : V → ℝ), Y = ψ f ∧ ∀ g, (ψ g).trace = ∑ i, g i := by
    refine ⟨(Unitary.conjStarAlgAut ℝ _ hY.eigenvectorUnitary).toAlgEquiv.toAlgHom.comp (diagonalAlgHom ℝ), hY.eigenvalues,
      hY.spectral_theorem, fun g => ?_⟩
    --> g : V → ℝ
    --> ⊢ (((↑((Unitary.conjStarAlgAut ℝ (Matrix V V ℝ)) hY.eigenvectorUnitary).toAlgEquiv).comp (diagonalAlgHom ℝ)) g).trace = ∑ i, g i
    show (hY.eigenvectorUnitary.1 * diagonal g * star hY.eigenvectorUnitary.1).trace = _
    --> ⊢ (↑hY.eigenvectorUnitary * diagonal g * star ↑hY.eigenvectorUnitary).trace = ∑ i, g i
    rw [trace_mul_cycle]; /-> ⊢ (star ↑hY.eigenvectorUnitary * ↑hY.eigenvectorUnitary * diagonal g).trace = ∑ i, g i -/ simp
  --> ⊢ (NormedSpace.exp (↑N • ψ f + c • 1)).trace ≤ Real.exp c * ((1 + ψ f + ψ f * ψ f) ^ N).trace
  rw [← map_mul, tr] at h
  --> h : ∑ i, (f * f) i ≤ 1
  rw [← map_one ψ, ← map_smul, ← map_smul, ← map_mul, ← map_add, ← map_add, ← map_add, ← map_pow]
  --> ⊢ (NormedSpace.exp (ψ (↑N • f + c • 1))).trace ≤ Real.exp c * (ψ ((1 + f + f * f) ^ N)).trace
  erw [← NormedSpace.map_exp ψ ψ.toLinearMap.continuous_of_finiteDimensional]
  --> ⊢ (ψ (NormedSpace.exp (↑N • f + c • 1))).trace ≤ Real.exp c * (ψ ((1 + f + f * f) ^ N)).trace
  rw [tr, tr, Finset.mul_sum]
  --> ⊢ ∑ i, NormedSpace.exp (↑N • f + c • 1) i ≤ ∑ i, Real.exp c * ((1 + f + f * f) ^ N) i
  refine sum_le_sum fun i hi => ?_
  --> i : V;  hi : i ∈ univ  ⊢ NormedSpace.exp (↑N • f + c • 1) i ≤ Real.exp c * ((1 + f + f * f) ^ N) i
  have a : |f i| ≤ 1 := abs_le_one_iff_mul_self_le_one.2 ((single_le_sum (fun i _ => mul_self_nonneg (f i)) hi).trans h)
  have b := (abs_le.1 (Real.abs_exp_sub_one_sub_id_le a)).2
  --> b : Real.exp (f i) - 1 - f i ≤ f i ^ 2
  simp only [Pi.coe_exp, ← Real.exp_eq_exp_ℝ, Pi.add_apply, Pi.smul_apply, Pi.one_apply, Pi.pow_apply, Pi.mul_apply, smul_eq_mul, mul_one]
  --> ⊢ Real.exp (↑N * f i + c) ≤ Real.exp c * (1 + f i + f i * f i) ^ N
  rw [Real.exp_add, Real.exp_nat_mul, mul_comm]
  --> ⊢ Real.exp c * Real.exp (f i) ^ N ≤ Real.exp c * (1 + f i + f i * f i) ^ N
  gcongr; /-> ⊢ Real.exp (f i) ≤ 1 + f i + f i * f i -/ linarith

def bitN (i x : ℕ) : ℕ := i / 2 ^ x % 2
def genN (k : ℕ) (L R : ℕ → ℕ → ℕ → ℝ) (i j : ℕ) : ℝ := ∑ x ∈ range (2*k+2),
  if (∑ z ∈ range (2*k+2), if z = x ∨ z = (x+1) % (2*k+2) ∨ bitN i z = bitN j z then 0 else 1) = 0 then
    ∑ b ∈ range 4, (if x ≤ k ∨ b = 0 then R b (bitN i x) (bitN j x) else L b (bitN i x) (bitN j x)) *
      (if (x+1) % (2*k+2) ≤ k ∨ b = 0 then L b (bitN i ((x+1) % (2*k+2))) (bitN j ((x+1) % (2*k+2)))
        else R b (bitN i ((x+1) % (2*k+2))) (bitN j ((x+1) % (2*k+2))))
  else 0
def sqN (n : ℕ) (big : ℝ) (P : ℕ → ℕ → ℝ) (i j : ℕ) : ℝ := ∑ k ∈ range n, P i k * P k j + big - big
def toM (n : ℕ) (P : ℕ → ℕ → ℝ) : Matrix (Fin n → Fin 2) (Fin n → Fin 2) ℝ :=
  .of fun s t => P (finFunctionFinEquiv s) (finFunctionFinEquiv t)

lemma mirrorZ_le {D h l l3 m T c big : ℝ} {k s : ℕ} {Y P : ℕ → ℕ → ℝ}
    (hY : Y = fun i j => (genN k (LopN l l3 m) (RopN D h l l3 m) i j / T - if i = j then c else 0) / 2 ^ s + big - big)
    (hP : P = (sqN (2 ^ (2*k+2)) big)^[s] fun i j => (if i = j then 1 else 0) + Y i j + sqN (2 ^ (2*k+2)) big Y i j)
    (h1 : ∑ i ∈ range (2 ^ (2*k+2)), sqN (2 ^ (2*k+2)) big Y i i ≤ 1) :
    mirrorZ (1 / T) k (ofN (LopN l l3 m)) (ofN (RopN D h l l3 m)) ≤ Real.exp c * ∑ i ∈ range (2 ^ (2*k+2)), P i i := by
  have sm : ∀ f : ℕ → ℝ, ∑ i ∈ range (2 ^ (2*k+2)), f i = ∑ s : Fin (2*k+2) → Fin 2, f (finFunctionFinEquiv s) := fun f => by
    --> f : ℕ → ℝ  ⊢ ∑ i ∈ range (2 ^ (2 * k + 2)), f i = ∑ s, f ↑(finFunctionFinEquiv s)
    rw [sum_range, ← finFunctionFinEquiv.sum_comp]
  have sq : ∀ P, toM (2*k+2) (sqN (2 ^ (2*k+2)) big P) = toM _ P * toM _ P := fun P => by
    --> hP : P✝ = (sqN (2 ^ (2 * k + 2)) big)^[s] fun i j => (if i = j then 1 else 0) + Y i j + sqN (2 ^ (2 * k + 2)) big Y i j
    --> ⊢ toM (2 * k + 2) (sqN (2 ^ (2 * k + 2)) big P) = toM (2 * k + 2) P * toM (2 * k + 2) P
    ext s t; /-> hY : Y = fun i j => (genN k (LopN l l3 m) (RopN D h l l3 m) i j / T - if i = j then c else 0) / 2 ^ s✝ + big - big;  hP : P✝ = (sqN (2 ^ (2 * k + 2)) big)^[s✝] …;  s t : Fin (2 * k + 2) → Fin 2  ⊢ toM (2 * k + 2) (sqN (2 ^ (2 * k + 2)) big P) s t = (toM (2 * k + 2) P * toM (2 * k + 2) P) s t -/ simp only [toM, sqN, of_apply, add_sub_cancel_right, sm, Matrix.mul_apply]
  --> sq : ∀ (P : ℕ → ℕ → ℝ), toM (2 * k + 2) (sqN (2 ^ (2 * k + 2)) big P) = toM (2 * k + 2) P * toM (2 * k + 2) P
  have tr : ∀ P, ∑ i ∈ range (2 ^ (2*k+2)), P i i = (toM (2*k+2) P).trace := fun P => sm _
  have it : ∀ (s : ℕ) P, toM (2*k+2) ((sqN (2 ^ (2*k+2)) big)^[s] P) = toM _ P ^ 2 ^ s := by
    intro s P; induction s with
    --> hP : P✝ = (sqN (2 ^ (2 * k + 2)) big)^[s] fun i j => (if i = j then 1 else 0) + Y i j + sqN (2 ^ (2 * k + 2)) big Y i j
    --> ⊢ toM (2 * k + 2) ((sqN (2 ^ (2 * k + 2)) big)^[0] P) = toM (2 * k + 2) P ^ 2 ^ 0
    | zero => simp
    --> hY : Y = fun i j => (genN k (LopN l l3 m) (RopN D h l l3 m) i j / T - if i = j then c else 0) / 2 ^ s✝ + big - big
    --> hP : P✝ = (sqN (2 ^ (2 * k + 2)) big)^[s✝] …
    --> ih : toM (2 * k + 2) ((sqN (2 ^ (2 * k + 2)) big)^[s] P) = toM (2 * k + 2) P ^ 2 ^ s
    --> ⊢ toM (2 * k + 2) ((sqN (2 ^ (2 * k + 2)) big)^[s + 1] P) = toM (2 * k + 2) P ^ 2 ^ (s + 1)
    | succ s ih => rw [Function.iterate_succ_apply', sq, ih, ← pow_add]; congr 1; /-> ⊢ 2 ^ s + 2 ^ s = 2 ^ (s + 1) -/ ring
  --> it : ∀ (s : ℕ) (P : ℕ → ℕ → ℝ), toM (2 * k + 2) ((sqN (2 ^ (2 * k + 2)) big)^[s] P) = toM (2 * k + 2) P ^ 2 ^ s
  have bt : ∀ (s : Fin (2*k+2) → Fin 2) (x : Fin (2*k+2)), bitN (finFunctionFinEquiv s) x = s x := fun s x => by
    --> hY : Y = fun i j => (genN k (LopN l l3 m) (RopN D h l l3 m) i j / T - if i = j then c else 0) / 2 ^ s✝ + big - big
    --> hP : P = (sqN (2 ^ (2 * k + 2)) big)^[s✝] …;  s : Fin (2 * k + 2) → Fin 2;  x : Fin (2 * k + 2)
    --> ⊢ bitN ↑(finFunctionFinEquiv s) ↑x = ↑(s x)
    rw [bitN, ← finFunctionFinEquiv_symm_apply_val, Equiv.symm_apply_apply]
  have inj : ∀ s t : Fin (2*k+2) → Fin 2, (finFunctionFinEquiv s).1 = finFunctionFinEquiv t ↔ s = t := fun s t => by
    --> hY : Y = fun i j => (genN k (LopN l l3 m) (RopN D h l l3 m) i j / T - if i = j then c else 0) / 2 ^ s✝ + big - big
    --> hP : P = (sqN (2 ^ (2 * k + 2)) big)^[s✝] …;  s t : Fin (2 * k + 2) → Fin 2
    --> ⊢ ↑(finFunctionFinEquiv s) = ↑(finFunctionFinEquiv t) ↔ s = t
    rw [Fin.val_inj, Equiv.apply_eq_iff_eq]
  unfold mirrorZ ringZ
  --> ⊢ (NormedSpace.exp ((1 / T) • gen (2 * k) (fun x => if ↑x ≤ k then ofN (LopN l l3 m) else mix (ofN (LopN l l3 m)) (ofN (RopN D h l l3 m))) fun x => if ↑x ≤ k then ofN (RopN D h l l3 m) else mix (ofN (RopN D h l l3 m)) (ofN (LopN l l3 m)))).trace ≤ …
  generalize hX : gen _ _ _ = X
  --> X : Matrix (Fin (2 * k + 2) → Fin 2) (Fin (2 * k + 2) → Fin 2) ℝ
  --> hX : (gen (2 * k) (fun x => if ↑x ≤ k then ofN (LopN l l3 m) else mix (ofN (LopN l l3 m)) (ofN (RopN D h l l3 m))) fun x => if ↑x ≤ k then ofN (RopN D h l l3 m) else mix (ofN (RopN D h l l3 m)) (ofN (LopN l l3 m))) = X
  --> ⊢ (NormedSpace.exp ((1 / T) • X)).trace ≤ Real.exp c * ∑ i ∈ range (2 ^ (2 * k + 2)), P i i
  have gX : ∀ s t, genN k (LopN l l3 m) (RopN D h l l3 m) (finFunctionFinEquiv s) (finFunctionFinEquiv t) = X s t := by
    intro s t
    --> hY : Y = fun i j => (genN k (LopN l l3 m) (RopN D h l l3 m) i j / T - if i = j then c else 0) / 2 ^ s✝ + big - big
    --> hP : P = (sqN (2 ^ (2 * k + 2)) big)^[s✝] …;  s t : Fin (2 * k + 2) → Fin 2
    rw [← hX, gen, genN, Matrix.sum_apply, sum_range]
    refine sum_congr rfl fun x _ => ?_
    --> x : Fin (2 * k + 2);  x✝ : x ∈ univ  ⊢ (long)
    rw [show (x.1 + 1) % (2*k+2) = (x + 1 : Fin _) by simp [Fin.val_add], sum_range, sum_range]
    simp only [bt, Fin.val_inj, sum_eq_zero_iff, Matrix.sum_apply, bondOp, of_apply, mem_univ, true_imp_iff]
    rw [sum_ite_irrel, sum_const_zero]
    have ic : ∀ {p q : Prop} {_ : Decidable p} {_ : Decidable q} {a b : ℝ}, (p ↔ q) → a = b → ite p a 0 = ite q b 0 :=
      fun h e => if_congr h e rfl
    --> ic : ∀ {p q : Prop} {x : Decidable p} {x_1 : Decidable q} {a b : ℝ}, (p ↔ q) → a = b → (if p then a else 0) = if q then b else 0
    --> ⊢ (long)
    refine ic (forall_congr' fun z => by grind) (sum_congr rfl fun b _ => ?_)
    --> b : Fin 4;  x✝ : b ∈ univ  ⊢ (long)
    simp only [Fin.val_eq_zero_iff]
    congr 1 <;> split_ifs <;> simp_all [mix, ofN]
  have sX : X.IsHermitian := by
    ext s t
    --> hY : Y = fun i j => (genN k (LopN l l3 m) (RopN D h l l3 m) i j / T - if i = j then c else 0) / 2 ^ s✝ + big - big
    --> hP : P = (sqN (2 ^ (2 * k + 2)) big)^[s✝] …;  s t : Fin (2 * k + 2) → Fin 2  ⊢ Xᴴ s t = X s t
    rw [← hX]
    simp only [conjTranspose_apply, star_trivial, gen, Matrix.sum_apply, bondOp, of_apply]
    refine sum_congr rfl fun x _ => ?_
    --> x : Fin (2 * k + 2);  x✝ : x ∈ univ  ⊢ (long)
    by_cases e : ∀ z, z ≠ x → z ≠ x + 1 → s z = t z
    swap
    --> e : ¬∀ (z : Fin (2 * k + 2)), z ≠ x → z ≠ x + 1 → s z = t z  ⊢ (long)
    · have e' : ¬ ∀ z, z ≠ x → z ≠ x + 1 → t z = s z := fun h => e fun z a b => (h z a b).symm
      simp only [if_neg e, if_neg e']
    --> e : ∀ (z : Fin (2 * k + 2)), z ≠ x → z ≠ x + 1 → s z = t z  ⊢ (long)
    have e' : ∀ z, z ≠ x → z ≠ x + 1 → t z = s z := fun z a b => (e z a b).symm
    simp only [if_pos e, if_pos e']
    refine Fintype.sum_equiv (Equiv.swap 1 2) _ _ fun b => ?_
    --> b : Fin 4  ⊢ (long)
    have a : ∀ b p q, ofN (LopN l l3 m) b p q = ofN (LopN l l3 m) (Equiv.swap 1 2 b) q p ∧
        ofN (RopN D h l l3 m) b p q = ofN (RopN D h l l3 m) (Equiv.swap 1 2 b) q p := by
      intro b; /-> ⊢ ∀ (p q : Fin 2), … -/ fin_cases b <;> simp [Fin.forall_fin_two, ofN, LopN, RopN, Equiv.swap_apply_def]
    have z : Equiv.swap 1 2 b = 0 ↔ b = 0 := by revert b; /-> ⊢ ∀ (b : Fin 4), (Equiv.swap 1 2) b = 0 ↔ b = 0 -/ decide
    congr 1 <;> split_ifs <;> (try simp only [mix, z]) <;> (try split_ifs) <;> first | exact (a ..).1 | exact (a ..).2
  have eY : toM (2*k+2) Y = ((2:ℝ) ^ s)⁻¹ • ((1 / T) • X - c • 1) := by
    ext p q; simp only [hY, toM, of_apply, gX, inj, Matrix.smul_apply, Matrix.sub_apply, Matrix.one_apply, smul_eq_mul]
    --> p q : Fin (2 * k + 2) → Fin 2
    --> ⊢ (X p q / T - if p = q then c else 0) / 2 ^ s + big - big = (2 ^ s)⁻¹ * (1 / T * X p q - c * if p = q then 1 else 0)
    split_ifs <;> ring
  rw [tr, sq] at h1
  --> h1 : (toM (2 * k + 2) Y * toM (2 * k + 2) Y).trace ≤ 1
  have := trace_exp_le (toM (2*k+2) Y) (eY ▸ ((sX.smul (star_trivial _)).sub (isHermitian_one.smul (star_trivial _))).smul (star_trivial _)) h1 (2 ^ s) c
  --> this : (NormedSpace.exp (↑(2 ^ s) • toM (2 * k + 2) Y + c • 1)).trace ≤ Real.exp c * ((1 + toM (2 * k + 2) Y + toM (2 * k + 2) Y * toM (2 * k + 2) Y) ^ 2 ^ s).trace
  rw [tr, hP, it]
  --> ⊢ … ≤ Real.exp c * ((toM (2 * k + 2) fun i j => (if i = j then 1 else 0) + Y i j + sqN (2 ^ (2 * k + 2)) big Y i j) ^ 2 ^ s).trace
  convert this using 4
  --> ⊢ (1 / T) • X = ↑(2 ^ s) • toM (2 * k + 2) Y + c • 1
  · rw [eY]; /-> ⊢ (1 / T) • X = ↑(2 ^ s) • (2 ^ s)⁻¹ • ((1 / T) • X - c • 1) + c • 1 -/ simp [smul_smul]
  --> ⊢ … = 1 + toM (2 * k + 2) Y + toM (2 * k + 2) Y * toM (2 * k + 2) Y
  · rw [← sq]; ext p q; /-> p q : Fin (2 * k + 2) → Fin 2  ⊢ toM (2 * k + 2) (fun i j => …) p q = (1 + toM (2 * k + 2) Y + toM (2 * k + 2) (sqN (2 ^ (2 * k + 2)) big Y)) p q -/ simp only [toM, of_apply, inj, Matrix.add_apply, Matrix.one_apply]

end XXZ
end

/-! ## The eigenvalue for all large Trotter numbers -/
noncomputable section
namespace XXZ
open Finset Matrix Filter Topology

def ev (M : ℕ) (s : ℝ) (x : ℕ → ℝ) (z : ℝ) : ℝ := ∑ n ∈ range M, pw s n * z ^ n * x n
def tau (μ : ℝ) : ℝ := (1 - μ) / (1 + μ)

lemma tau_le {μ : ℝ} (h : 0 < μ) : |tau μ| ≤ 1 := by
  rw [tau, abs_le, le_div_iff₀ (by linarith), div_le_iff₀ (by linarith)]; /-> ⊢ -1 * (1 + μ) ≤ 1 - μ ∧ 1 - μ ≤ 1 * (1 + μ) -/ constructor <;> linarith
lemma tau_sq_le {μ : ℝ} (h : 0 < μ) : |tau μ ^ 2| ≤ 1 := by
  rw [abs_pow]; /-> ⊢ |tau μ| ^ 2 ≤ 1 -/ exact pow_le_one₀ (abs_nonneg _) (tau_le h)

lemma ev_near {K M : ℕ} (h : K ≤ M) {s z R : ℝ} (hs : |s| ≤ 1) (hz : |z| ≤ R) (x v : ℕ → ℝ) :
    |ev M s (cut K x + v) z - ev K s x z| ≤ nrm R M v := by
  have : ev M s (cut K x) z = ev K s x z := sum_cut h (fun k hk => by simp [cut, hk]) fun k hk => by simp [cut, hk]
  rw [← this, ev, ev, ← sum_sub_distrib]
  --> ⊢ |∑ x_1 ∈ range M, (pw s x_1 * z ^ x_1 * (cut K x + v) x_1 - pw s x_1 * z ^ x_1 * cut K x x_1)| ≤ nrm R M v
  refine (abs_sum_le_sum_abs _ _).trans (sum_le_sum fun k _ => ?_)
  --> k : ℕ;  x✝ : k ∈ range M
  --> ⊢ |pw s k * z ^ k * (cut K x + v) k - pw s k * z ^ k * cut K x k| ≤ |v k| * R ^ k
  rw [← mul_sub, Pi.add_apply, add_sub_cancel_left, abs_mul, abs_mul, abs_pow]
  --> ⊢ |pw s k| * |z| ^ k * |v k| ≤ |v k| * R ^ k
  grw [pw_le hs, hz]; apply le_of_eq; /-> ⊢ 1 * R ^ k * |v k| = |v k| * R ^ k -/ ring

lemma generic_dense : Dense {D : ℝ | Generic D} := by
  have : (⋃ r : ℕ, (fun q : ℂ => ((q + q⁻¹) / 2).re) '' (Polynomial.nthRootsFinset (r+1) (1:ℂ) : Set ℂ)).Countable :=
    Set.countable_iUnion fun r => ((Finset.finite_toSet _).image _).countable
  refine (this.dense_compl ℝ).mono ?_
  --> ⊢ (⋃ r, (fun q => ((q + q⁻¹) / 2).re) '' ↑(Polynomial.nthRootsFinset (r + 1) 1))ᶜ ⊆ {D | Generic ↑D}
  intro D hD q hq r hr
  --> D : ℝ;  hD : D ∈ (⋃ r, (fun q => ((q + q⁻¹) / 2).re) '' ↑(Polynomial.nthRootsFinset (r + 1) 1))ᶜ
  --> q : ℂ;  hq : q ^ 2 - 2 * ↑D * q + 1 = 0;  r : ℕ;  hr : q ^ (r + 1) = 1  ⊢ False
  refine hD (Set.mem_iUnion.2 ⟨r, q, by simpa using hr, ?_⟩)
  --> ⊢ (fun q => ((q + q⁻¹) / 2).re) q = D
  have q0 : q ≠ 0 := by rintro rfl; /-> hq : 0 ^ 2 - 2 * ↑D * 0 + 1 = 0;  hr : 0 ^ (r + 1) = 1  ⊢ False -/ simp at hr
  simp only [show (q + q⁻¹) / 2 = D by field_simp; linear_combination hq, Complex.ofReal_re]

open Polynomial in
lemma det_of_solution {D c k0 k1 μ : ℝ} {n : ℕ} {x : ℕ → ℝ} {θ : ℝ} (hθ : θ = c / (n+1 : ℕ)) (hD : Generic D) (θ0 : θ ≠ 0)
    (hc : 1 - (D^2-1) * θ^2 ≠ 0) (hd : 1 - D * θ ≠ 0) (h0 : k0 ≠ 0) (h1 : k1 ≠ 0)
    (hμ : k1 ^ (n+1) = μ * k0 ^ (n+1)) (μ0 : 0 < μ) (μ1 : μ < 1)
    (p0 : ∀ z ∈ ({0, (D - (D^2-1) * θ) / (1 - D * θ), -((D - (D^2-1) * θ) / (1 - D * θ))} : Set ℝ), ev (n+2) (tau μ) x z ≠ 0)
    (hx : ∀ k < n+2, bil (Gam D (tau μ ^ 2)) (n+2) x x k = bil (Gam D 1) (n+2) (eN c (n+1)) (eN c (n+1)) k) :
    (qtm n (rawT D θ k0 k1 0) - (k0 ^ (n+1) * (1 + μ) * (ev (n+2) 1 x D * ev (n+2) (tau μ ^ 2) x D)) • 1).det = 0 := by
  have m1 : (1 + μ) ≠ 0 := by linarith
  have m2 : (1 + μ : ℂ) ≠ 0 := mod_cast m1
  let p : ℂ[X] := ∑ i ∈ range (n+2), monomial i ((pw (tau μ) i * x i : ℝ) : ℂ)
  have pe : ∀ z : ℂ, p.eval z = ∑ i ∈ range (n+2), (pw (tau μ) i * x i : ℝ) * z ^ i := fun z => by
    --> z : ℂ  ⊢ eval z p = ∑ i ∈ range (n + 2), ↑(pw (tau μ) i * x i) * z ^ i
    simp only [p, eval_finset_sum, eval_monomial]
  have pr : ∀ z : ℝ, p.eval (z:ℂ) = ev (n+2) (tau μ) x z := fun z => by
    --> z : ℝ  ⊢ eval (↑z) p = ↑(ev (n + 2) (tau μ) x z)
    rw [pe, ev]; push_cast; /-> ⊢ ∑ x_1 ∈ range (n + 2), ↑(pw (tau μ) x_1) * ↑(x x_1) * ↑z ^ x_1 = ∑ x_1 ∈ range (n + 2), ↑(pw (tau μ) x_1) * ↑z ^ x_1 * ↑(x x_1) -/ exact sum_congr rfl fun _ _ => by ring
  refine wronskian_eig D θ k0 k1 _ μ (1 - μ : ℝ) ((D - (D^2-1) * θ) / (1 - D * θ) : ℝ) n hD θ0 hc hd
    (mod_cast (mul_div_cancel₀ _ hd).symm) h0 h1 (mod_cast hμ) (Complex.ofReal_ne_zero.2 (by linarith)) p
    (natDegree_sum_le_of_forall_le _ _ fun i hi => (natDegree_monomial_le _).trans (by simp at hi; /-> i : ℕ;  hi : i < n + 2  ⊢ i ≤ n + 1 -/ omega))
    (by rw [← Complex.ofReal_zero, pr]; /-> ⊢ ↑(ev (n + 2) (tau μ) x 0) ≠ ↑0 -/ exact mod_cast p0 0 (by simp))
    (by rw [← Complex.ofReal_neg, pr, pr]; exact mod_cast mul_ne_zero (p0 _ (by simp)) (p0 _ (by simp))) (fun y z h => ?_) ?_
  --> y z : ℂ;  h : (y - ↑D) * (z - ↑D) = 1
  --> ⊢ eval y p * eval z p - ↑μ * (eval (-y) p * eval (-z) p) = ↑(1 - μ) * ((1 - ↑θ * y) * (1 - ↑θ * z)) ^ (n + 1)
  · have a := curve_sum D (tau μ ^ 2) (n+2) x y z h
    --> a : ∑ i ∈ range (n + 2), ∑ n ∈ range (n + 2), ↑(pw (pw (tau μ ^ 2) i) n * x i * x n) * (y ^ i * z ^ n) = ∑ k ∈ range (n + 2), ↑(bil (Gam D (tau μ ^ 2)) (n + 2) x x k) * (y ^ k + z ^ k - ↑D ^ k)
    have b := curve_sum D 1 (n+2) (eN c (n+1)) y z h
    --> b : ∑ i ∈ range (n + 2), ∑ n_1 ∈ range (n + 2), ↑(pw (pw 1 i) n_1 * eN c (n + 1) i * eN c (n + 1) n_1) * (y ^ i * z ^ n_1) = ∑ k ∈ range (n + 2), ↑(bil (Gam D 1) (n + 2) (eN c (n + 1)) (eN c (n + 1)) k) * (y ^ k + z ^ k - ↑D ^ k)
    have bi : ∀ y : ℂ, (1 - θ * y) ^ (n+1) = ∑ i ∈ range (n+2), eN c (n+1) i * y ^ i := fun y => by
      --> h : (y✝ - ↑D) * (z - ↑D) = 1
      --> a : ∑ i ∈ range (n + 2), ∑ n ∈ range (n + 2), … * (y✝ ^ i * z ^ n) = ∑ k ∈ range (n + 2), … * (y✝ ^ k + z ^ k - ↑D ^ k)
      --> b : ∑ i ∈ range (n + 2), ∑ n_1 ∈ range (n + 2), … * (y✝ ^ i * z ^ n_1) = ∑ k ∈ range (n + 2), … * (y✝ ^ k + z ^ k - ↑D ^ k)
      --> ⊢ (1 - ↑θ * y) ^ (n + 1) = ∑ i ∈ range (n + 2), ↑(eN c (n + 1) i) * y ^ i
      rw [sub_eq_neg_add, add_pow]
      --> ⊢ ∑ m ∈ range (n + 1 + 1), (-(↑θ * y)) ^ m * 1 ^ (n + 1 - m) * ↑((n + 1).choose m) = …
      refine sum_congr rfl fun i _ => ?_
      --> i : ℕ;  x✝ : i ∈ range (n + 2)
      --> ⊢ (-(↑θ * y)) ^ i * 1 ^ (n + 1 - i) * ↑((n + 1).choose i) = ↑(eN c (n + 1) i) * y ^ i
      rw [eN, neg_div, ← hθ, ← neg_mul, mul_pow]; push_cast; /-> ⊢ (-↑θ) ^ i * y ^ i * 1 ^ (n + 1 - i) * ↑((n + 1).choose i) = ↑((n + 1).choose i) * (-↑θ) ^ i * y ^ i -/ ring
    have e := a.trans ((sum_congr rfl fun k hk => by rw [hx k (mem_range.1 hk)]).trans b.symm)
    --> e : ∑ i ∈ range (n + 2), ∑ n ∈ range (n + 2), ↑(pw (pw (tau μ ^ 2) i) n * x i * x n) * (y ^ i * z ^ n) = ∑ i ∈ range (n + 2), ∑ n_1 ∈ range (n + 2), ↑(pw (pw 1 i) n_1 * eN c (n + 1) i * eN c (n + 1) n_1) * (y ^ i * z ^ n_1)
    convert congrArg (((1 - μ : ℝ) : ℂ) * ·) e using 1
    --> ⊢ … = ↑(1 - μ) * ∑ i ∈ range (n + 2), ∑ n ∈ range (n + 2), ↑(pw (pw (tau μ ^ 2) i) n * x i * x n) * (y ^ i * z ^ n)
    · simp only [pe, sum_mul_sum]
      --> ⊢ ∑ i ∈ range (n + 2), ∑ j ∈ range (n + 2), ↑(pw (tau μ) i * x i) * y ^ i * (↑(pw (tau μ) j * x j) * z ^ j) - ↑μ * ∑ i ∈ range (n + 2), ∑ j ∈ range (n + 2), ↑(pw (tau μ) i * x i) * (-y) ^ i * (↑(pw (tau μ) j * x j) * (-z) ^ j) = …
      simp only [Finset.mul_sum, ← sum_sub_distrib]
      --> ⊢ ∑ x_1 ∈ range (n + 2), ∑ x_2 ∈ range (n + 2), (↑(pw (tau μ) x_1 * x x_1) * y ^ x_1 * (↑(pw (tau μ) x_2 * x x_2) * z ^ x_2) - ↑μ * (↑(pw (tau μ) x_1 * x x_1) * (-y) ^ x_1 * (↑(pw (tau μ) x_2 * x x_2) * (-z) ^ x_2))) = ∑ x_1 ∈ range (n + 2), ∑ i ∈ range (n + 2), ↑(1 - μ) * (↑(pw (pw (tau μ ^ 2) x_1) i * x x_1 * x i) * (y ^ x_1 * z ^ i))
      refine sum_congr rfl fun i _ => sum_congr rfl fun j _ => ?_
      --> i : ℕ;  x✝¹ : i ∈ range (n + 2);  j : ℕ;  x✝ : j ∈ range (n + 2)
      --> ⊢ ↑(pw (tau μ) i * x i) * y ^ i * (↑(pw (tau μ) j * x j) * z ^ j) - ↑μ * (↑(pw (tau μ) i * x i) * (-y) ^ i * (↑(pw (tau μ) j * x j) * (-z) ^ j)) = ↑(1 - μ) * (↑(pw (pw (tau μ ^ 2) i) j * x i * x j) * (y ^ i * z ^ j))
      rw [neg_pow y, neg_pow z, neg_one_pow_eq_pow_mod_two (n := i), neg_one_pow_eq_pow_mod_two (n := j)]
      --> ⊢ … - ↑μ * (↑(pw (tau μ) i * x i) * ((-1) ^ (i % 2) * y ^ i) * (↑(pw (tau μ) j * x j) * ((-1) ^ (j % 2) * z ^ j))) = …
      rcases Nat.mod_two_eq_zero_or_one i with hi | hi <;> rcases Nat.mod_two_eq_zero_or_one j with hj | hj <;>
        simp [pw, hi, hj, tau] <;> field_simp <;> ring
    --> ⊢ … = ↑(1 - μ) * ∑ i ∈ range (n + 2), ∑ n_1 ∈ range (n + 2), ↑(pw (pw 1 i) n_1 * eN c (n + 1) i * eN c (n + 1) n_1) * (y ^ i * z ^ n_1)
    · rw [mul_pow, bi, bi, sum_mul_sum]; congr 1
      --> ⊢ ∑ i ∈ range (n + 2), ∑ j ∈ range (n + 2), ↑(eN c (n + 1) i) * y ^ i * (↑(eN c (n + 1) j) * z ^ j) = …
      exact sum_congr rfl fun i _ => sum_congr rfl fun j _ => by simp [pw]; /-> i : ℕ;  x✝¹ : i ∈ range (n + 2);  j : ℕ;  x✝ : j ∈ range (n + 2)  ⊢ … = ↑(eN c (n + 1) i) * ↑(eN c (n + 1) j) * (y ^ i * z ^ j) -/ ring
  --> ⊢ ↑… * ↑(1 - μ) = ↑k0 ^ (n + 1) * (eval (↑D) p ^ 2 - ↑μ ^ 2 * eval (-↑D) p ^ 2)
  · rw [← Complex.ofReal_neg, pr, pr]; norm_cast
    --> ⊢ k0 ^ (n + 1) * (1 + μ) * … * (1 - μ) = k0 ^ (n + 1) * (ev (n + 2) (tau μ) x D ^ 2 - μ ^ 2 * ev (n + 2) (tau μ) x (-D) ^ 2)
    have s1 : ∀ s, ev (n+2) s x D = ev (n+2) 0 x D + s * (ev (n+2) 1 x D - ev (n+2) 0 x D) := fun s => by
      --> s : ℝ  ⊢ ev (n + 2) s x D = ev (n + 2) 0 x D + s * (ev (n + 2) 1 x D - ev (n + 2) 0 x D)
      simp only [ev, ← sum_sub_distrib, Finset.mul_sum, ← sum_add_distrib]
      --> ⊢ ∑ n ∈ range (n + 2), pw s n * D ^ n * x n = ∑ x_1 ∈ range (n + 2), (pw 0 x_1 * D ^ x_1 * x x_1 + s * (pw 1 x_1 * D ^ x_1 * x x_1 - pw 0 x_1 * D ^ x_1 * x x_1))
      exact sum_congr rfl fun i _ => by unfold pw; /-> i : ℕ;  x✝ : i ∈ range (n + 2)  ⊢ (if i % 2 = 0 then 1 else s) * D ^ i * x i = (if i % 2 = 0 then 1 else 0) * D ^ i * x i + s * ((if i % 2 = 0 then 1 else 1) * D ^ i * x i - (if i % 2 = 0 then 1 else 0) * D ^ i * x i) -/ split_ifs <;> ring
    have s2 : ∀ s, ev (n+2) s x (-D) = ev (n+2) (-s) x D := fun s => sum_congr rfl fun i _ => by
      --> s : ℝ;  i : ℕ;  x✝ : i ∈ range (n + 2)  ⊢ pw s i * (-D) ^ i * x i = pw (-s) i * D ^ i * x i
      rw [neg_pow, neg_one_pow_eq_pow_mod_two]
      --> ⊢ pw s i * ((-1) ^ (i % 2) * D ^ i) * x i = pw (-s) i * D ^ i * x i
      rcases Nat.mod_two_eq_zero_or_one i with hi | hi <;> simp [pw, hi]
    rw [s2, s1 (tau μ), s1 (-tau μ), s1 (tau μ ^ 2), tau]; field_simp; /-> ⊢ (1 + μ) * ev (n + 2) 1 x D * (1 - μ) * ((1 + μ) ^ 2 * ev (n + 2) 0 x D + (1 - μ) ^ 2 * (ev (n + 2) 1 x D - ev (n + 2) 0 x D)) = ((1 + μ) * ev (n + 2) 0 x D + (1 - μ) * (ev (n + 2) 1 x D - ev (n + 2) 0 x D)) ^ 2 - μ ^ 2 * ((1 + μ) * ev (n + 2) 0 x D + -((1 - μ) * (ev (n + 2) 1 x D - ev (n + 2) 0 x D))) ^ 2 -/ ring

lemma eig_exists {D h β R C ε lo hi a0 a1 b0 b1 r R2 d C3 : ℝ} {K n0 : ℕ} {x x0 : ℕ → ℝ} (β0 : 0 < β) (h0 : 0 ≤ h)
    (hR : |D| + 1 ≤ R) (C0 : 0 < C) (ε0 : 0 ≤ ε) (hK : n0 ≤ K)
    (st : Stable D (tau (Real.exp (-β * h)) ^ 2) R C n0 x0 r R2 d C3)
    (near : nrm R K (x - cut n0 x0) + ε ≤ 1 / (8 * C))
    (res : Resid D (tau (Real.exp (-β * h)) ^ 2) (β / 4) R K x (ε / (2 * C)))
    (nz : ∀ z ∈ ({0, D, -D} : Set ℝ), 1 / (8 * C) < |ev n0 (tau (Real.exp (-β * h))) x0 z|)
    (a00 : 0 ≤ a0) (b00 : 0 ≤ b0) (ha : ev K 1 x D ∈ Set.Ioo (a0 + ε) (a1 - ε))
    (hb : ev K (tau (Real.exp (-β * h)) ^ 2) x D ∈ Set.Ioo (b0 + ε) (b1 - ε))
    (hlo : lo < Real.exp (β * (D / 4 + h / 2)) * (1 + Real.exp (-β * h)) * (a0 * b0))
    (hhi : Real.exp (β * (D / 4 + h / 2)) * (1 + Real.exp (-β * h)) * (a1 * b1) < hi) :
    ∀ᶠ n : ℕ in atTop, ∃ t ∈ Set.Icc lo hi, HasEig (qtm n (rawSite D h (β / (n+1 : ℕ)))) t := by
  have R0 : 0 < R := by linarith [abs_nonneg D]
  obtain ⟨τ, hτ⟩ : ∃ τ : ℝ → ℝ, ∀ h, tau (Real.exp (-β * h)) = τ h := ⟨_, fun _ => rfl⟩
  have cτ : Continuous τ := by
    rw [← funext hτ]; /-> ⊢ Continuous fun x => tau (Real.exp (-β * x)) -/ exact Continuous.div (by fun_prop) (by fun_prop) fun _ => by positivity
  have τ1 : ∀ h, |τ h| ≤ 1 := fun h => hτ h ▸ tau_le (Real.exp_pos _)
  have τ2 : ∀ h, |τ h ^ 2| ≤ 1 := fun h => hτ h ▸ tau_sq_le (Real.exp_pos _)
  rw [hτ] at st res nz hb
  --> hb : ev K (τ h ^ 2) x D ∈ Set.Ioo (b0 + ε) (b1 - ε)
  --> nz : ∀ z ∈ {0, D, -D}, 1 / (8 * C) < |ev n0 (τ h) x0 z|
  --> res : Resid D (τ h ^ 2) (β / 4) R K x (ε / (2 * C));  st : Stable D (τ h ^ 2) R C n0 x0 r R2 d C3
  let z0 (q : ℝ × ℝ × ℝ) := (q.2.1 - (q.2.1^2-1) * q.1) / (1 - q.2.1 * q.1)
  have cz : ContinuousAt z0 (0, D, h) := ContinuousAt.div (by fun_prop) (by fun_prop) (by simp)
  have op : ∀ f : ℝ × ℝ × ℝ → ℝ, ContinuousAt f (0, D, h) → f (0, D, h) ∈ ({0, D, -D} : Set ℝ) →
      ∀ᶠ q in 𝓝 (0, D, h), |f q| ≤ R ∧ 1 / (8 * C) < |ev n0 (τ q.2.2) x0 (f q)| := by
    intro f cf hf
    --> f : ℝ × ℝ × ℝ → ℝ;  cf : ContinuousAt f (0, D, h);  hf : f (0, D, h) ∈ {0, D, -D}
    refine (cf.abs.tendsto.eventually_le_const ?_).and ((show ContinuousAt (fun q => |ev n0 (τ q.2.2) x0 (f q)|) (0, D, h) from
      (by unfold ev; fun_prop : Continuous fun p : ℝ × ℝ => |ev n0 (τ p.1) x0 p.2|).continuousAt.comp₂ (by fun_prop) cf).tendsto.eventually_const_lt (nz _ hf))
    --> ⊢ |f (0, D, h)| < R
    rcases hf with e | e | e <;> rw [show f (0, D, h) = _ from e] <;> (try simp) <;> linarith
  have o1 := (op (fun _ => 0) continuousAt_const (by simp)).and ((op z0 cz (by simp [z0])).and ((op (fun q => -z0 q) cz.neg (by simp [z0])).and
    ((((by fun_prop : Continuous fun q : ℝ × ℝ × ℝ => 1 - (q.2.1^2-1) * q.1^2).tendsto (0, D, h)).eventually_ne (b₂ := 0) (by simp)).and
    (((by fun_prop : Continuous fun q : ℝ × ℝ × ℝ => 1 - q.2.1 * q.1).tendsto (0, D, h)).eventually_ne (b₂ := 0) (by simp)))))
  --> o1 : ∀ᶠ (x : ℝ × ℝ × ℝ) in 𝓝 (0, D, h), (|0| ≤ R ∧ 1 / (8 * C) < |ev n0 (τ x.2.2) x0 0|) ∧ (|z0 x| ≤ R ∧ 1 / (8 * C) < |ev n0 (τ x.2.2) x0 (z0 x)|) ∧ (|(-z0 x)| ≤ R ∧ 1 / (8 * C) < |ev n0 (τ x.2.2) x0 (-z0 x)|) ∧ 1 - (x.2.1 ^ 2 - 1) * x.1 ^ 2 ≠ 0 ∧ 1 - x.2.1 * x.1 ≠ 0
  have lθ : Tendsto (fun n : ℕ => β / (n+1 : ℕ) / 4) atTop (𝓝 0) := by
    simpa using ((tendsto_const_div_atTop_nhds_zero_nat β).comp (tendsto_add_atTop_nat 1)).div_const 4
  filter_upwards [lθ.eventually o1.curry_nhds, (tendsto_add_atTop_nat 1).eventually res, eventually_ge_atTop K] with n o1 res hn
  --> n : ℕ
  --> o1 : ∀ᶠ (y' : ℝ × ℝ) in 𝓝 (D, h), (|0| ≤ R ∧ 1 / (8 * C) < |ev n0 (τ y'.2) x0 0|) ∧ (|z0 (β / ↑(n + 1) / 4, y')| ≤ R ∧ 1 / (8 * C) < |ev n0 (τ y'.2) x0 (z0 (β / ↑(n + 1) / 4, y'))|) ∧ (|(-z0 (β / ↑(n + 1) / 4, y'))| ≤ R ∧ 1 / (8 * C) < |ev n0 (τ y'.2) x0 (-z0 (β / ↑(n + 1) / 4, y'))|) ∧ 1 - (y'.1 ^ 2 - 1) * (β / ↑(n + 1) / 4) ^ 2 ≠ 0 ∧ 1 - y'.1 * (β / ↑(n + 1) / 4) ≠ 0
  --> res : nrm R (n + 1 + 1) (cut K (bil (Gam D (τ h ^ 2)) K x x) - bil (Gam D 1) (n + 1 + 1) (eN (β / 4) (n + 1)) (eN (β / 4) (n + 1))) < ε / (2 * C)
  --> hn : K ≤ n
  have hM : K ≤ n + 2 := by omega
  have eβ : (n+1 : ℕ) * (β / (n+1 : ℕ)) = β := by field_simp
  have eθ : β / (n+1 : ℕ) / 4 = β / 4 / (n+1 : ℕ) := by ring
  have e0 : 0 < β / (n+1 : ℕ) := by positivity
  generalize β / (n+1 : ℕ) = e at *
  --> e : ℝ
  --> o1 : ∀ᶠ (y' : ℝ × ℝ) in 𝓝 (D, h), … ∧ (|z0 (e / 4, y')| ≤ R ∧ 1 / (8 * C) < |ev n0 (τ y'.2) x0 (z0 (e / 4, y'))|) ∧ (|(-z0 (e / 4, y'))| ≤ R ∧ 1 / (8 * C) < |ev n0 (τ y'.2) x0 (-z0 (e / 4, y'))|) ∧ 1 - (y'.1 ^ 2 - 1) * (e / 4) ^ 2 ≠ 0 ∧ 1 - y'.1 * (e / 4) ≠ 0
  --> eβ : ↑(n + 1) * e = β;  eθ : e / 4 = β / 4 / ↑(n + 1);  e0 : 0 < e
  --> ⊢ ∃ t ∈ Set.Icc lo hi, HasEig (qtm n (rawSite D h e)) t
  let F (p : ℝ × ℝ) (t : ℝ) := (qtm n (rawT p.1 (e / 4) (Real.exp (e * (D / 4 + h / 2))) (Real.exp (e * (D / 4 + h / 2 - p.2))) 0) - t • 1).det
  suffices ∃ t ∈ Set.Icc lo hi, F (D, h) t = 0 by
    --> this : ∃ t ∈ Set.Icc lo hi, F (D, h) t = 0
    obtain ⟨t, ht, z⟩ := this
    --> t : ℝ;  ht : t ∈ Set.Icc lo hi;  z : F (D, h) t = 0
    obtain ⟨v, v0, hv⟩ := exists_mulVec_eq_zero_iff.2 z
    --> v : (Fin (n + 1) → Fin 2 × Fin 2) → ℝ;  v0 : v ≠ 0
    --> hv : (qtm n (rawT (D, h).1 (e / 4) (Real.exp (e * (D / 4 + h / 2))) (Real.exp (e * (D / 4 + h / 2 - (D, h).2))) 0) - t • 1) *ᵥ v = 0
    rw [sub_mulVec, smul_mulVec, one_mulVec, sub_eq_zero] at hv
    --> hv : … *ᵥ v = t • v
    exact ⟨t, ht, v, v0, hv⟩
  by_contra! ne
  --> ne : ∀ t ∈ Set.Icc lo hi, F (D, h) t ≠ 0  ⊢ False
  have cF : Continuous fun q : (ℝ × ℝ) × ℝ => F q.1 q.2 := by
    refine Continuous.matrix_det (.sub (continuous_matrix fun a b => ?_) (by fun_prop))
    --> a b : Fin (n + 1) → Fin 2 × Fin 2
    --> ⊢ Continuous fun a_1 => qtm n (rawT a_1.1.1 (e / 4) (Real.exp (e * (D / 4 + h / 2))) (Real.exp (e * (D / 4 + h / 2 - a_1.1.2))) 0) a b
    simp only [qtm, rawT, of_apply]
    --> ⊢ Continuous fun a_1 => ∑ s, ∏ j, ∑ m, lax a_1.1.1 (-Real.exp (e * (D / 4 + h / 2))) (-Real.exp (e * (D / 4 + h / 2 - a_1.1.2))) (a_1.1.1 - (a_1.1.1 ^ 2 - 1) * (e / 4)) (1 - a_1.1.1 * (e / 4)) 0 (s j) m (a j).1 (b j).1 * lax a_1.1.1 1 1 1 (e / 4) 0 m (s (j + 1)) (a j).2 (b j).2
    have : ∀ f0 f1 f2 f3 f4 : (ℝ × ℝ) × ℝ → ℝ, Continuous f0 → Continuous f1 → Continuous f2 → Continuous f3 → Continuous f4 →
        ∀ i j s t, Continuous fun q => lax (f0 q) (f1 q) (f2 q) (f3 q) (f4 q) 0 i j s t := by
      intro f0 f1 f2 f3 f4 _ _ _ _ _
      --> f0 f1 f2 f3 f4 : (ℝ × ℝ) × ℝ → ℝ;  a✝⁴ : Continuous f0;  a✝³ : Continuous f1;  a✝² : Continuous f2
      --> a✝¹ : Continuous f3;  a✝ : Continuous f4
      simp only [Fin.forall_fin_two, lax, wa, wb, of_apply, cons_val_zero, cons_val_one]
      and_intros <;> fun_prop
    refine continuous_finset_sum _ fun _ _ => continuous_finset_prod _ fun _ _ => continuous_finset_sum _ fun _ _ => .mul ?_ ?_ <;>
      apply this <;> fun_prop
  have o2 : ∀ᶠ p in 𝓝 (D, h), ∀ t ∈ Set.Icc lo hi, F p t ≠ 0 :=
    isCompact_Icc.eventually_forall_of_forall_eventually fun t ht => (cF.tendsto ((D, h), t)).eventually_ne (ne t ht)
  have cc : cut K x - cut n0 x0 = cut K (x - cut n0 x0) := by
    ext k; simp only [cut, Pi.sub_apply]; /-> k : ℕ  ⊢ ((if k < K then x k else 0) - if k < n0 then x0 k else 0) = if k < K then x k - if k < n0 then x0 k else 0 else 0 -/ split_ifs <;> first | omega | simp
  have o3 := ((by fun_prop : Continuous fun p : ℝ × ℝ => (p.1, τ p.2 ^ 2)).tendsto (D, h)).eventually
    (exists_solution (x := cut K x) hR (τ2 h) C0 ε0 (st.inv (τ2 h) (hK.trans hM)) (by rwa [cc, nrm_cut hM]) (by rw [bil_cut hM]; /-> ⊢ nrm R (n + 2) (cut K (bil (Gam (D, h).1 (τ (D, h).2 ^ 2)) K x x) - bil (Gam (D, h).1 1) (n + 2) ?m.3672 ?m.3672) < ε / (2 * C) -/ exact res))
  --> o3 : ∀ᶠ (x_1 : ℝ × ℝ) in 𝓝 (D, h), ∃ v, nrm R (n + 2) v ≤ ε ∧ ∀ k < n + 2, bil (Gam (x_1.1, τ x_1.2 ^ 2).1 (x_1.1, τ x_1.2 ^ 2).2) (n + 2) (cut K x + v) (cut K x + v) k = bil (Gam (x_1.1, τ x_1.2 ^ 2).1 1) (n + 2) (eN (β / 4) (n + 1)) (eN (β / 4) (n + 1)) k
  have o4 := ((by unfold ev; fun_prop : Continuous fun p : ℝ × ℝ => ev K 1 x p.1).tendsto (D, h)).eventually (isOpen_Ioo.mem_nhds ha)
  --> o4 : ∀ᶠ (x_1 : ℝ × ℝ) in 𝓝 (D, h), a0 + ε < ev K 1 x x_1.1 ∧ ev K 1 x x_1.1 < a1 - ε
  have o5 := ((by unfold ev; fun_prop : Continuous fun p : ℝ × ℝ => ev K (τ p.2 ^ 2) x p.1).tendsto (D, h)).eventually (isOpen_Ioo.mem_nhds hb)
  --> o5 : ∀ᶠ (x_1 : ℝ × ℝ) in 𝓝 (D, h), b0 + ε < ev K (τ x_1.2 ^ 2) x x_1.1 ∧ ev K (τ x_1.2 ^ 2) x x_1.1 < b1 - ε
  have ce : ∀ c : ℝ, Continuous fun p : ℝ × ℝ => Real.exp (β * (D / 4 + h / 2)) * (1 + Real.exp (-β * p.2)) * c := fun c => by fun_prop
  have o := o1.and (o2.and (o3.and (o4.and (o5.and ((((ce _).tendsto (D, h)).eventually_const_lt hlo).and
    (((ce _).tendsto (D, h)).eventually_lt_const hhi))))))
  obtain ⟨D', gen, hD', DR⟩ := generic_dense.inter_nhds_nonempty
    (o.curry_nhds.and ((continuous_abs.tendsto D).eventually_le_const (show |D| < R by linarith)))
  --> D' : ℝ;  gen : D' ∈ {D | Generic ↑D};  DR : |D'| ≤ R
  obtain ⟨h', hh, ⟨z1, z2, z3, z4, z5⟩, p2, ⟨v, hv, sol⟩, ⟨p4, p4'⟩, ⟨p5, p5'⟩, p6, p7⟩ := Filter.Eventually.exists_gt hD'
  --> h' : ℝ;  hh : h < h';  z1 : |0| ≤ R ∧ 1 / (8 * C) < |ev n0 (τ (D', h').2) x0 0|
  --> z2 : |z0 (e / 4, D', h')| ≤ R ∧ 1 / (8 * C) < |ev n0 (τ (D', h').2) x0 (z0 (e / 4, D', h'))|
  --> z3 : |(-z0 (e / 4, D', h'))| ≤ R ∧ 1 / (8 * C) < |ev n0 (τ (D', h').2) x0 (-z0 (e / 4, D', h'))|
  --> z4 : 1 - ((D', h').1 ^ 2 - 1) * (e / 4) ^ 2 ≠ 0;  z5 : 1 - (D', h').1 * (e / 4) ≠ 0
  --> p2 : ∀ t ∈ Set.Icc lo hi, F (D', h') t ≠ 0;  v : ℕ → ℝ;  hv : nrm R (n + 2) v ≤ ε
  --> sol : ∀ k < n + 2, bil (Gam ((D', h').1, τ (D', h').2 ^ 2).1 ((D', h').1, τ (D', h').2 ^ 2).2) (n + 2) (cut K x + v) (cut K x + v) k = bil (Gam ((D', h').1, τ (D', h').2 ^ 2).1 1) (n + 2) (eN (β / 4) (n + 1)) (eN (β / 4) (n + 1)) k
  --> p4 : a0 + ε < ev K 1 x (D', h').1;  p4' : ev K 1 x (D', h').1 < a1 - ε
  --> p5 : b0 + ε < ev K (τ (D', h').2 ^ 2) x (D', h').1
  --> p5' : ev K (τ (D', h').2 ^ 2) x (D', h').1 < b1 - ε
  --> p6 : lo < Real.exp (β * (D / 4 + h / 2)) * (1 + Real.exp (-β * (D', h').2)) * (a0 * b0)
  --> p7 : Real.exp (β * (D / 4 + h / 2)) * (1 + Real.exp (-β * (D', h').2)) * (a1 * b1) < hi
  clear o o1 o2 o3 o4 o5 hD'
  --> o1 : ∀ᶠ (x : ℝ × ℝ × ℝ) in 𝓝 (0, D, h), (|0| ≤ R ∧ 1 / (8 * C) < |ev n0 (τ x.2.2) x0 0|) ∧ (|z0 x| ≤ R ∧ 1 / (8 * C) < |ev n0 (τ x.2.2) x0 (z0 x)|) ∧ (|(-z0 x)| ≤ R ∧ 1 / (8 * C) < |ev n0 (τ x.2.2) x0 (-z0 x)|) ∧ 1 - (x.2.1 ^ 2 - 1) * x.1 ^ 2 ≠ 0 ∧ 1 - x.2.1 * x.1 ≠ 0
  simp only at z1 z2 z3 z4 z5 sol p4 p4' p5 p5' p6 p7
  --> z1 : |0| ≤ R ∧ 1 / (8 * C) < |ev n0 (τ h') x0 0|
  --> z2 : |z0 (e / 4, D', h')| ≤ R ∧ 1 / (8 * C) < |ev n0 (τ h') x0 (z0 (e / 4, D', h'))|
  --> z3 : |(-z0 (e / 4, D', h'))| ≤ R ∧ 1 / (8 * C) < |ev n0 (τ h') x0 (-z0 (e / 4, D', h'))|
  --> z4 : 1 - (D' ^ 2 - 1) * (e / 4) ^ 2 ≠ 0;  z5 : 1 - D' * (e / 4) ≠ 0
  --> sol : ∀ k < n + 2, bil (Gam D' (τ h' ^ 2)) (n + 2) (cut K x + v) (cut K x + v) k = bil (Gam D' 1) (n + 2) (eN (β / 4) (n + 1)) (eN (β / 4) (n + 1)) k
  --> p4 : a0 + ε < ev K 1 x D';  p4' : ev K 1 x D' < a1 - ε;  p5 : b0 + ε < ev K (τ h' ^ 2) x D'
  --> p5' : ev K (τ h' ^ 2) x D' < b1 - ε
  --> p6 : lo < Real.exp (β * (D / 4 + h / 2)) * (1 + Real.exp (-β * h')) * (a0 * b0)
  --> p7 : Real.exp (β * (D / 4 + h / 2)) * (1 + Real.exp (-β * h')) * (a1 * b1) < hi
  have nz' : ∀ z, |z| ≤ R ∧ 1 / (8 * C) < |ev n0 (τ h') x0 z| → ev (n+2) (τ h') (cut K x + v) z ≠ 0 := by
    rintro z ⟨a, b⟩ z0
    --> cz : ContinuousAt z0✝ (0, D, h)
    --> o1 : ∀ᶠ (x : ℝ × ℝ × ℝ) in 𝓝 (0, D, h), … ∧ (|z0✝ x| ≤ R ∧ 1 / (8 * C) < |ev n0 (τ x.2.2) x0 (z0✝ x)|) ∧ (|(-z0✝ x)| ≤ R ∧ 1 / (8 * C) < |ev n0 (τ x.2.2) x0 (-z0✝ x)|) ∧ …
    --> z2 : |z0✝ (e / 4, D', h')| ≤ R ∧ 1 / (8 * C) < |ev n0 (τ h') x0 (z0✝ (e / 4, D', h'))|
    --> z3 : |(-z0✝ (e / 4, D', h'))| ≤ R ∧ 1 / (8 * C) < |ev n0 (τ h') x0 (-z0✝ (e / 4, D', h'))|;  z : ℝ
    --> a : |z| ≤ R;  b : 1 / (8 * C) < |ev n0 (τ h') x0 z|;  z0 : ev (n + 2) (τ h') (cut K x + v) z = 0
    --> ⊢ False
    have := ev_near (hK.trans hM) (τ1 h') a x0 (cut K x - cut n0 x0 + v)
    --> this : |ev (n + 2) (τ h') (cut n0 x0 + (cut K x - cut n0 x0 + v)) z - ev n0 (τ h') x0 z| ≤ nrm R (n + 2) (cut K x - cut n0 x0 + v)
    rw [← add_assoc, add_sub_cancel, z0, zero_sub, abs_neg] at this
    --> this : |ev n0 (τ h') x0 z| ≤ nrm R (n + 2) (cut K x - cut n0 x0 + v)
    grw [nrm_add R0, cc, nrm_cut hM] at this; /-> this : |ev n0 (τ h') x0 z| ≤ nrm R K (x - cut n0 x0) + nrm R (n + 2) v -/ linarith
  refine p2 _ ?_ (det_of_solution (μ := Real.exp (-β * h')) (x := cut K x + v) eθ gen (by positivity) z4 z5 (Real.exp_pos _).ne' (Real.exp_pos _).ne'
    (by simp only [← Real.exp_nat_mul, ← Real.exp_add, ← mul_assoc, eβ]; congr 1; ring) (Real.exp_pos _)
    (Real.exp_lt_one_iff.2 (by nlinarith)) (by
      --> ⊢ ∀ z ∈ {0, ((D', h').1 - ((D', h').1 ^ 2 - 1) * (e / 4)) / (1 - (D', h').1 * (e / 4)), -(((D', h').1 - ((D', h').1 ^ 2 - 1) * (e / 4)) / (1 - (D', h').1 * (e / 4)))}, ev (n + 2) (tau (Real.exp (-β * h'))) (cut K x + v) z ≠ 0
      rw [hτ]; rintro z (rfl | rfl | rfl)
      --> ⊢ ev (n + 2) (τ h') (cut K x + v) 0 ≠ 0
      exacts [nz' _ z1, nz' _ z2, nz' _ z3]) (by rw [hτ]; /-> ⊢ ∀ k < n + 2, bil (Gam (D', h').1 (τ h' ^ 2)) (n + 2) (cut K x + v) (cut K x + v) k = bil (Gam (D', h').1 1) (n + 2) (eN (β / 4) (n + 1)) (eN (β / 4) (n + 1)) k -/ exact sol))
  --> ⊢ Real.exp (e * (D / 4 + h / 2)) ^ (n + 1) * (1 + Real.exp (-β * h')) * (ev (n + 2) 1 (cut K x + v) (D', h').1 * ev (n + 2) (tau (Real.exp (-β * h')) ^ 2) (cut K x + v) (D', h').1) ∈ Set.Icc lo hi
  have a := abs_le.1 ((ev_near hM (s := 1) (by simp) DR x v).trans hv)
  --> a : -ε ≤ ev (n + 2) 1 (cut K x + v) D' - ev K 1 x D' ∧ ev (n + 2) 1 (cut K x + v) D' - ev K 1 x D' ≤ ε
  have b := abs_le.1 ((ev_near hM (τ2 h') DR x v).trans hv)
  --> b : -ε ≤ ev (n + 2) (τ h' ^ 2) (cut K x + v) D' - ev K (τ h' ^ 2) x D' ∧ ev (n + 2) (τ h' ^ 2) (cut K x + v) D' - ev K (τ h' ^ 2) x D' ≤ ε
  rw [← Real.exp_nat_mul, ← mul_assoc _ e, eβ, hτ]
  --> ⊢ Real.exp (β * (D / 4 + h / 2)) * (1 + Real.exp (-β * h')) * (… * ev (n + 2) (τ h' ^ 2) (cut K x + v) (D', h').1) ∈ Set.Icc lo hi
  constructor
  --> ⊢ lo ≤ Real.exp (β * (D / 4 + h / 2)) * (1 + Real.exp (-β * h')) * (ev (n + 2) 1 (cut K x + v) (D', h').1 * ev (n + 2) (τ h' ^ 2) (cut K x + v) (D', h').1)
  · refine p6.le.trans (mul_le_mul_of_nonneg_left (mul_le_mul ?_ ?_ ?_ ?_) (by positivity)) <;> linarith [a.1, b.1]
  --> ⊢ Real.exp (β * (D / 4 + h / 2)) * (1 + Real.exp (-β * h')) * (ev (n + 2) 1 (cut K x + v) (D', h').1 * ev (n + 2) (τ h' ^ 2) (cut K x + v) (D', h').1) ≤ hi
  · refine le_trans (mul_le_mul_of_nonneg_left (mul_le_mul ?_ ?_ ?_ ?_) (by positivity)) p7.le <;> linarith [a.1, b.1, a.2, b.2]

/-- Both bounds, from an approximate solution `x` of the Wronskian equation. -/
theorem claim_of_bethe {D h T l l3 m f0 f1 R C ε a0 a1 b0 b1 r R2 d C3 : ℝ} {k K n0 : ℕ} {x x0 : ℕ → ℝ}
    (eD : anisotropy = D) (eh : field = h) (eT : temperature = T) (T0 : 0 < T) (h0 : 0 ≤ h)
    (hl : l ≠ 0) (hl3 : l3 ≠ 0) (f00 : f0 ≤ 0)
    (gap : mirrorZ (1 / T) k (ofN (LopN l l3 m)) (ofN (RopN D h l l3 m)) < 2 * (Real.exp (-f1 / T) ^ (k+1)) ^ 2)
    (hR : |D| + 1 ≤ R) (C0 : 0 < C) (ε0 : 0 ≤ ε) (hK : n0 ≤ K)
    (st : Stable D (tau (Real.exp (-(1 / T) * h)) ^ 2) R C n0 x0 r R2 d C3)
    (near : nrm R K (x - cut n0 x0) + ε ≤ 1 / (8 * C))
    (res : Resid D (tau (Real.exp (-(1 / T) * h)) ^ 2) (1 / T / 4) R K x (ε / (2 * C)))
    (nz : ∀ z ∈ ({0, D, -D} : Set ℝ), 1 / (8 * C) < |ev n0 (tau (Real.exp (-(1 / T) * h))) x0 z|)
    (a00 : 0 ≤ a0) (b00 : 0 ≤ b0) (ha : ev K 1 x D ∈ Set.Ioo (a0 + ε) (a1 - ε))
    (hb : ev K (tau (Real.exp (-(1 / T) * h)) ^ 2) x D ∈ Set.Ioo (b0 + ε) (b1 - ε))
    (hlo : Real.exp (-(f1 + D / 4 + h / 2) / T) < (1 + Real.exp (-(1 / T) * h)) * (a0 * b0))
    (hhi : (1 + Real.exp (-(1 / T) * h)) * (a1 * b1) < Real.exp (-(f0 + D / 4 + h / 2) / T)) :
    Claim f0 ∧ ¬Claim f1 := by
  have e : ∀ f, Real.exp (1 / T * (D / 4 + h / 2)) * Real.exp (-(f + D / 4 + h / 2) / T) = Real.exp (-f / T) := fun f => by
    --> f : ℝ  ⊢ Real.exp (1 / T * (D / 4 + h / 2)) * Real.exp (-(f + D / 4 + h / 2) / T) = Real.exp (-f / T)
    rw [← Real.exp_add]; congr 1; /-> ⊢ 1 / T * (D / 4 + h / 2) + -(f + D / 4 + h / 2) / T = -f / T -/ ring
  have p := Real.exp_pos (1 / T * (D / 4 + h / 2))
  --> p : 0 < Real.exp (1 / T * (D / 4 + h / 2))
  obtain ⟨lo, l1, l2⟩ := exists_between (mul_lt_mul_of_pos_left hlo p)
  --> lo : ℝ;  l1 : Real.exp (1 / T * (D / 4 + h / 2)) * Real.exp (-(f1 + D / 4 + h / 2) / T) < lo
  --> l2 : lo < Real.exp (1 / T * (D / 4 + h / 2)) * ((1 + Real.exp (-(1 / T) * h)) * (a0 * b0))
  obtain ⟨hi, u1, u2⟩ := exists_between (mul_lt_mul_of_pos_left hhi p)
  --> hi : ℝ;  u1 : Real.exp (1 / T * (D / 4 + h / 2)) * ((1 + Real.exp (-(1 / T) * h)) * (a1 * b1)) < hi
  --> u2 : hi < Real.exp (1 / T * (D / 4 + h / 2)) * Real.exp (-(f0 + D / 4 + h / 2) / T)
  rw [e] at l1 u2; rw [← mul_assoc] at l2 u1
  --> l1 : Real.exp (-f1 / T) < lo
  --> l2 : lo < Real.exp (1 / T * (D / 4 + h / 2)) * (1 + Real.exp (-(1 / T) * h)) * (a0 * b0)
  --> u1 : Real.exp (1 / T * (D / 4 + h / 2)) * (1 + Real.exp (-(1 / T) * h)) * (a1 * b1) < hi
  --> u2 : hi < Real.exp (-f0 / T)
  have := eig_exists (by positivity) h0 hR C0 ε0 hK st near res nz a00 b00 ha hb l2 u1
  --> this : ∀ᶠ (n : ℕ) in atTop, ∃ t ∈ Set.Icc lo hi, HasEig (qtm n (rawSite D h (1 / T / ↑(n + 1)))) t
  subst eD eh eT
  --> hR : |anisotropy| + 1 ≤ R;  ha : ev K 1 x anisotropy ∈ Set.Ioo (a0 + ε) (a1 - ε);  h0 : 0 ≤ field
  --> T0 : 0 < temperature;  l1 : Real.exp (-f1 / temperature) < lo;  u2 : hi < Real.exp (-f0 / temperature)
  --> gap : mirrorZ (1 / temperature) k (ofN (LopN l l3 m)) (ofN (RopN anisotropy field l l3 m)) < 2 * (Real.exp (-f1 / temperature) ^ (k + 1)) ^ 2
  --> st : Stable anisotropy (tau (Real.exp (-(1 / temperature) * field)) ^ 2) R C n0 x0 r R2 d C3
  --> res : Resid anisotropy (tau (Real.exp (-(1 / temperature) * field)) ^ 2) (1 / temperature / 4) R K x (ε / (2 * C))
  --> nz : ∀ z ∈ {0, anisotropy, -anisotropy}, 1 / (8 * C) < |ev n0 (tau (Real.exp (-(1 / temperature) * field))) x0 z|
  --> hb : ev K (tau (Real.exp (-(1 / temperature) * field)) ^ 2) x anisotropy ∈ Set.Ioo (b0 + ε) (b1 - ε)
  --> hlo : Real.exp (-(f1 + anisotropy / 4 + field / 2) / temperature) < (1 + Real.exp (-(1 / temperature) * field)) * (a0 * b0)
  --> hhi : (1 + Real.exp (-(1 / temperature) * field)) * (a1 * b1) < Real.exp (-(f0 + anisotropy / 4 + field / 2) / temperature)
  --> e : ∀ (f : ℝ), Real.exp (1 / temperature * (anisotropy / 4 + field / 2)) * Real.exp (-(f + anisotropy / 4 + field / 2) / temperature) = Real.exp (-f / temperature)
  --> p : 0 < Real.exp (1 / temperature * (anisotropy / 4 + field / 2))
  --> l2 : lo < Real.exp (1 / temperature * (anisotropy / 4 + field / 2)) * (1 + Real.exp (-(1 / temperature) * field)) * (a0 * b0)
  --> u1 : Real.exp (1 / temperature * (anisotropy / 4 + field / 2)) * (1 + Real.exp (-(1 / temperature) * field)) * (a1 * b1) < hi
  --> this : ∀ᶠ (n : ℕ) in atTop, ∃ t ∈ Set.Icc lo hi, HasEig (qtm n (rawSite anisotropy field (1 / temperature / ↑(n + 1)))) t
  exact claim_of_eig T0 hl hl3 f00 gap l1 u2 this

end XXZ
end

/-! ## At anisotropy 1, the equation's right side is determined by a recurrence -/
noncomputable section
namespace XXZ
open Finset Filter Topology

lemma zc_pascal (n j : ℕ) : zc 1 (n+1) (j+1) = zc 1 (n+1) j + zc 1 n (j+1) := by rw [zc]; /-> ⊢ 1 * (zc 1 (n + 1) j + zc 1 n (j + 1)) - (1 ^ 2 - 1) * zc 1 n j = zc 1 (n + 1) j + zc 1 n (j + 1) -/ ring

lemma zc_der (n j : ℕ) : (j+1) * zc 1 n (j+1) = n * zc 1 (n+1) j := by
  induction n generalizing j with
  --> ⊢ (↑j + 1) * zc 1 0 (j + 1) = ↑0 * zc 1 (0 + 1) j
  | zero => simp [zc]
  | succ n ih =>
    --> ih : ∀ (j : ℕ), (↑j + 1) * zc 1 n (j + 1) = ↑n * zc 1 (n + 1) j
    --> ⊢ (↑j + 1) * zc 1 (n + 1) (j + 1) = ↑(n + 1) * zc 1 (n + 1 + 1) j
    induction j with
    --> ⊢ (↑0 + 1) * zc 1 (n + 1) (0 + 1) = ↑(n + 1) * zc 1 (n + 1 + 1) 0
    | zero => have := ih 0; simp [zc_zero] at this; /-> this : zc 1 n 1 = ↑n -/ simp [zc_pascal, zc_zero, this, add_comm]
    | succ j ij =>
      --> ij : (↑j + 1) * zc 1 (n + 1) (j + 1) = ↑(n + 1) * zc 1 (n + 1 + 1) j
      --> ⊢ (↑(j + 1) + 1) * zc 1 (n + 1) (j + 1 + 1) = ↑(n + 1) * zc 1 (n + 1 + 1) (j + 1)
      have := ih (j+1)
      --> this : (↑(j + 1) + 1) * zc 1 n (j + 1 + 1) = ↑n * zc 1 (n + 1) (j + 1)
      rw [zc_pascal n (j+1), zc_pascal (n+1) j]; push_cast at *; /-> ij : (↑j + 1) * zc 1 (n + 1) (j + 1) = (↑n + 1) * zc 1 (n + 1 + 1) j;  this : (↑j + 1 + 1) * zc 1 n (j + 1 + 1) = ↑n * zc 1 (n + 1) (j + 1)  ⊢ (↑j + 1 + 1) * (zc 1 (n + 1) (j + 1) + zc 1 n (j + 1 + 1)) = (↑n + 1) * (zc 1 (n + 1 + 1) j + zc 1 (n + 1) (j + 1)) -/ linarith

lemma zc_ratio (n j : ℕ) : (j+1) * zc 1 n (j+1) = (n+j) * zc 1 n j := by
  rcases n with _ | n
  --> ⊢ (↑j + 1) * zc 1 0 (j + 1) = (↑0 + ↑j) * zc 1 0 j
  · by_cases h : j = 0 <;> simp [zc, h]
  --> ⊢ (↑j + 1) * zc 1 (n + 1) (j + 1) = (↑(n + 1) + ↑j) * zc 1 (n + 1) j
  · rw [zc_pascal]; push_cast; /-> ⊢ (↑j + 1) * (zc 1 (n + 1) j + zc 1 n (j + 1)) = (↑n + 1 + ↑j) * zc 1 (n + 1) j -/ linarith [zc_der n j]

def Dop (c : ℝ) (d : ℕ → ℝ) (k : ℕ) : ℝ :=
  c * d k + (k + 1 - 2 * c) * d (k+1) - 2 * (k + 2) * d (k+2) + (k + 3) * d (k+3)
def ell (M : ℕ) (d : ℕ → ℝ) : ℝ := 2 * d 0 - ∑ k ∈ range M, d k
def Supp (M : ℕ) (d : ℕ → ℝ) : Prop := ∀ k, M ≤ k → d k = 0
def sh (m : ℕ) (d : ℕ → ℝ) (k : ℕ) : ℝ := d (k + m)

lemma Supp.dop {M d} (h : Supp M d) (c : ℝ) : Supp M (Dop c d) := fun k hk => by
  --> ⊢ Dop c d k = 0
  simp [Dop, h k hk, h (k+1) (by omega), h (k+2) (by omega), h (k+3) (by omega)]

lemma Supp.step {M d} (h : Supp M d) (m : ℕ) : nrm 2 M (sh m d) = |d m| + 2 * nrm 2 M (sh (m+1) d) := by
  have : nrm 2 (M+1) (sh m d) = nrm 2 M (sh m d) := by simp [nrm, sum_range_succ, sh, h (M+m) (by omega)]
  rw [← this, nrm, sum_range_succ', nrm, mul_sum, add_comm]
  --> ⊢ |sh m d 0| * 2 ^ 0 + ∑ k ∈ range M, |sh m d (k + 1)| * 2 ^ (k + 1) = |d m| + ∑ i ∈ range M, 2 * (|sh (m + 1) d i| * 2 ^ i)
  simp [sh]; /-> ⊢ ∑ k ∈ range M, |d (k + 1 + m)| * 2 ^ (k + 1) = ∑ i ∈ range M, 2 * (|d (i + (m + 1))| * 2 ^ i) -/ exact sum_congr rfl fun _ _ => by ring_nf

lemma Supp.sh_le {M d} (h : Supp M d) (m : ℕ) : nrm 2 M (sh m d) ≤ nrm 2 M d := by
  induction m with
  --> ⊢ nrm 2 M (sh 0 d) ≤ nrm 2 M d
  | zero => rfl
  --> ih : nrm 2 M (sh m d) ≤ nrm 2 M d  ⊢ nrm 2 M (sh (m + 1) d) ≤ nrm 2 M d
  | succ m ih => linarith [h.step m, abs_nonneg (d m), nrm_nonneg (M := M) (p := sh (m+1) d) two_pos]

lemma miller_stable {M m : ℕ} {d : ℕ → ℝ} {c : ℝ} (h : Supp M d) (c0 : 0 < c) (hm : 16 * c ≤ m) :
    nrm 2 M d ≤ (8 + 8 * c) * ((m + 4 + 2 * c) / c + 2) ^ m * (nrm 2 M (Dop c d) + |d m|) := by
  have nn : ∀ p, 0 ≤ nrm 2 M p := fun _ => nrm_nonneg two_pos
  have diff : ∀ f, Supp M f → nrm 2 M (sh (m+1) f) ≤ 2 * nrm 2 M (sh (m+1) (f - sh 1 f)) := by
    intro f hf
    --> f : ℕ → ℝ;  hf : Supp M f
    have := nrm_add (M := M) (p := sh (m+1) (f - sh 1 f)) (q := sh (m+1+1) f) two_pos
    --> this : nrm 2 M (sh (m + 1) (f - sh 1 f) + sh (m + 1 + 1) f) ≤ nrm 2 M (sh (m + 1) (f - sh 1 f)) + nrm 2 M (sh (m + 1 + 1) f)
    rw [show sh (m+1) (f - sh 1 f) + sh (m+1+1) f = sh (m+1) f by ext; simp [sh, add_assoc]] at this
    --> this : nrm 2 M (sh (m + 1) f) ≤ nrm 2 M (sh (m + 1) (f - sh 1 f)) + nrm 2 M (sh (m + 1 + 1) f)
    linarith [hf.step (m+1), abs_nonneg (f (m+1))]
  let g (k : ℕ) := k * d k
  have sg : Supp M g := fun k hk => by simp [g, h k hk]
  have a1 := diff g sg
  --> a1 : nrm 2 M (sh (m + 1) g) ≤ 2 * nrm 2 M (sh (m + 1) (g - sh 1 g))
  have a2 := diff (g - sh 1 g) fun k hk => by simp [sh, sg k hk, sg (k+1) (by omega)]
  --> a2 : nrm 2 M (sh (m + 1) (g - sh 1 g)) ≤ 2 * nrm 2 M (sh (m + 1) (g - sh 1 g - sh 1 (g - sh 1 g)))
  rw [show sh (m+1) (g - sh 1 g - sh 1 (g - sh 1 g)) = sh m (Dop c d) - c • sh m d + (2 * c) • sh (m+1) d by
    ext; simp [sh, g, Dop, add_assoc]; ring] at a2
  --> a2 : nrm 2 M (sh (m + 1) (g - sh 1 g)) ≤ 2 * nrm 2 M (sh m (Dop c d) - c • sh m d + (2 * c) • sh (m + 1) d)
  have a3 : nrm 2 M (sh m (Dop c d) - c • sh m d + (2 * c) • sh (m+1) d) ≤
      nrm 2 M (Dop c d) + c * (|d m| + 2 * nrm 2 M (sh (m+1) d)) + 2 * c * nrm 2 M (sh (m+1) d) := by
    grw [nrm_add two_pos, nrm_sub two_pos, nrm_smul, nrm_smul, (h.dop c).sh_le, h.step m, abs_of_pos c0, abs_of_pos (by linarith : 0 < 2 * c)]
  have a4 : (16 * c + 1) * nrm 2 M (sh (m+1) d) ≤ nrm 2 M (sh (m+1) g) := by
    simp only [nrm, mul_sum, sh, g, abs_mul, Nat.abs_cast, mul_assoc]
    --> ⊢ ∑ i ∈ range M, (16 * c + 1) * (|d (i + (m + 1))| * 2 ^ i) ≤ ∑ x ∈ range M, ↑(x + (m + 1)) * (|d (x + (m + 1))| * 2 ^ x)
    gcongr with k; push_cast; /-> k : ℕ;  a✝ : k ∈ range M  ⊢ 16 * c + 1 ≤ ↑k + (↑m + 1) -/ linarith [k.cast_nonneg (α := ℝ)]
  set Q := nrm 2 M (Dop c d) + |d m| with hQ
  --> ⊢ nrm 2 M d ≤ (8 + 8 * c) * ((↑m + 4 + 2 * c) / c + 2) ^ m * Q
  have Q1 : nrm 2 M (Dop c d) ≤ Q := by simp [Q]
  have Q0 := (nn _).trans Q1
  --> Q0 : 0 ≤ Q
  have G1 : 1 ≤ (m + 4 + 2 * c) / c + 2 := le_add_of_nonneg_of_le (by positivity) one_le_two
  have : ∀ j k, k + j = m → nrm 2 M (sh k d) ≤ (8 + 8 * c) * ((m + 4 + 2 * c) / c + 2) ^ j * Q := by
    intro j; induction j with
    | zero =>
      --> ⊢ ∀ (k : ℕ), k + 0 = m → nrm 2 M (sh k d) ≤ (8 + 8 * c) * ((↑m + 4 + 2 * c) / c + 2) ^ 0 * Q
      rintro k hk; rw [show k = m from hk, h.step, pow_zero, hQ]
      --> k : ℕ;  hk : k + 0 = m
      --> ⊢ |d m| + 2 * nrm 2 M (sh (m + 1) d) ≤ (8 + 8 * c) * 1 * (nrm 2 M (Dop c d) + |d m|)
      nlinarith [abs_nonneg (d m), mul_nonneg c0.le (nn (Dop c d))]
    | succ j ih =>
      --> j : ℕ
      --> ih : ∀ (k : ℕ), k + j = m → nrm 2 M (sh k d) ≤ (8 + 8 * c) * ((↑m + 4 + 2 * c) / c + 2) ^ j * Q
      --> ⊢ ∀ (k : ℕ), k + (j + 1) = m → nrm 2 M (sh k d) ≤ (8 + 8 * c) * ((↑m + 4 + 2 * c) / c + 2) ^ (j + 1) * Q
      intro k hk
      --> k : ℕ;  hk : k + (j + 1) = m
      have b := ih (k+1) (by omega)
      --> b : nrm 2 M (sh (k + 1) d) ≤ (8 + 8 * c) * ((↑m + 4 + 2 * c) / c + 2) ^ j * Q
      rw [pow_succ, ← mul_assoc, mul_right_comm]
      --> ⊢ nrm 2 M (sh k d) ≤ (8 + 8 * c) * ((↑m + 4 + 2 * c) / c + 2) ^ j * Q * ((↑m + 4 + 2 * c) / c + 2)
      have QB : Q ≤ (8 + 8 * c) * ((m + 4 + 2 * c) / c + 2) ^ j * Q :=
        le_mul_of_one_le_left Q0 (one_le_mul_of_one_le_of_one_le (by linarith) (one_le_pow₀ G1))
      generalize (8 + 8 * c) * ((m + 4 + 2 * c) / c + 2) ^ j * Q = B at *
      --> B : ℝ;  ih : ∀ (k : ℕ), k + j = m → nrm 2 M (sh k d) ≤ B;  b : nrm 2 M (sh (k + 1) d) ≤ B;  QB : Q ≤ B
      --> ⊢ nrm 2 M (sh k d) ≤ B * ((↑m + 4 + 2 * c) / c + 2)
      have r1 : |Dop c d k| ≤ B := by linarith [(h.dop c).step k, (h.dop c).sh_le k, nn (sh (k+1) (Dop c d))]
      have km : (k:ℝ) ≤ m := mod_cast (by omega)
      have k0 := k.cast_nonneg (α := ℝ)
      --> k0 : 0 ≤ ↑k
      have r2 : |c * d k| ≤ B + (m + 3 + 2 * c) * (|d (k+1)| + 2 * |d (k+2)| + |d (k+3)|) := by
        rw [show c * d k = Dop c d k - (k + 1 - 2 * c) * d (k+1) + (k + 2) * (2 * d (k+2)) - (k + 3) * d (k+3) by rw [Dop]; /-> ⊢ c * d k = c * d k + (↑k + 1 - 2 * c) * d (k + 1) - 2 * (↑k + 2) * d (k + 2) + (↑k + 3) * d (k + 3) - (↑k + 1 - 2 * c) * d (k + 1) + (↑k + 2) * (2 * d (k + 2)) - (↑k + 3) * d (k + 3) -/ ring]
        --> ⊢ |Dop c d k - (↑k + 1 - 2 * c) * d (k + 1) + (↑k + 2) * (2 * d (k + 2)) - (↑k + 3) * d (k + 3)| ≤ …
        have u1 : |k + 1 - 2 * c| ≤ m + 3 + 2 * c := abs_le.2 ⟨by linarith, by linarith⟩
        have u2 : |(k + 2 : ℝ)| ≤ m + 3 + 2 * c := abs_le.2 ⟨by linarith, by linarith⟩
        have u3 : |(k + 3 : ℝ)| ≤ m + 3 + 2 * c := abs_le.2 ⟨by linarith, by linarith⟩
        grw [abs_sub, abs_add_le, abs_sub, r1]
        --> ⊢ B + |(↑k + 1 - 2 * c) * d (k + 1)| + |(↑k + 2) * (2 * d (k + 2))| + |(↑k + 3) * d (k + 3)| ≤ …
        simp only [abs_mul, abs_two]
        --> ⊢ B + |↑k + 1 - 2 * c| * |d (k + 1)| + |↑k + 2| * (2 * |d (k + 2)|) + |↑k + 3| * |d (k + 3)| ≤ …
        grw [u1, u2, u3]; apply le_of_eq; /-> ⊢ B + (↑m + 3 + 2 * c) * |d (k + 1)| + (↑m + 3 + 2 * c) * (2 * |d (k + 2)|) + (↑m + 3 + 2 * c) * |d (k + 3)| = … -/ ring
      have r3 : |d (k+1)| + 2 * |d (k+2)| + |d (k+3)| ≤ B := by
        linarith [h.step (k+1), h.step (k+2), h.step (k+3), nn (sh (k+3+1) d), abs_nonneg (d (k+3))]
      grw [r3, abs_mul, abs_of_pos c0, ← le_div_iff₀' c0] at r2
      --> r2 : |d k| ≤ (B + (↑m + 3 + 2 * c) * B) / c
      grw [h.step, r2, b]; apply le_of_eq; /-> ⊢ (B + (↑m + 3 + 2 * c) * B) / c + 2 * B = B * ((↑m + 4 + 2 * c) / c + 2) -/ ring
  exact this m 0 (zero_add m)

lemma bil_supp (D lam : ℝ) (M : ℕ) (p q : ℕ → ℝ) : Supp M (bil (Gam D lam) M p q) := fun k hk =>
  sum_eq_zero fun i hi => by simp [Gam, show ¬ k ≤ i by simp at hi; /-> hi : i < M -/ omega]

lemma dop_source {c : ℝ} (c0 : 0 < c) {N : ℕ} (hN : 0 < N) :
    nrm 2 (N+1) (Dop c (bil (Gam 1 1) (N+1) (eN c N) (eN c N))) ≤ 5 * (c / N * Real.exp (2 * c * 2) * Real.exp (c * 2)) := by
  have N0 : (0:ℝ) < N := mod_cast hN
  have g0 : ∀ k i n, Gam 1 1 k i n = if k ≤ i then zc 1 n (i - k) else 0 := by simp [Gam, pw]
  have g1 : ∀ k i n : ℕ, i * Gam 1 1 (k+1) i n = i * Gam 1 1 k (i-1) n := by rintro k (_ | i) n <;> simp [g0]
  have g2 : ∀ k i n : ℕ, Gam 1 1 k i n = Gam 1 1 k i (n+1) - Gam 1 1 (k+1) i (n+1) ∧
      (i - k) * Gam 1 1 k i n = n * Gam 1 1 (k+1) i (n+1) := by
    intro k i n
    --> k i n : ℕ
    rcases lt_trichotomy i k with h | rfl | h
    --> h : i < k
    · simp [g0, not_le.2 h, not_lt.2 h.le]
    --> ⊢ Gam 1 1 i i n = Gam 1 1 i i (n + 1) - Gam 1 1 (i + 1) i (n + 1) ∧ (↑i - ↑i) * Gam 1 1 i i n = ↑n * Gam 1 1 (i + 1) i (n + 1)
    · simp [g0, zc_zero]
    --> h : k < i
    · obtain ⟨j, rfl⟩ := Nat.exists_eq_add_of_lt h
      --> j : ℕ;  h : k < k + j + 1
      --> ⊢ Gam 1 1 k (k + j + 1) n = Gam 1 1 k (k + j + 1) (n + 1) - Gam 1 1 (k + 1) (k + j + 1) (n + 1) ∧ (↑(k + j + 1) - ↑k) * Gam 1 1 k (k + j + 1) n = ↑n * Gam 1 1 (k + 1) (k + j + 1) (n + 1)
      simp only [g0, if_pos h.le, if_pos (Nat.succ_le_of_lt h), show k + j + 1 - k = j + 1 by omega, show k + j + 1 - (k+1) = j by omega]
      --> ⊢ zc 1 n (j + 1) = zc 1 (n + 1) (j + 1) - zc 1 (n + 1) j ∧ (↑(k + j + 1) - ↑k) * zc 1 n (j + 1) = ↑n * zc 1 (n + 1) j
      push_cast; /-> ⊢ … ∧ (↑k + ↑j + 1 - ↑k) * zc 1 n (j + 1) = ↑n * zc 1 (n + 1) j -/ constructor <;> linarith [zc_pascal n j, zc_der n j]
  have g3 : ∀ k i n : ℕ, n * Gam 1 1 k i (n-1) = n * (Gam 1 1 k i n - Gam 1 1 (k+1) i n) := by
    rintro k i (_ | n); simp; /-> k i n : ℕ  ⊢ ↑(n + 1) * Gam 1 1 k i (n + 1 - 1) = ↑(n + 1) * (Gam 1 1 k i (n + 1) - Gam 1 1 (k + 1) i (n + 1)) -/ rw [Nat.add_sub_cancel, (g2 k i n).1]
  let e' : ℕ → ℝ := (c / N) • fun i : ℕ => i * eN c N i
  have parts : ∀ F : ℕ → ℝ, ∑ i ∈ range (N+1), F i * e' i = ∑ i ∈ range (N+1), (c * F i + i * F (i-1)) * eN c N i := by
    intro F
    --> F : ℕ → ℝ
    have : ∑ i ∈ range (N+1), i * F (i-1) * eN c N i = ∑ i ∈ range (N+1), (i+1) * F i * eN c N (i+1) := by
      rw [sum_range_succ', sum_range_succ]; /-> ⊢ ∑ k ∈ range N, ↑(k + 1) * F (k + 1 - 1) * eN c N (k + 1) + ↑0 * F (0 - 1) * eN c N 0 = ∑ x ∈ range N, (↑x + 1) * F x * eN c N (x + 1) + (↑N + 1) * F N * eN c N (N + 1) -/ simp [eN]
    simp only [add_mul (c * _), sum_add_distrib, this]
    --> ⊢ ∑ i ∈ range (N + 1), F i * e' i = ∑ x ∈ range (N + 1), c * F x * eN c N x + ∑ i ∈ range (N + 1), (↑i + 1) * F i * eN c N (i + 1)
    rw [← sum_add_distrib]
    --> ⊢ ∑ i ∈ range (N + 1), F i * e' i = ∑ x ∈ range (N + 1), (c * F x * eN c N x + (↑x + 1) * F x * eN c N (x + 1))
    refine sum_congr rfl fun i hi => ?_
    --> i : ℕ;  hi : i ∈ range (N + 1)  ⊢ F i * e' i = c * F i * eN c N i + (↑i + 1) * F i * eN c N (i + 1)
    have := congrArg (Nat.cast (R := ℝ)) (Nat.choose_succ_right_eq N i)
    --> this : ↑(N.choose (i + 1) * (i + 1)) = ↑(N.choose i * (N - i))
    push_cast [Nat.lt_succ_iff.1 (mem_range.1 hi)] at this
    --> this : ↑(N.choose (i + 1)) * (↑i + 1) = ↑(N.choose i) * (↑N - ↑i)
    simp only [e', Pi.smul_apply, smul_eq_mul, eN, pow_succ]
    --> ⊢ F i * (c / ↑N * (↑i * (↑(N.choose i) * (-c / ↑N) ^ i))) = c * F i * (↑(N.choose i) * (-c / ↑N) ^ i) + (↑i + 1) * F i * (↑(N.choose (i + 1)) * ((-c / ↑N) ^ i * (-c / ↑N)))
    generalize (-c / N) ^ i = w
    --> w : ℝ
    --> ⊢ F i * (c / ↑N * (↑i * (↑(N.choose i) * w))) = c * F i * (↑(N.choose i) * w) + (↑i + 1) * F i * (↑(N.choose (i + 1)) * (w * (-c / ↑N)))
    field_simp; /-> ⊢ F i * ↑i * ↑(N.choose i) * w = F i * w * (↑N * ↑(N.choose i) + -((↑i + 1) * ↑(N.choose (i + 1)))) -/ linear_combination F i * w * this
  have A : ∀ k, bil (Gam 1 1) (N+1) e' (eN c N) k = bil (fun k i n => c * Gam 1 1 k i n + i * Gam 1 1 k (i-1) n) (N+1) (eN c N) (eN c N) k := by
    intro k; rw [bil, bil, sum_comm]; conv_rhs => rw [sum_comm]
    --> k : ℕ
    --> ⊢ ∑ y ∈ range (N + 1), ∑ x ∈ range (N + 1), Gam 1 1 k x y * e' x * eN c N y = ∑ y ∈ range (N + 1), ∑ x ∈ range (N + 1), (c * Gam 1 1 k x y + ↑x * Gam 1 1 k (x - 1) y) * eN c N x * eN c N y
    exact sum_congr rfl fun n _ => by rw [← sum_mul, ← sum_mul, parts]
  have B : ∀ k, bil (Gam 1 1) (N+1) (eN c N) e' k = bil (fun k i n => c * Gam 1 1 k i n + n * Gam 1 1 k i (n-1)) (N+1) (eN c N) (eN c N) k :=
    fun k => sum_congr rfl fun i _ => by rw [parts]; /-> k i : ℕ;  x✝ : i ∈ range (N + 1)  ⊢ ∑ i_1 ∈ range (N + 1), (c * (Gam 1 1 k i i_1 * eN c N i) + ↑i_1 * (Gam 1 1 k i (i_1 - 1) * eN c N i)) * eN c N i_1 = ∑ n ∈ range (N + 1), (fun k i n => c * Gam 1 1 k i n + ↑n * Gam 1 1 k i (n - 1)) k i n * eN c N i * eN c N n -/ exact sum_congr rfl fun _ _ => by ring
  have : Dop c (bil (Gam 1 1) (N+1) (eN c N) (eN c N)) = bil (Gam 1 1) (N+1) e' (eN c N) - (2:ℝ) • sh 1 (bil (Gam 1 1) (N+1) e' (eN c N)) +
      sh 2 (bil (Gam 1 1) (N+1) e' (eN c N)) - sh 2 (bil (Gam 1 1) (N+1) (eN c N) e') := by
    ext k
    --> k : ℕ  ⊢ Dop c … k = (… - …) k
    simp only [Dop, Pi.sub_apply, Pi.add_apply, Pi.smul_apply, smul_eq_mul, sh, A, B]
    simp only [bil, mul_sum, ← sum_add_distrib, ← sum_sub_distrib]
    refine sum_congr rfl fun i _ => sum_congr rfl fun n _ => ?_
    --> i : ℕ;  x✝¹ : i ∈ range (N + 1);  n : ℕ;  x✝ : n ∈ range (N + 1)  ⊢ (long)
    have a1 := (g2 (k+1) i n).2; have a2 := (g2 (k+2) i n).2; have a3 := (g2 (k+3) i n).2
    --> a1 : (↑i - ↑(k + 1)) * Gam 1 1 (k + 1) i n = ↑n * Gam 1 1 (k + 1 + 1) i (n + 1)
    --> a2 : (↑i - ↑(k + 2)) * Gam 1 1 (k + 2) i n = ↑n * Gam 1 1 (k + 2 + 1) i (n + 1)
    --> a3 : (↑i - ↑(k + 3)) * Gam 1 1 (k + 3) i n = ↑n * Gam 1 1 (k + 3 + 1) i (n + 1)  ⊢ (long)
    push_cast at a1 a2 a3
    --> a1 : (↑i - (↑k + 1)) * Gam 1 1 (k + 1) i n = ↑n * Gam 1 1 (k + 1 + 1) i (n + 1)
    --> a2 : (↑i - (↑k + 2)) * Gam 1 1 (k + 2) i n = ↑n * Gam 1 1 (k + 2 + 1) i (n + 1)
    --> a3 : (↑i - (↑k + 3)) * Gam 1 1 (k + 3) i n = ↑n * Gam 1 1 (k + 3 + 1) i (n + 1)  ⊢ (long)
    linear_combination eN c N i * eN c N n * (-a1 + 2 * a2 - a3 + g1 k i n - 2 * g1 (k+1) i n + g1 (k+2) i n +
      g3 (k+2) i n + n * (g2 (k+2) i n).1 - n * (g2 (k+3) i n).1)
  have du : Dual 1 2 2 := by norm_num [Dual]
  have n1 := nrm_exp c0.le two_pos (eN_le c0.le hN) (N+1)
  --> n1 : nrm 2 (N + 1) (eN c N) ≤ Real.exp (c * 2)
  have n2 : nrm 2 (N+1) e' ≤ c / N * Real.exp (2 * c * 2) := by
    rw [nrm_smul, abs_of_pos (by positivity)]; gcongr
    --> ⊢ (nrm 2 (N + 1) fun i => ↑i * eN c N i) ≤ Real.exp (2 * c * 2)
    refine nrm_exp (by positivity) two_pos (fun i => ?_) _
    --> i : ℕ  ⊢ |↑i * eN c N i| ≤ (2 * c) ^ i / ↑i.factorial
    rw [abs_mul, Nat.abs_cast, mul_pow, mul_div_assoc]; gcongr
    --> ⊢ ↑i ≤ 2 ^ i
    exacts [mod_cast i.lt_two_pow_self.le, eN_le c0.le hN i]
  have n3 := mul_le_mul n2 n1 (nrm_nonneg two_pos) (by positivity)
  --> n3 : nrm 2 (N + 1) e' * nrm 2 (N + 1) (eN c N) ≤ c / ↑N * Real.exp (2 * c * 2) * Real.exp (c * 2)
  rw [this]
  --> ⊢ nrm 2 (N + 1) (bil (Gam 1 1) (N + 1) e' (eN c N) - 2 • sh 1 (bil (Gam 1 1) (N + 1) e' (eN c N)) + sh 2 (bil (Gam 1 1) (N + 1) e' (eN c N)) - sh 2 (bil (Gam 1 1) (N + 1) (eN c N) e')) ≤ …
  grw [nrm_sub two_pos, nrm_add two_pos, nrm_sub two_pos, nrm_smul (2:ℝ), abs_two]
  --> ⊢ nrm 2 (N + 1) (bil (Gam 1 1) (N + 1) e' (eN c N)) + 2 * nrm 2 (N + 1) (sh 1 (bil (Gam 1 1) (N + 1) e' (eN c N))) + nrm 2 (N + 1) (sh 2 (bil (Gam 1 1) (N + 1) e' (eN c N))) + nrm 2 (N + 1) (sh 2 (bil (Gam 1 1) (N + 1) (eN c N) e')) ≤ …
  linarith [(bil_supp 1 1 (N+1) e' (eN c N)).sh_le 1, (bil_supp 1 1 (N+1) e' (eN c N)).sh_le 2, (bil_supp 1 1 (N+1) (eN c N) e').sh_le 2,
    Gam_le (M := N+1) (p := e') (q := eN c N) du abs_one.le, Gam_le (M := N+1) (q := e') (p := eN c N) du abs_one.le]

lemma ell_source (c : ℝ) (N : ℕ) : ell (N+1) (bil (Gam 1 1) (N+1) (eN c N) (eN c N)) = 1 := by
  have := curve_sum 1 1 (N+1) (eN c N) 0 0 (by simp)
  --> this : ∑ i ∈ range (N + 1), ∑ n ∈ range (N + 1), ↑(pw (pw 1 i) n * eN c N i * eN c N n) * (0 ^ i * 0 ^ n) = ∑ k ∈ range (N + 1), ↑(bil (Gam 1 1) (N + 1) (eN c N) (eN c N) k) * (0 ^ k + 0 ^ k - ↑1 ^ k)
  generalize bil (Gam 1 1) (N+1) (eN c N) (eN c N) = E at *
  --> E : ℕ → ℝ;  this : … = ∑ k ∈ range (N + 1), ↑(E k) * (0 ^ k + 0 ^ k - ↑1 ^ k)  ⊢ ell (N + 1) E = 1
  simp [sum_range_succ', pw, eN] at this
  --> this : 1 = -∑ x ∈ range N, ↑(E (x + 1)) + ↑(E 0)
  apply Complex.ofReal_injective
  --> ⊢ ↑(ell (N + 1) E) = ↑1
  simp [ell, sum_range_succ']; /-> ⊢ 2 * ↑(E 0) - (∑ i ∈ range N, ↑(E (i + 1)) + ↑(E 0)) = 1 -/ linear_combination -this

lemma ell_le (M : ℕ) (d : ℕ → ℝ) : |ell (M+1) d| ≤ nrm 2 (M+1) d := by
  grw [← nrm_mono one_pos one_le_two]
  --> ⊢ |ell (M + 1) d| ≤ nrm 1 (M + 1) d
  rw [show ell (M+1) d = d 0 - ∑ k ∈ range M, d (k+1) by rw [ell, sum_range_succ']; /-> ⊢ 2 * d 0 - (∑ k ∈ range M, d (k + 1) + d 0) = d 0 - ∑ k ∈ range M, d (k + 1) -/ ring]
  --> ⊢ |d 0 - ∑ k ∈ range M, d (k + 1)| ≤ nrm 1 (M + 1) d
  grw [abs_sub, abs_sum_le_sum_abs]; /-> ⊢ |d 0| + ∑ i ∈ range M, |d (i + 1)| ≤ nrm 1 (M + 1) d -/ simp [nrm, sum_range_succ', add_comm]

lemma resid_of_miller {lam c η δ C : ℝ} {K m : ℕ} {x E : ℕ → ℝ} (c0 : 0 < c) (hm : 16 * c ≤ m) (η0 : 0 < η)
    (hC : C = (8 + 8 * c) * ((m + 4 + 2 * c) / c + 2) ^ m) (small : 8 * C * η ≤ 1) (sE : Supp K E) (Em : E m ≠ 0)
    (h1 : nrm 2 K (Dop c E) ≤ η) (h2 : |ell K E - 1| ≤ η)
    (h : nrm 2 K (bil (Gam 1 lam) K x x - E) + 4 * C * η * (1 + nrm 2 K E) < δ) : Resid 1 lam c 2 K x δ := by
  have C1 : 1 ≤ C := hC ▸ one_le_mul_of_one_le_of_one_le (by linarith) (one_le_pow₀ (le_add_of_nonneg_of_le (by positivity) one_le_two))
  filter_upwards [((((tendsto_const_div_atTop_nhds_zero_nat c).mul_const (Real.exp (2 * c * 2))).mul_const
    (Real.exp (c * 2))).const_mul 5).eventually_le_const (u := η) (by simpa), eventually_gt_atTop K] with N hη hN
  --> N : ℕ;  hη : 5 * (c / ↑N * Real.exp (2 * c * 2) * Real.exp (c * 2)) ≤ η;  hN : K < N
  --> ⊢ nrm 2 (N + 1) (cut K (bil (Gam 1 lam) K x x) - bil (Gam 1 1) (N + 1) (eN c N) (eN c N)) < δ
  have hK : K ≤ N + 1 := by omega
  have a1 := (dop_source c0 (N := N) (by omega)).trans hη
  --> a1 : nrm 2 (N + 1) (Dop c (bil (Gam 1 1) (N + 1) (eN c N) (eN c N))) ≤ η
  have a2 := ell_source c N
  --> a2 : ell (N + 1) (bil (Gam 1 1) (N + 1) (eN c N) (eN c N)) = 1
  have a3 := bil_supp 1 1 (N+1) (eN c N) (eN c N)
  --> a3 : Supp (N + 1) (bil (Gam 1 1) (N + 1) (eN c N) (eN c N))
  generalize bil (Gam 1 1) (N+1) (eN c N) (eN c N) = F at *
  --> F : ℕ → ℝ;  a1 : nrm 2 (N + 1) (Dop c F) ≤ η;  a2 : ell (N + 1) F = 1;  a3 : Supp (N + 1) F
  --> ⊢ nrm 2 (N + 1) (cut K (bil (Gam 1 lam) K x x) - F) < δ
  have ct : ∀ f, Supp K f → cut K f = f := fun f hf => funext fun k => by
    --> f : ℕ → ℝ;  hf : Supp K f;  k : ℕ  ⊢ cut K f k = f k
    unfold cut; split_ifs with h; rfl; /-> h : ¬k < K  ⊢ 0 = f k -/ exact (hf k (by omega)).symm
  rw [← nrm_cut hK, ct _ (sE.dop c)] at h1
  --> h1 : nrm 2 (N + 1) (Dop c E) ≤ η
  rw [← nrm_cut hK, ← nrm_cut hK, ct _ sE, ct _ fun k hk => by simp [sE k hk, bil_supp 1 lam K x x k hk]] at h
  --> h : nrm 2 (N + 1) (bil (Gam 1 lam) K x x - E) + 4 * C * η * (1 + nrm 2 (N + 1) E) < δ
  rw [show ell K E = ell (N+1) E by rw [ell, ell, sum_cut hK (fun _ _ => rfl) fun k hk => sE k (by omega)]] at h2
  --> h2 : |ell (N + 1) E - 1| ≤ η
  obtain ⟨γ, hγ⟩ : ∃ γ, F m - E m - γ * E m = 0 := ⟨(F m - E m) / E m, by field_simp; /-> ⊢ (F m - E m) * (1 - 1) = 0 -/ ring⟩
  have st := miller_stable (M := N+1) (d := F - E - γ • E) (fun k hk => by simp [a3 k hk, sE k (by omega)]) c0 hm
  --> st : nrm 2 (N + 1) (F - E - γ • E) ≤ (8 + 8 * c) * ((↑m + 4 + 2 * c) / c + 2) ^ m * (nrm 2 (N + 1) (Dop c (F - E - γ • E)) + |(F - E - γ • E) m|)
  rw [← hC, show (F - E - γ • E) m = 0 from hγ, abs_zero, add_zero,
    show Dop c (F - E - γ • E) = Dop c F - Dop c E - γ • Dop c E by ext; simp [Dop]; ring] at st
  --> st : nrm 2 (N + 1) (F - E - γ • E) ≤ C * nrm 2 (N + 1) (Dop c F - Dop c E - γ • Dop c E)
  have st : nrm 2 (N+1) (F - E - γ • E) ≤ C * (η + η + |γ| * η) := st.trans (by
    --> ⊢ C * nrm 2 (N + 1) (Dop c F - Dop c E - γ • Dop c E) ≤ C * (η + η + |γ| * η)
    gcongr; /-> ⊢ nrm 2 (N + 1) (Dop c F - Dop c E - γ • Dop c E) ≤ η + η + |γ| * η -/ grw [nrm_sub two_pos, nrm_sub two_pos, nrm_smul, a1, h1])
  have g : |γ| ≤ nrm 2 (N+1) (F - E - γ • E) + η + |γ| * η := by
    have : -γ = ell (N+1) (F - E - γ • E) + (ell (N+1) E - 1) + γ * (ell (N+1) E - 1) := by
      simp only [ell, Pi.sub_apply, Pi.smul_apply, smul_eq_mul, sum_sub_distrib, ← mul_sum] at a2 ⊢; /-> a2 : 2 * F 0 - ∑ k ∈ range (N + 1), F k = 1  ⊢ -γ = 2 * (F 0 - E 0 - γ * E 0) - (∑ x ∈ range (N + 1), F x - ∑ x ∈ range (N + 1), E x - γ * ∑ x ∈ range (N + 1), E x) + (2 * E 0 - ∑ x ∈ range (N + 1), E x - 1) + γ * (2 * E 0 - ∑ x ∈ range (N + 1), E x - 1) -/ linarith
    conv_lhs => rw [← abs_neg, this]
    --> ⊢ |ell (N + 1) (F - E - γ • E) + (ell (N + 1) E - 1) + γ * (ell (N + 1) E - 1)| ≤ …
    grw [abs_add_le, abs_add_le, abs_mul, h2, ell_le]
  have g0 := abs_nonneg γ
  --> g0 : 0 ≤ |γ|
  have Cη : η ≤ C * η := le_mul_of_one_le_left η0.le C1
  have g1 := mul_le_mul_of_nonneg_left small g0
  --> g1 : |γ| * (8 * C * η) ≤ |γ| * 1
  have g2 := mul_le_mul_of_nonneg_left Cη g0
  --> g2 : |γ| * η ≤ |γ| * (C * η)
  have g3 : |γ| ≤ 4 * C * η := by linarith
  rw [ct _ (bil_supp _ _ _ _ _), show bil (Gam 1 lam) K x x - F = bil (Gam 1 lam) K x x - E - (F - E - γ • E) - γ • E by abel]
  --> ⊢ nrm 2 (N + 1) (bil (Gam 1 lam) K x x - E - (F - E - γ • E) - γ • E) < δ
  refine (nrm_sub two_pos).trans_lt ?_
  --> ⊢ nrm 2 (N + 1) (bil (Gam 1 lam) K x x - E - (F - E - γ • E)) + nrm 2 (N + 1) (γ • E) < δ
  rw [nrm_smul]
  --> ⊢ nrm 2 (N + 1) (bil (Gam 1 lam) K x x - E - (F - E - γ • E)) + |γ| * nrm 2 (N + 1) E < δ
  linarith [nrm_sub (M := N+1) (p := bil (Gam 1 lam) K x x - E) (q := F - E - γ • E) two_pos,
    mul_le_mul_of_nonneg_right g3 (nrm_nonneg (M := N+1) (p := E) two_pos)]

end XXZ
end

/-! ## Enclosures of the exponential that the kernel can evaluate to many digits -/
namespace XXZ
open Finset

def tay (p u X : ℕ) : ℕ → ℕ → ℕ
  | 0, _ => (3 * u) <<< p
  | f+1, n => 1 <<< p + (((X * tay p u X f (n+1)) >>> p + u) / (n+1) + u)
def sqs (p u a : ℕ) : ℕ → ℕ
  | 0 => a
  | s+1 => Nat.pow (sqs p u a s) 2 >>> p + u
/-- A lower (`u = 0`) or upper (`u = 1`) bound on `exp x`. -/
def expQ (p s f u : ℕ) (x : ℚ) : ℚ :=
  mkRat (sqs p u (tay p u (x.num.toNat <<< p / x.den <<< s + u) f 0) s) (1 <<< p)

def Enc (a b : ℕ) (x : ℝ) : Prop := a ≤ x ∧ x ≤ b

lemma Enc.div {a b x} (h : Enc a b x) (n : ℕ) : Enc (a / n + 0) (b / n + 1) (x / n) := by
  constructor
  · exact Nat.cast_div_le.trans (by gcongr; exact h.1)
  · have := Nat.lt_floor_add_one (b / n : ℝ)
    rw [Nat.floor_div_eq_div] at this
    push_cast; exact le_trans (by gcongr; exact h.2) this.le

lemma Enc.mul {a b c d p : ℕ} {x y : ℝ} (h : Enc a b (x * 2 ^ p)) (g : Enc c d (y * 2 ^ p)) :
    Enc ((a * c) >>> p + 0) ((b * d) >>> p + 1) (x * y * 2 ^ p) := by
  have : Enc (a * c) (b * d) (x * 2 ^ p * (y * 2 ^ p)) := by
    constructor <;> push_cast
    --> ⊢ ↑a * ↑c ≤ x * 2 ^ p * (y * 2 ^ p)
    exacts [mul_le_mul h.1 g.1 (by simp) (a.cast_nonneg.trans h.1), mul_le_mul h.2 g.2 (c.cast_nonneg.trans g.1) (by simp)]
  simp only [Nat.shiftRight_eq_div_pow]
  --> ⊢ Enc (a * c / 2 ^ p + 0) (b * d / 2 ^ p + 1) (x * y * 2 ^ p)
  convert this.div (2 ^ p) using 1
  --> ⊢ x * y * 2 ^ p = x * 2 ^ p * (y * 2 ^ p) / ↑(2 ^ p)
  push_cast; /-> ⊢ x * y * 2 ^ p = x * 2 ^ p * (y * 2 ^ p) / 2 ^ p -/ field_simp

lemma expQ_spec (p s f : ℕ) {x : ℚ} (h : 0 ≤ x ∧ x ≤ s) : expQ p s f 0 x ≤ Real.exp x ∧ Real.exp x ≤ expQ p s f 1 x := by
  have e0 : Enc (x.num.toNat <<< p / x.den <<< s + 0) (x.num.toNat <<< p / x.den <<< s + 1) (x / 2 ^ s * 2 ^ p) := by
    convert Enc.div (a := x.num.toNat <<< p) ⟨le_rfl, le_rfl⟩ (x.den <<< s) using 1
    --> ⊢ ↑x / 2 ^ s * 2 ^ p = ↑(x.num.toNat <<< p) / ↑(x.den <<< s)
    have : (x.num.toNat : ℝ) = x.num := mod_cast Int.toNat_of_nonneg (Rat.num_nonneg.2 h.1)
    simp only [Nat.shiftLeft_eq]; push_cast; rw [this, Rat.cast_def]; /-> ⊢ ↑x.num / ↑x.den / 2 ^ s * 2 ^ p = ↑x.num * 2 ^ p / (↑x.den * 2 ^ s) -/ ring
  have y0 : (0:ℝ) ≤ x / 2 ^ s := div_nonneg (mod_cast h.1) (by positivity)
  have y1 : (x / 2 ^ s : ℝ) ≤ 1 := div_le_one_of_le₀ (le_trans (b := (s:ℝ)) (mod_cast h.2) (mod_cast s.lt_two_pow_self.le)) (by positivity)
  have ex : Real.exp x = Real.exp (x / 2 ^ s) ^ 2 ^ s := by rw [← Real.exp_nat_mul]; congr 1; push_cast; /-> ⊢ ↑x = 2 ^ s * (↑x / 2 ^ s) -/ field_simp
  unfold expQ
  --> ⊢ ↑(mkRat (↑(sqs p 0 (tay p 0 (x.num.toNat <<< p / x.den <<< s + 0) f 0) s)) (1 <<< p)) ≤ Real.exp ↑x ∧ Real.exp ↑x ≤ ↑(mkRat (↑(sqs p 1 (tay p 1 (x.num.toNat <<< p / x.den <<< s + 1) f 0) s)) (1 <<< p))
  generalize x.num.toNat <<< p / x.den <<< s = X at *
  --> X : ℕ;  e0 : Enc (X + 0) (X + 1) (↑x / 2 ^ s * 2 ^ p)
  --> ⊢ ↑(mkRat (↑(sqs p 0 (tay p 0 (X + 0) f 0) s)) (1 <<< p)) ≤ Real.exp ↑x ∧ Real.exp ↑x ≤ ↑(mkRat (↑(sqs p 1 (tay p 1 (X + 1) f 0) s)) (1 <<< p))
  generalize (x / 2 ^ s : ℝ) = y at *
  --> y : ℝ;  y0 : 0 ≤ y;  y1 : y ≤ 1;  ex : Real.exp ↑x = Real.exp y ^ 2 ^ s
  --> e0 : Enc (X + 0) (X + 1) (y * 2 ^ p)
  obtain ⟨H, H0, H1, H2⟩ : ∃ H : ℕ → ℝ, H 0 = Real.exp y ∧ (∀ n, H n = 1 + y * H (n+1) / (n+1)) ∧ ∀ n, 0 ≤ H n ∧ H n ≤ 3 := by
    rcases y0.eq_or_lt with rfl | y2
    --> y0 : 0 ≤ 0;  y1 : 0 ≤ 1;  ex : Real.exp ↑x = Real.exp 0 ^ 2 ^ s;  e0 : Enc (X + 0) (X + 1) (0 * 2 ^ p)
    --> ⊢ ∃ H, H 0 = Real.exp 0 ∧ (∀ (n : ℕ), H n = 1 + 0 * H (n + 1) / (↑n + 1)) ∧ ∀ (n : ℕ), 0 ≤ H n ∧ H n ≤ 3
    · exact ⟨1, by simp⟩
    --> y2 : 0 < y
    refine ⟨fun n => (Real.exp y - ∑ m ∈ range n, y ^ m / m.factorial) / (y ^ n / n.factorial), by simp, fun n => ?_, fun n => ⟨?_, ?_⟩⟩
    --> n : ℕ
    --> ⊢ (fun n => (Real.exp y - ∑ m ∈ range n, y ^ m / ↑m.factorial) / (y ^ n / ↑n.factorial)) n = 1 + y * (fun n => (Real.exp y - ∑ m ∈ range n, y ^ m / ↑m.factorial) / (y ^ n / ↑n.factorial)) (n + 1) / (↑n + 1)
    · simp only [sum_range_succ, Nat.factorial_succ]; push_cast; field_simp; /-> ⊢ (Real.exp y - ∑ x ∈ range n, y ^ x / ↑x.factorial) * ↑n.factorial * y ^ (n + 1) = y ^ n * (y ^ (n + 1) + y * (Real.exp y * ↑n.factorial - ((∑ x ∈ range n, y ^ x / ↑x.factorial) * ↑n.factorial + y ^ n))) -/ ring
    --> n : ℕ  ⊢ 0 ≤ (fun n => (Real.exp y - ∑ m ∈ range n, y ^ m / ↑m.factorial) / (y ^ n / ↑n.factorial)) n
    · exact div_nonneg (sub_nonneg.2 (Real.sum_le_exp_of_nonneg y0 n)) (by positivity)
    --> n : ℕ  ⊢ (fun n => (Real.exp y - ∑ m ∈ range n, y ^ m / ↑m.factorial) / (y ^ n / ↑n.factorial)) n ≤ 3
    · rcases n.eq_zero_or_pos with rfl | hn
      --> ⊢ (fun n => (Real.exp y - ∑ m ∈ range n, y ^ m / ↑m.factorial) / (y ^ n / ↑n.factorial)) 0 ≤ 3
      · simpa using (Real.exp_le_exp.2 y1).trans Real.exp_one_lt_three.le
      --> hn : n > 0
      have n1 : (1:ℝ) ≤ n := mod_cast hn
      rw [div_le_iff₀ (by positivity), sub_le_iff_le_add']
      --> ⊢ Real.exp y ≤ ∑ m ∈ range n, y ^ m / ↑m.factorial + 3 * (y ^ n / ↑n.factorial)
      refine (Real.exp_bound' y0 y1 hn).trans (add_le_add le_rfl ?_)
      --> ⊢ y ^ n * (↑n + 1) / (↑n.factorial * ↑n) ≤ 3 * (y ^ n / ↑n.factorial)
      field_simp; /-> ⊢ ↑n + 1 ≤ ↑n * 3 -/ linarith
  have e1 : ∀ n, Enc (tay p 0 (X + 0) f n) (tay p 1 (X + 1) f n) (H n * 2 ^ p) := by
    induction f with
    --> ⊢ ∀ (n : ℕ), Enc (tay p 0 (X + 0) 0 n) (tay p 1 (X + 1) 0 n) (H n * 2 ^ p)
    | zero => intro n; /-> n : ℕ -/ simpa [Enc, tay, Nat.shiftLeft_eq] using H2 n
    | succ f ih =>
      --> ih : ∀ (n : ℕ), Enc (tay p 0 (X + 0) f n) (tay p 1 (X + 1) f n) (H n * 2 ^ p)
      --> ⊢ ∀ (n : ℕ), Enc (tay p 0 (X + 0) (f + 1) n) (tay p 1 (X + 1) (f + 1) n) (H n * 2 ^ p)
      intro n
      --> n : ℕ
      obtain ⟨a, b⟩ := (e0.mul (ih (n+1))).div (n+1)
      --> a : ↑((((X + 0) * tay p 0 (X + 0) f (n + 1)) >>> p + 0) / (n + 1) + 0) ≤ y * H (n + 1) * 2 ^ p / ↑(n + 1)
      --> b : y * H (n + 1) * 2 ^ p / ↑(n + 1) ≤ ↑((((X + 1) * tay p 1 (X + 1) f (n + 1)) >>> p + 1) / (n + 1) + 1)
      rw [tay, tay, Enc, Nat.cast_add (1 <<< p), Nat.cast_add (1 <<< p),
        show H n * (2:ℝ) ^ p = ((1:ℕ) <<< p : ℕ) + y * H (n+1) * (2:ℝ) ^ p / (n+1 : ℕ) by rw [H1, Nat.one_shiftLeft]; push_cast; /-> ⊢ (1 + y * H (n + 1) / (↑n + 1)) * 2 ^ p = 2 ^ p + y * H (n + 1) * 2 ^ p / (↑n + 1) -/ ring]
      --> ⊢ ↑(1 <<< p) + ↑((((X + 0) * tay p 0 (X + 0) f (n + 1)) >>> p + 0) / (n + 1) + 0) ≤ ↑(1 <<< p) + y * H (n + 1) * 2 ^ p / ↑(n + 1) ∧ ↑(1 <<< p) + y * H (n + 1) * 2 ^ p / ↑(n + 1) ≤ ↑(1 <<< p) + ↑((((X + 1) * tay p 1 (X + 1) f (n + 1)) >>> p + 1) / (n + 1) + 1)
      constructor <;> linarith
  have e2 : ∀ s : ℕ, Enc (sqs p 0 (tay p 0 (X + 0) f 0) s) (sqs p 1 (tay p 1 (X + 1) f 0) s) (Real.exp y ^ 2 ^ s * 2 ^ p) := by
    intro s; induction s with
    --> ⊢ Enc (sqs p 0 (tay p 0 (X + 0) f 0) 0) (sqs p 1 (tay p 1 (X + 1) f 0) 0) (Real.exp y ^ 2 ^ 0 * 2 ^ p)
    | zero => simpa [sqs, H0] using e1 0
    --> h : 0 ≤ x ∧ x ≤ ↑s✝;  ex : Real.exp ↑x = Real.exp y ^ 2 ^ s✝
    --> ih : Enc (sqs p 0 (tay p 0 (X + 0) f 0) s) (sqs p 1 (tay p 1 (X + 1) f 0) s) (Real.exp y ^ 2 ^ s * 2 ^ p)
    --> ⊢ Enc (sqs p 0 (tay p 0 (X + 0) f 0) (s + 1)) (sqs p 1 (tay p 1 (X + 1) f 0) (s + 1)) (Real.exp y ^ 2 ^ (s + 1) * 2 ^ p)
    | succ s ih => rw [pow_succ, pow_mul]; /-> ⊢ Enc … … ((Real.exp y ^ 2 ^ s) ^ 2 * 2 ^ p) -/ simpa only [sqs, Nat.pow_eq, sq] using ih.mul ih
  simp only [ex, Rat.mkRat_eq_div, Nat.one_shiftLeft]; push_cast
  --> ⊢ ↑(sqs p 0 (tay p 0 (X + 0) f 0) s) / 2 ^ p ≤ Real.exp y ^ 2 ^ s ∧ Real.exp y ^ 2 ^ s ≤ ↑(sqs p 1 (tay p 1 (X + 1) f 0) s) / 2 ^ p
  rw [div_le_iff₀ (by positivity), le_div_iff₀ (by positivity)]; /-> ⊢ ↑(sqs p 0 (tay p 0 (X + 0) f 0) s) ≤ Real.exp y ^ 2 ^ s * 2 ^ p ∧ Real.exp y ^ 2 ^ s * 2 ^ p ≤ ↑(sqs p 1 (tay p 1 (X + 1) f 0) s) -/ exact e2 s

/-- The comparisons that turn enclosures `A ± ε`, `B ± ε` of the eigenvalue's factors into the bounds `-g0`, `-g1`. -/
def Finish (p s f : ℕ) (h T g0 g1 A B L ε δ : ℚ) : Prop :=
  (0 ≤ h / T ∧ h / T ≤ s) ∧ (0 ≤ (1 / 4 + h / 2) / T ∧ (1 / 4 + h / 2) / T ≤ s) ∧ (0 ≤ g0 / T ∧ g0 / T ≤ s) ∧ (0 ≤ g1 / T ∧ g1 / T ≤ s) ∧
  1 ≤ expQ p s f 0 (h / T) ∧ 0 ≤ A - ε ∧ 0 ≤ B - ε ∧
  L - δ ≤ (1 - 2 / (expQ p s f 0 (h / T) + 1)) ^ 2 ∧ (1 - 2 / (expQ p s f 1 (h / T) + 1)) ^ 2 ≤ L + δ ∧
  expQ p s f 1 (g1 / T) < expQ p s f 0 ((1 / 4 + h / 2) / T) * ((A - ε) * (B - ε)) * (1 + (expQ p s f 1 (h / T))⁻¹) ∧
  expQ p s f 1 ((1 / 4 + h / 2) / T) * ((A + ε) * (B + ε)) * (1 + (expQ p s f 0 (h / T))⁻¹) < expQ p s f 0 (g0 / T)

instance (p s f : ℕ) (h T g0 g1 A B L ε δ : ℚ) : Decidable (Finish p s f h T g0 g1 A B L ε δ) := by
  unfold Finish; exact @instDecidableAnd _ _ inferInstance (@instDecidableAnd _ _ inferInstance (@instDecidableAnd _ _ inferInstance
    (@instDecidableAnd _ _ inferInstance inferInstance)))

lemma Finish.spec {p s f : ℕ} {h T g0 g1 A B L ε δ : ℚ} (F : Finish p s f h T g0 g1 A B L ε δ) (ε0 : (0:ℝ) ≤ ε) :
    (0:ℝ) ≤ A - ε ∧ (0:ℝ) ≤ B - ε ∧ |tau (Real.exp (-(1 / T) * h)) ^ 2 - L| ≤ δ ∧
    Real.exp (-(-g1 + 1 / 4 + h / 2) / T) < (1 + Real.exp (-(1 / T) * h)) * ((A - ε) * (B - ε)) ∧
    (1 + Real.exp (-(1 / T) * h)) * ((A + ε) * (B + ε)) < Real.exp (-(-g0 + 1 / 4 + h / 2) / T) := by
  obtain ⟨r1, r2, r3, r4, c1, c2, c3, c4, c5, c6, c7⟩ := F
  --> r1 : 0 ≤ h / T ∧ h / T ≤ ↑s;  r2 : 0 ≤ (1 / 4 + h / 2) / T ∧ (1 / 4 + h / 2) / T ≤ ↑s
  --> r3 : 0 ≤ g0 / T ∧ g0 / T ≤ ↑s;  r4 : 0 ≤ g1 / T ∧ g1 / T ≤ ↑s;  c1 : 1 ≤ expQ p s f 0 (h / T)
  --> c2 : 0 ≤ A - ε;  c3 : 0 ≤ B - ε;  c4 : L - δ ≤ (1 - 2 / (expQ p s f 0 (h / T) + 1)) ^ 2
  --> c5 : (1 - 2 / (expQ p s f 1 (h / T) + 1)) ^ 2 ≤ L + δ
  --> c6 : expQ p s f 1 (g1 / T) < expQ p s f 0 ((1 / 4 + h / 2) / T) * ((A - ε) * (B - ε)) * (1 + (expQ p s f 1 (h / T))⁻¹)
  --> c7 : expQ p s f 1 ((1 / 4 + h / 2) / T) * ((A + ε) * (B + ε)) * (1 + (expQ p s f 0 (h / T))⁻¹) < expQ p s f 0 (g0 / T)
  obtain ⟨a1, b1⟩ := expQ_spec p s f r1
  --> a1 : ↑(expQ p s f 0 (h / T)) ≤ Real.exp ↑(h / T);  b1 : Real.exp ↑(h / T) ≤ ↑(expQ p s f 1 (h / T))
  obtain ⟨a2, b2⟩ := expQ_spec p s f r2
  --> a2 : ↑(expQ p s f 0 ((1 / 4 + h / 2) / T)) ≤ Real.exp ↑((1 / 4 + h / 2) / T)
  --> b2 : Real.exp ↑((1 / 4 + h / 2) / T) ≤ ↑(expQ p s f 1 ((1 / 4 + h / 2) / T))
  obtain ⟨a3, -⟩ := expQ_spec p s f r3
  --> a3 : ↑(expQ p s f 0 (g0 / T)) ≤ Real.exp ↑(g0 / T)
  obtain ⟨-, b4⟩ := expQ_spec p s f r4
  --> b4 : Real.exp ↑(g1 / T) ≤ ↑(expQ p s f 1 (g1 / T))
  rw [← Rat.cast_le (K := ℝ)] at c1 c2 c3 c4 c5
  --> c1 : ↑1 ≤ ↑(expQ p s f 0 (h / T));  c2 : ↑0 ≤ ↑(A - ε);  c3 : ↑0 ≤ ↑(B - ε)
  --> c4 : ↑(L - δ) ≤ ↑((1 - 2 / (expQ p s f 0 (h / T) + 1)) ^ 2)
  --> c5 : ↑((1 - 2 / (expQ p s f 1 (h / T) + 1)) ^ 2) ≤ ↑(L + δ)
  rw [← Rat.cast_lt (K := ℝ)] at c6 c7
  --> c6 : ↑(expQ p s f 1 (g1 / T)) < ↑(… * (1 + (expQ p s f 1 (h / T))⁻¹))
  --> c7 : ↑(… * (1 + (expQ p s f 0 (h / T))⁻¹)) < ↑(expQ p s f 0 (g0 / T))
  push_cast at c1 c2 c3 c4 c5 c6 c7 a1 b1 a2 b2 a3 b4
  --> c1 : 1 ≤ ↑(expQ p s f 0 (h / T));  c2 : 0 ≤ ↑A - ↑ε;  c3 : 0 ≤ ↑B - ↑ε
  --> c4 : ↑L - ↑δ ≤ (1 - 2 / (↑(expQ p s f 0 (h / T)) + 1)) ^ 2
  --> c5 : (1 - 2 / (↑(expQ p s f 1 (h / T)) + 1)) ^ 2 ≤ ↑L + ↑δ
  --> c6 : ↑(expQ p s f 1 (g1 / T)) < ↑(expQ p s f 0 ((1 / 4 + h / 2) / T)) * ((↑A - ↑ε) * (↑B - ↑ε)) * (1 + (↑(expQ p s f 1 (h / T)))⁻¹)
  --> c7 : ↑(expQ p s f 1 ((1 / 4 + h / 2) / T)) * ((↑A + ↑ε) * (↑B + ↑ε)) * (1 + (↑(expQ p s f 0 (h / T)))⁻¹) < ↑(expQ p s f 0 (g0 / T))
  --> a1 : ↑(expQ p s f 0 (h / T)) ≤ Real.exp (↑h / ↑T);  b1 : Real.exp (↑h / ↑T) ≤ ↑(expQ p s f 1 (h / T))
  --> a2 : ↑(expQ p s f 0 ((1 / 4 + h / 2) / T)) ≤ Real.exp ((1 / 4 + ↑h / 2) / ↑T)
  --> b2 : Real.exp ((1 / 4 + ↑h / 2) / ↑T) ≤ ↑(expQ p s f 1 ((1 / 4 + h / 2) / T))
  --> a3 : ↑(expQ p s f 0 (g0 / T)) ≤ Real.exp (↑g0 / ↑T)
  --> b4 : Real.exp (↑g1 / ↑T) ≤ ↑(expQ p s f 1 (g1 / T))
  have e1 : Real.exp (-(1 / T) * h) = (Real.exp (h / T))⁻¹ := by rw [← Real.exp_neg]; congr 1; /-> ⊢ -(1 / ↑T) * ↑h = -(↑h / ↑T) -/ ring
  have e2 : ∀ g : ℝ, Real.exp (-(-g + 1 / 4 + h / 2) / T) = Real.exp (g / T) / Real.exp ((1 / 4 + h / 2) / T) := fun g => by
    --> g : ℝ
    --> ⊢ Real.exp (-(-g + 1 / 4 + ↑h / 2) / ↑T) = Real.exp (g / ↑T) / Real.exp ((1 / 4 + ↑h / 2) / ↑T)
    rw [← Real.exp_sub]; congr 1; /-> ⊢ -(-g + 1 / 4 + ↑h / 2) / ↑T = g / ↑T - (1 / 4 + ↑h / 2) / ↑T -/ ring
  have e3 : tau (Real.exp (h / T))⁻¹ = 1 - 2 / (Real.exp (h / T) + 1) := by rw [tau]; field_simp; /-> ⊢ Real.exp (↑h / ↑T) - 1 = Real.exp (↑h / ↑T) + 1 - 2 -/ ring
  have t0 : (0:ℝ) ≤ 1 - 2 / (expQ p s f 0 (h / T) + 1) := sub_nonneg.2 (div_le_one_of_le₀ (by linarith) (by linarith))
  have p0 : (0:ℝ) < expQ p s f 0 (h / T) := by linarith
  have p1 : (0:ℝ) < expQ p s f 1 (h / T) := by linarith
  have p2 : (0:ℝ) < _ := (Real.exp_pos _).trans_le b2
  --> p2 : 0 < ↑(expQ p s f 1 ((1 / 4 + h / 2) / T))
  have p3 : (0:ℝ) ≤ (A + ε) * (B + ε) := mul_nonneg (by linarith) (by linarith)
  rw [e1, e2, e2, e3, div_lt_iff₀' (Real.exp_pos _), lt_div_iff₀' (Real.exp_pos _), mul_comm (1 + _), mul_comm (1 + _),
    ← mul_assoc (Real.exp _), ← mul_assoc (Real.exp _) _ (1 + _)]
  --> ⊢ 0 ≤ ↑A - ↑ε ∧ 0 ≤ ↑B - ↑ε ∧ |(1 - 2 / (Real.exp (↑h / ↑T) + 1)) ^ 2 - ↑L| ≤ ↑δ ∧ Real.exp (↑g1 / ↑T) < Real.exp ((1 / 4 + ↑h / 2) / ↑T) * ((↑A - ↑ε) * (↑B - ↑ε)) * (1 + (Real.exp (↑h / ↑T))⁻¹) ∧ Real.exp ((1 / 4 + ↑h / 2) / ↑T) * ((↑A + ↑ε) * (↑B + ↑ε)) * (1 + (Real.exp (↑h / ↑T))⁻¹) < Real.exp (↑g0 / ↑T)
  refine ⟨c2, c3, abs_le.2 ⟨?_, ?_⟩, b4.trans_lt (c6.trans_le (by gcongr)), lt_of_le_of_lt (by gcongr) (c7.trans_le a3)⟩
  --> ⊢ -↑δ ≤ (1 - 2 / (Real.exp (↑h / ↑T) + 1)) ^ 2 - ↑L
  · have : (L - δ : ℝ) ≤ (1 - 2 / (Real.exp (h / T) + 1)) ^ 2 := c4.trans (by gcongr)
    linarith
  --> ⊢ (1 - 2 / (Real.exp (↑h / ↑T) + 1)) ^ 2 - ↑L ≤ ↑δ
  · have t1 : 0 ≤ 1 - 2 / (Real.exp (h / T) + 1) := t0.trans (by gcongr)
    have : (1 - 2 / (Real.exp (h / T) + 1)) ^ 2 ≤ L + δ := le_trans (by gcongr) c5
    linarith

end XXZ

/-! ## Reading the numerical facts about the mirrored ring -/
namespace XXZ
open Finset

lemma eq_Delta : anisotropy = Numerics.Delta := by norm_num [anisotropy, Numerics.Delta]
lemma eq_field : field = Numerics.hfield := by norm_num [field, Numerics.hfield]
lemma eq_temp : temperature = Numerics.temp := by norm_num [temperature, Numerics.temp]

open Numerics in
def MirrorFacts : Prop := 0 < temp ∧ gl ≠ 0 ∧ gl3 ≠ 0 ∧ ∑ i ∈ range dim, YY i i ≤ 1

open Numerics in
lemma ring_bound (h : MirrorFacts) :
    mirrorZ (1 / temp) half (ofN (LopN gl gl3 gm)) (ofN (RopN Delta hfield gl gl3 gm)) ≤ Numerics.ring := by
  refine mirrorZ_le (Y := Y) (P := P16) (s := 16) (big := coarse) (c := shift) rfl ?_ h.2.2.2
  --> ⊢ P16 = (sqN (2 ^ (2 * half + 2)) coarse)^[16] fun i j => (if i = j then 1 else 0) + Y i j + sqN (2 ^ (2 * half + 2)) coarse Y i j
  have step : ∀ {n : ℕ} {A B : ℕ → ℕ → ℝ} (C : ℕ → ℕ → ℝ), A = sqN (2 ^ (2 * half + 2)) coarse C →
      C = (sqN (2 ^ (2 * half + 2)) coarse)^[n] B → A = (sqN (2 ^ (2 * half + 2)) coarse)^[n+1] B := by
    rintro n _ B _ rfl rfl; /-> n : ℕ;  B : ℕ → ℕ → ℝ  ⊢ sqN (2 ^ (2 * half + 2)) coarse (… B) = … -/ rw [Function.iterate_succ_apply']
  refine step (n := 15) P15 rfl ?_
  --> ⊢ P15 = (sqN (2 ^ (2 * half + 2)) coarse)^[15] …
  refine step (n := 14) P14 rfl ?_
  --> ⊢ P14 = (sqN (2 ^ (2 * half + 2)) coarse)^[14] …
  refine step (n := 13) P13 rfl ?_
  --> ⊢ P13 = (sqN (2 ^ (2 * half + 2)) coarse)^[13] …
  refine step (n := 12) P12 rfl ?_
  --> ⊢ P12 = (sqN (2 ^ (2 * half + 2)) coarse)^[12] …
  refine step (n := 11) P11 rfl ?_
  --> ⊢ P11 = (sqN (2 ^ (2 * half + 2)) coarse)^[11] …
  refine step (n := 10) P10 rfl ?_
  --> ⊢ P10 = (sqN (2 ^ (2 * half + 2)) coarse)^[10] …
  refine step (n := 9) P9 rfl ?_
  --> ⊢ P9 = (sqN (2 ^ (2 * half + 2)) coarse)^[9] …
  refine step (n := 8) P8 rfl ?_
  --> ⊢ P8 = (sqN (2 ^ (2 * half + 2)) coarse)^[8] …
  refine step (n := 7) P7 rfl ?_
  --> ⊢ P7 = (sqN (2 ^ (2 * half + 2)) coarse)^[7] …
  refine step (n := 6) P6 rfl ?_
  --> ⊢ P6 = (sqN (2 ^ (2 * half + 2)) coarse)^[6] …
  refine step (n := 5) P5 rfl ?_
  --> ⊢ P5 = (sqN (2 ^ (2 * half + 2)) coarse)^[5] …
  refine step (n := 4) P4 rfl ?_
  --> ⊢ P4 = (sqN (2 ^ (2 * half + 2)) coarse)^[4] …
  refine step (n := 3) P3 rfl ?_
  --> ⊢ P3 = (sqN (2 ^ (2 * half + 2)) coarse)^[3] …
  refine step (n := 2) P2 rfl ?_
  --> ⊢ P2 = (sqN (2 ^ (2 * half + 2)) coarse)^[2] …
  refine step (n := 1) P1 rfl ?_
  --> ⊢ P1 = (sqN (2 ^ (2 * half + 2)) coarse)^[1] …
  refine step (n := 0) P0 rfl ?_
  --> ⊢ P0 = (sqN (2 ^ (2 * half + 2)) coarse)^[0] …
  rfl

open Numerics in
lemma use_mirror {b : ℝ} (h : MirrorFacts) (g : b ≤ 0 ∧ Numerics.ring < (Real.exp (-b / temp) ^ (half + 1)) ^ 2) : Claim b :=
  claim_of_mirror (m := gm) (k := half) (eq_temp ▸ h.1) h.2.1 h.2.2.1 g.1 (by
    --> ⊢ mirrorZ (1 / temperature) half (ofN (LopN gl gl3 gm)) (ofN (RopN anisotropy field gl gl3 gm)) < (Real.exp (-b / temperature) ^ (half + 1)) ^ 2
    rw [eq_Delta, eq_field, eq_temp]; /-> ⊢ mirrorZ (1 / temp) half (ofN (LopN gl gl3 gm)) (ofN (RopN Delta hfield gl gl3 gm)) < (Real.exp (-b / temp) ^ (half + 1)) ^ 2 -/ exact (ring_bound h).trans_lt g.2)

end XXZ

/-! ## Reading the numerical facts about the linearised equation -/
namespace XXZ
open Finset
open Numerics (Delta hfield temp lam n0 Rad rin Rout dom Chead Cinv x0 t0 size0 q0)

lemma eq_zc : Numerics.zc = zc Delta := by
  ext n j
  --> n j : ℕ  ⊢ Numerics.zc n j = zc Delta n j
  induction n generalizing j with
  --> ⊢ Numerics.zc 0 j = zc Delta 0 j
  | zero => rw [Numerics.zc, zc]; /-> ⊢ (if 0 = 0 then if j = 0 then 1 else 0 else if j = 0 then Delta * Numerics.zc (0 - 1) 0 else Delta * (Numerics.zc 0 (j - 1) + Numerics.zc (0 - 1) j) - Numerics.sinh2 * Numerics.zc (0 - 1) (j - 1)) = if j = 0 then 1 else 0 -/ simp
  | succ n ih =>
    --> ih : ∀ (j : ℕ), Numerics.zc n j = zc Delta n j  ⊢ Numerics.zc (n + 1) j = zc Delta (n + 1) j
    induction j with
    --> ⊢ Numerics.zc (n + 1) 0 = zc Delta (n + 1) 0
    | zero => rw [Numerics.zc, zc]; /-> ⊢ (if n + 1 = 0 then if 0 = 0 then 1 else 0 else if 0 = 0 then Delta * Numerics.zc (n + 1 - 1) 0 else Delta * (Numerics.zc (n + 1) (0 - 1) + Numerics.zc (n + 1 - 1) 0) - Numerics.sinh2 * Numerics.zc (n + 1 - 1) (0 - 1)) = Delta * zc Delta n 0 -/ simp [ih]
    --> ij : Numerics.zc (n + 1) j = zc Delta (n + 1) j
    --> ⊢ Numerics.zc (n + 1) (j + 1) = zc Delta (n + 1) (j + 1)
    | succ j ij => rw [Numerics.zc, zc]; /-> ⊢ (if n + 1 = 0 then if j + 1 = 0 then 1 else 0 else if j + 1 = 0 then Delta * Numerics.zc (n + 1 - 1) 0 else Delta * (Numerics.zc (n + 1) (j + 1 - 1) + Numerics.zc (n + 1 - 1) (j + 1)) - Numerics.sinh2 * Numerics.zc (n + 1 - 1) (j + 1 - 1)) = Delta * (zc Delta (n + 1) j + zc Delta n (j + 1)) - (Delta ^ 2 - 1) * zc Delta n j -/ simp [ih, ij, Numerics.sinh2]

lemma eq_tt (s : ℝ) (K : ℕ) (x : ℕ → ℝ) : (fun j => ∑ n ∈ range K, pw s n * x n * Numerics.zc n j) = tt Delta s K x :=
  funext fun j => sum_congr rfl fun n _ => by rw [eq_zc]; /-> ⊢ pw s n * x n * zc Delta n j = pw s n * zc Delta n j * x n -/ ring

lemma eq_t0 (p : ℕ) : t0 p = tt Delta (pw lam p) n0 x0 := eq_tt ..

lemma eq_jac (k n : ℕ) : Numerics.jac k n = jac Delta lam n0 x0 k n * rin ^ k / rin ^ n := by
  rw [Numerics.jac, eq_t0, pw_mod, jac]
  --> ⊢ ((if k ≤ n then tt Delta (pw lam n) n0 x0 (n - k) else 0) + ∑ i ∈ range n0, if k ≤ i then Numerics.wx0 (n % 2) i * Numerics.zc n (i - k) else 0) * rin ^ k / rin ^ n = (∑ i ∈ range n0, (Gam Delta lam k n i + Gam Delta lam k i n) * x0 i) * rin ^ k / rin ^ n
  simp only [add_mul _ _ (x0 _), sum_add_distrib, Gam, eq_zc]
  --> ⊢ (… + ∑ x ∈ range n0, if k ≤ x then Numerics.wx0 (n % 2) x * zc Delta n (x - k) else 0) * rin ^ k / rin ^ n = (∑ x ∈ range n0, (if k ≤ n then pw (pw lam n) x * zc Delta x (n - k) else 0) * x0 x + ∑ x ∈ range n0, (if k ≤ x then pw (pw lam x) n * zc Delta n (x - k) else 0) * x0 x) * rin ^ k / rin ^ n
  congr 3
  --> ⊢ (if k ≤ n then tt Delta (pw lam n) n0 x0 (n - k) else 0) = ∑ x ∈ range n0, (if k ≤ n then pw (pw lam n) x * zc Delta x (n - k) else 0) * x0 x
  · split_ifs <;> simp [tt]
  --> ⊢ (∑ x ∈ range n0, …) = …
  · refine sum_congr rfl fun i _ => ?_
    --> i : ℕ;  x✝ : i ∈ range n0
    --> ⊢ (if k ≤ i then Numerics.wx0 (n % 2) i * zc Delta n (i - k) else 0) = (if k ≤ i then pw (pw lam i) n * zc Delta n (i - k) else 0) * x0 i
    simp only [Numerics.wx0, Numerics.pw, pw, Nat.mod_mod]; /-> ⊢ (if k ≤ i then (if i % 2 = 0 then 1 else if n % 2 = 0 then 1 else lam) * x0 i * zc Delta n (i - k) else 0) = (if k ≤ i then (if n % 2 = 0 then 1 else if i % 2 = 0 then 1 else lam) * zc Delta n (i - k) else 0) * x0 i -/ split_ifs <;> ring

lemma use_stable (h : Facts) : Stable Delta lam Rad Cinv n0 x0 rin Rout dom Chead := by
  obtain ⟨h1, h2, h3, h4, h5, h6, h7, h8, h9⟩ := h.2.1
  --> h1 : |Delta| < rin ∧ |Delta| < Rout ∧ 1 ≤ (rin - |Delta|) * (Rout - |Delta|);  h2 : rin ≤ Rad
  --> h3 : Rad ≤ Rout;  h4 : 0 < dom;  h5 : 0 < Chead
  --> h6 : ∀ p < 2, dom + ∑ k ∈ range n0, |t0 p k| * (1 / Rad) ^ k + (rin / Rad) ^ n0 * size0 ≤ 2 * |t0 p 0|
  --> h7 : Numerics.psd n0 fun i j => Chead ^ 2 * ∑ k ∈ range n0, Numerics.jac k i * Numerics.jac k j - if i = j then ↑n0 else 0
  --> h8 : size0 * (2 * size0 * Chead + 1) * (rin / Rad) ^ n0 ≤ dom / 2
  --> h9 : 2 * (1 + size0 * Chead) ≤ Cinv * dom
  simp only [eq_t0, one_div] at h6
  --> h6 : ∀ p < 2, dom + ∑ x ∈ range n0, |tt Delta (pw lam p) n0 x0 x| * Rad⁻¹ ^ x + (rin / Rad) ^ n0 * size0 ≤ 2 * |tt Delta (pw lam p) n0 x0 0|
  simp only [eq_jac] at h7
  --> h7 : Numerics.psd n0 fun i j => Chead ^ 2 * ∑ x ∈ range n0, jac Delta lam n0 x0 x i * rin ^ x / rin ^ i * (jac Delta lam n0 x0 x j * rin ^ x / rin ^ j) - if i = j then ↑n0 else 0
  exact ⟨h1, h2, h3, h4, h5, h6, h7, h8, h9⟩

lemma use_nonzero (h : Facts) : ∀ z ∈ ({0, Delta, -Delta} : Set ℝ), 1 / (8 * Cinv) < |ev n0 Numerics.tau x0 z| := by
  obtain ⟨-, -, -, h1, h2, h3⟩ := h.2.2.1
  --> h1 : 1 / (8 * Cinv) < |q0 0|;  h2 : 1 / (8 * Cinv) < |q0 Delta|;  h3 : 1 / (8 * Cinv) < |q0 (-Delta)|
  rintro z (rfl | rfl | rfl)
  --> ⊢ 1 / (8 * Cinv) < |ev n0 Numerics.tau x0 0|
  exacts [h1, h2, h3]

end XXZ

/-! ## What the limb-by-limb tables compute -/
noncomputable section
namespace XXZ
open Finset
open Numerics (r nB S W0 A0 place nZ nC np blk terms nb nN ct cnt lag mc zlen La V wp den sb Z ZM Zh litv)

lemma sum_blocks (f : ℕ → ℝ) (n m : ℕ) : ∑ k ∈ range (n * m), f k = ∑ J ∈ range n, ∑ j ∈ range m, f (J * m + j) := by
  induction n with
  | zero => simp
  | succ n ih => rw [Nat.succ_mul, sum_range_add, ih, sum_range_succ]

lemma sum_parity (f : ℕ → ℝ) (n : ℕ) : ∑ k ∈ range (n * 2), f k = ∑ o ∈ range 2, ∑ j ∈ range n, f (2 * j + o) := by
  rw [sum_blocks, sum_comm]; /-> ⊢ ∑ y ∈ range 2, ∑ x ∈ range n, f (x * 2 + y) = ∑ o ∈ range 2, ∑ j ∈ range n, f (2 * j + o) -/ simp only [mul_comm]

lemma r_pos (h : Facts) : 0 < r := h.2.2.2.1.2.1
lemma eq_S (h : Facts) : S = 51 := h.2.2.2.2.2.2.2.1.1
lemma div_blk (j : ℕ) : j / r / 2 = j / blk := by rw [Nat.div_div_eq_div_mul, mul_comm]; /-> ⊢ j / (2 * r) = j / blk -/ rfl

def bk (k : ℕ) (Y : ℕ → ℝ) : ℝ := (∑ p ∈ range np, V p k * (wp p * Y p)) / den
def fw (A : ℕ → ℝ) (p : ℕ) : ℝ := ∑ i ∈ range np, La p i * A i
def fv (B : ℕ → ℝ) (p : ℕ) : ℝ := ∑ j ∈ range r, V p j * B j

lemma bk_sum (k n : ℕ) (Y : ℕ → ℕ → ℝ) : bk k (fun p => ∑ i ∈ range n, Y i p) = ∑ i ∈ range n, bk k (Y i) := by
  simp only [bk, mul_sum, ← sum_div]; /-> ⊢ (∑ x ∈ range np, ∑ i ∈ range n, V x k * (wp x * Y i x)) / den = (∑ i ∈ range n, ∑ p ∈ range np, V p k * (wp p * Y i p)) / den -/ rw [sum_comm]
lemma bk_ite (k : ℕ) (c : Prop) [Decidable c] (Y : ℕ → ℝ) : bk k (fun p => if c then Y p else 0) = if c then bk k Y else 0 := by
  split_ifs <;> simp [bk]

lemma toom (h : Facts) {k : ℕ} (hk : k < r) (A B : ℕ → ℝ) : bk k (fun p => fw A p * fv B p) = ∑ j ∈ range r, A (k + j) * B j := by
  obtain ⟨d0, -, hn, t, -⟩ := h.2.2.2.1
  --> d0 : den ≠ 0;  hn : np = r * 2
  --> t : ∀ e < np - 1, ∀ i < np, ∑ p ∈ range np, Numerics.VV p e * La p i = if i = e then den else 0
  simp only [fv, mul_sum, bk_sum]
  --> ⊢ (∑ i ∈ range r, bk k fun p => fw A p * (V p i * B i)) = ∑ j ∈ range r, A (k + j) * B j
  refine sum_congr rfl fun j hj => ?_
  --> j : ℕ;  hj : j ∈ range r  ⊢ (bk k fun p => fw A p * (V p j * B j)) = A (k + j) * B j
  rw [mem_range] at hj
  --> hj : j < r
  simp only [fw, sum_mul, bk_sum]
  --> ⊢ (∑ i ∈ range np, bk k fun p => La p i * A i * (V p j * B j)) = A (k + j) * B j
  rw [sum_congr rfl (g := fun i => if i = k + j then A i * B j else 0)]
  --> ⊢ (∑ i ∈ range np, if i = k + j then A i * B j else 0) = A (k + j) * B j
  · simp [show k + j < np by omega]
  --> ⊢ ∀ x ∈ range np, (bk k fun p => La p x * A x * (V p j * B j)) = if x = k + j then A x * B j else 0
  intro i hi
  --> i : ℕ;  hi : i ∈ range np
  --> ⊢ (bk k fun p => La p i * A i * (V p j * B j)) = if i = k + j then A i * B j else 0
  have : bk k (fun p => La p i * A i * (V p j * B j)) = (∑ p ∈ range np, Numerics.VV p (k + j) * La p i) * (A i * B j) / den := by
    rw [bk, sum_mul]; congr 1
    --> ⊢ ∑ p ∈ range np, V p k * (wp p * (La p i * A i * (V p j * B j))) = ∑ i_1 ∈ range np, Numerics.VV i_1 (k + j) * La i_1 i * (A i * B j)
    refine sum_congr rfl fun p _ => ?_
    --> p : ℕ;  x✝ : p ∈ range np
    --> ⊢ V p k * (wp p * (La p i * A i * (V p j * B j))) = Numerics.VV p (k + j) * La p i * (A i * B j)
    rw [Numerics.VV, V, V, show 2 * r - 2 - (k + j) = r - 1 - k + (r - 1 - j) by omega]; /-> ⊢ Numerics.pu p ^ k * Numerics.pv p ^ (r - 1 - k) * (wp p * (La p i * A i * (Numerics.pu p ^ j * Numerics.pv p ^ (r - 1 - j) * B j))) = wp p * (Numerics.pu p ^ (k + j) * Numerics.pv p ^ (r - 1 - k + (r - 1 - j))) * La p i * (A i * B j) -/ ring
  rw [this, t _ (by omega) _ (mem_range.1 hi)]; /-> ⊢ (if i = k + j then den else 0) * (A i * B j) / den = if i = k + j then A i * B j else 0 -/ split_ifs <;> simp [d0]

def back (k : ℕ) (Y : ℕ → ℝ) : ℝ :=
  (∑ p ∈ range r, V (2 * p) k * if k % 2 = 0 then Y (2 * p) + Y (2 * p + 1) else Y (2 * p) - Y (2 * p + 1)) / den

lemma back_eq (h : Facts) {k : ℕ} (hk : k < r) (Y : ℕ → ℝ) : back k (fun p => wp p * Y p) = bk k Y := by
  obtain ⟨-, -, hn, -, sy, -⟩ := h.2.2.2.1
  --> hn : np = r * 2;  sy : ∀ q < r, ∀ j < r, V (2 * q + 1) j = Numerics.pw (-1) j * V (2 * q) j
  rw [back, bk, hn, sum_parity, sum_comm]; congr 1
  --> ⊢ (∑ p ∈ range r, V (2 * p) k * if k % 2 = 0 then wp (2 * p) * Y (2 * p) + wp (2 * p + 1) * Y (2 * p + 1) else wp (2 * p) * Y (2 * p) - wp (2 * p + 1) * Y (2 * p + 1)) = ∑ y ∈ range r, ∑ x ∈ range 2, V (2 * y + x) k * (wp (2 * y + x) * Y (2 * y + x))
  refine sum_congr rfl fun q hq => ?_
  --> q : ℕ;  hq : q ∈ range r
  --> ⊢ (V (2 * q) k * if k % 2 = 0 then wp (2 * q) * Y (2 * q) + wp (2 * q + 1) * Y (2 * q + 1) else wp (2 * q) * Y (2 * q) - wp (2 * q + 1) * Y (2 * q + 1)) = ∑ x ∈ range 2, V (2 * q + x) k * (wp (2 * q + x) * Y (2 * q + x))
  simp only [sum_range_succ, sum_range_zero, add_zero, sy q (mem_range.1 hq) k hk, Numerics.pw]; /-> ⊢ … = 0 + V (2 * q) k * (wp (2 * q) * Y (2 * q)) + (if k % 2 = 0 then 1 else -1) * V (2 * q) k * (wp (2 * q + 1) * Y (2 * q + 1)) -/ split_ifs <;> ring

lemma Zh_eq (h : Facts) {c N W : ℕ} (hW : (W + 2) * r ≤ zlen N) (k : ℕ) (Y : ℕ → ℝ) :
    bk k (fun p => Zh p c N W * Y p) = bk k fun p => fw (fun i => Z c N (W * r + i)) p * Y p := by
  obtain ⟨-, -, hn, -, -, sy⟩ := h.2.2.2.1
  --> hn : np = r * 2;  sy : ∀ q < r, ∀ i < np, La (2 * q + 1) i = Numerics.pw (-1) i * La (2 * q) i
  rw [bk, bk]; congr 1
  --> ⊢ ∑ p ∈ range np, V p k * (wp p * (Zh p c N W * Y p)) = ∑ p ∈ range np, V p k * (wp p * (fw (fun i => Z c N (W * r + i)) p * Y p))
  refine sum_congr rfl fun p hp => ?_
  --> p : ℕ;  hp : p ∈ range np
  --> ⊢ V p k * (wp p * (Zh p c N W * Y p)) = V p k * (wp p * (fw (fun i => Z c N (W * r + i)) p * Y p))
  rw [mem_range] at hp; congr 3
  --> hp : p < np  ⊢ Zh p c N W = fw (fun i => Z c N (W * r + i)) p
  rw [fw, hn, sum_parity, sum_comm, Zh]
  --> ⊢ Numerics.Zhalf c N W 0 (p / 2) + Numerics.pw (-1) p * Numerics.Zhalf c N W 1 (p / 2) = ∑ y ∈ range r, ∑ x ∈ range 2, La p (2 * y + x) * Z c N (W * r + (2 * y + x))
  simp only [Numerics.Zhalf, if_pos hW, mul_sum, ← sum_add_distrib]
  --> ⊢ ∑ x ∈ range r, (La (2 * (p / 2)) (2 * x + 0) * Z c N (W * r + (2 * x + 0)) + Numerics.pw (-1) p * (La (2 * (p / 2)) (2 * x + 1) * Z c N (W * r + (2 * x + 1)))) = …
  refine sum_congr rfl fun i hi => ?_
  --> i : ℕ;  hi : i ∈ range r
  --> ⊢ La (2 * (p / 2)) (2 * i + 0) * Z c N (W * r + (2 * i + 0)) + Numerics.pw (-1) p * (La (2 * (p / 2)) (2 * i + 1) * Z c N (W * r + (2 * i + 1))) = ∑ x ∈ range 2, La p (2 * i + x) * Z c N (W * r + (2 * i + x))
  rw [mem_range] at hi
  --> hi : i < r
  obtain ⟨q, rfl | rfl⟩ := Nat.even_or_odd' p
  --> q : ℕ;  hp : 2 * q < np
  --> ⊢ La (2 * (2 * q / 2)) (2 * i + 0) * Z c N (W * r + (2 * i + 0)) + Numerics.pw (-1) (2 * q) * (La (2 * (2 * q / 2)) (2 * i + 1) * Z c N (W * r + (2 * i + 1))) = ∑ x ∈ range 2, La (2 * q) (2 * i + x) * Z c N (W * r + (2 * i + x))
  · simp [sum_range_succ, Numerics.pw]
  --> q : ℕ;  hp : 2 * q + 1 < np
  --> ⊢ La (2 * ((2 * q + 1) / 2)) (2 * i + 0) * Z c N (W * r + (2 * i + 0)) + Numerics.pw (-1) (2 * q + 1) * (La (2 * ((2 * q + 1) / 2)) (2 * i + 1) * Z c N (W * r + (2 * i + 1))) = ∑ x ∈ range 2, La (2 * q + 1) (2 * i + x) * Z c N (W * r + (2 * i + x))
  · simp [sum_range_succ, Numerics.pw, sy q (by omega) (2 * i) (by omega), sy q (by omega) (2 * i + 1) (by omega), show (2 * q + 1) / 2 = q by omega]

def POf (x : ℕ → ℝ) (e N i : ℕ) : ℝ :=
  ∑ v ∈ range (min (4 * r) (i / 2 + 1)), sb (8 * r - 1 - (2 * v + e)) (8 * r - 1 - i) * x (N * (8 * r) + (2 * v + e))
def piece (x : ℕ → ℝ) (n c e j : ℕ) : ℝ := ∑ N ∈ range n, ∑ i ∈ range (8 * r), Z c N (j + i) * POf x e N i
def term (x : ℕ → ℝ) (t : ℕ → ℕ → ℝ) (k o J : ℕ) : ℝ :=
  ∑ j ∈ range r, x (k + (2 * (J * r + j) + o)) * t ((k + o) % 2) (2 * (J * r + j) + o)
/-- The products of limb `a` of the vector with limb `c` of the symbol. -/
def pairF (xl : ℕ → ℕ → ℝ) (tl : ℕ → ℕ → ℕ → ℝ) (k a c : ℕ) : ℝ :=
  ∑ o ∈ range 2, ∑ J ∈ range (nb a - k / 2 / r), if lag J + c < cnt J then term (xl a) (tl (lag J + c)) k o J else 0
def single (G : ℕ → ℕ → ℝ) (m s : ℕ) : ℝ :=
  ∑ a ∈ range (s + 1), if (a < 2 * A0 ∨ a = s) ∧ s + min (s - a) 1 < m then G a (s - a) else 0
def double (G : ℕ → ℕ → ℝ) (m s : ℕ) : ℝ :=
  ∑ A ∈ range ((s + 1) / 2), if A0 ≤ A ∧ s + 1 < m then G A (s - 2 * A) else 0
def four (G : ℕ → ℕ → ℝ) (A c : ℕ) : ℝ := ∑ u ∈ range 2, ∑ v ∈ range 2, G (2 * A + u) (c + v)
def col (G : ℕ → ℕ → ℝ) (m s : ℕ) : ℝ := single G m s + if s % 2 = 1 then double (four G) m s else 0
def colF (xl : ℕ → ℕ → ℝ) (tl : ℕ → ℕ → ℕ → ℝ) (s k : ℕ) : ℝ := col (pairF xl tl k) (mc (k / 2 / r)) s
def hat1 (Xh : ℕ → ℕ → ℕ → ℕ → ℝ) (Th : ℕ → ℕ → ℕ → ℕ → ℕ → ℝ) (W e p a c : ℕ) : ℝ :=
  ∑ J ∈ range (nb a - W), if lag J + c < cnt J then
    Xh a (e + 0) (W + J) p * Th (lag J + c) e 0 J p + Xh a (e + 1) (W + J) p * Th (lag J + c) e 1 J p else 0
def wide (Xh : ℕ → ℕ → ℕ → ℕ → ℝ) (Th : ℕ → ℕ → ℕ → ℕ → ℕ → ℝ) (A c e o W J p : ℕ) : ℝ :=
  ((if J < nb (2 * A) - W then Xh (2 * A) (e + o) (W + J) p else 0) + Xh (2 * A + 1) (e + o) (W + J) p) *
  ((if lag J + c < cnt J then Th (lag J + c) e o J p else 0) + if lag J + (c + 1) < cnt J then Th (lag J + (c + 1)) e o J p else 0)
def hat2 (Xh : ℕ → ℕ → ℕ → ℕ → ℝ) (Th : ℕ → ℕ → ℕ → ℕ → ℕ → ℝ) (W e p A c : ℕ) : ℝ :=
  ∑ J ∈ range (nb (2 * A + 1) - W), (wide Xh Th A c e 0 W J p + wide Xh Th A c e 1 W J p)

lemma col_congr {G H : ℕ → ℕ → ℝ} {m s : ℕ} (h : ∀ a ≤ s, ∀ c, place a c = s → G a c = H a c) : col G m s = col H m s := by
  refine congrArg₂ _ (sum_congr rfl fun a ha => ite_congr rfl (fun c => h _ ?_ _ ?_) fun _ => rfl) (ite_congr rfl (fun o =>
    sum_congr rfl fun a ha => ite_congr rfl (fun c => sum_congr rfl fun u hu => sum_congr rfl fun v hv => h _ ?_ _ ?_) fun _ => rfl) fun _ => rfl)
  --> a : ℕ;  ha : a ∈ range (s + 1);  c : (a < 2 * A0 ∨ a = s) ∧ s + min (s - a) 1 < m  ⊢ a ≤ s
  all_goals clear h; simp only [mem_range, place] at *; (try split_ifs) <;> omega

lemma col_sum (G : ℕ → ℕ → ℝ) {m n : ℕ} (h : m ≤ n) :
    ∑ s ∈ range n, col G m s = ∑ a ∈ range n, ∑ c ∈ range n, if place a c + min c 1 < m then G a c else 0 := by
  have : ∀ a c, (if place a c + min c 1 < m then G a c else 0) = (if (a < 2 * A0 ∨ c = 0) ∧ a + c + min c 1 < m then G a c else 0) +
      if ¬ (a < 2 * A0 ∨ c = 0) ∧ a / 2 * 2 + (c - 1) / 2 * 2 + 1 + min c 1 < m then G a c else 0 := fun a c => by
    --> a c : ℕ
    --> ⊢ (if place a c + min c 1 < m then G a c else 0) = (if (a < 2 * A0 ∨ c = 0) ∧ a + c + min c 1 < m then G a c else 0) + if ¬(a < 2 * A0 ∨ c = 0) ∧ a / 2 * 2 + (c - 1) / 2 * 2 + 1 + min c 1 < m then G a c else 0
    by_cases e : a < 2 * A0 ∨ c = 0 <;> simp only [place, e] <;> simp
  simp only [this]
  --> ⊢ ∑ s ∈ range n, col G m s = ∑ x ∈ range n, ∑ x_1 ∈ range n, ((if (x < 2 * A0 ∨ x_1 = 0) ∧ x + x_1 + min x_1 1 < m then G x x_1 else 0) + if ¬(x < 2 * A0 ∨ x_1 = 0) ∧ x / 2 * 2 + (x_1 - 1) / 2 * 2 + 1 + min x_1 1 < m then G x x_1 else 0)
  simp only [col, single, double, four, sum_add_distrib, ← sum_filter, sum_sigma']
  congr 1
  --> ⊢ ∑ x ∈ (range n).sigma fun a => {a_1 ∈ range (a + 1) | (a_1 < 2 * A0 ∨ a_1 = a) ∧ a + min (a - a_1) 1 < m}, G x.snd (x.fst - x.snd) = ∑ x ∈ (range n).sigma fun a => {a_1 ∈ range n | (a < 2 * A0 ∨ a_1 = 0) ∧ a + a_1 + min a_1 1 < m}, G x.fst x.snd
  · refine sum_nbij' (fun p => ⟨p.2, p.1 - p.2⟩) (fun p => ⟨p.1 + p.2, p.1⟩) ?_ ?_ ?_ ?_ fun _ _ => rfl
    --> ⊢ ∀ a ∈ …, ⟨a.snd, a.fst - a.snd⟩ ∈ (range n).sigma fun a => {a_2 ∈ range n | (a < 2 * A0 ∨ a_2 = 0) ∧ a + a_2 + min a_2 1 < m}
    all_goals rintro ⟨a, d⟩; simp only [mem_sigma, mem_filter, mem_range, Sigma.mk.injEq, heq_eq_eq, and_true, true_and]; omega
  --> ⊢ ∑ x ∈ {a ∈ range n | a % 2 = 1}.sigma fun a => {a_1 ∈ range ((a + 1) / 2) | A0 ≤ a_1 ∧ a + 1 < m}.sigma fun a => (range 2).sigma fun a => range 2, G (2 * x.snd.fst + x.snd.snd.fst) (x.fst - 2 * x.snd.fst + x.snd.snd.snd) = ∑ x ∈ (range n).sigma fun a => {a_1 ∈ range n | ¬(a < 2 * A0 ∨ a_1 = 0) ∧ a / 2 * 2 + (a_1 - 1) / 2 * 2 + 1 + min a_1 1 < m}, G x.fst x.snd
  · refine sum_nbij' (fun p => ⟨2 * p.2.1 + p.2.2.1, p.1 - 2 * p.2.1 + p.2.2.2⟩)
      (fun p => ⟨p.1 / 2 * 2 + (p.2 - 1) / 2 * 2 + 1, p.1 / 2, p.1 % 2, (p.2 - 1) % 2⟩) ?_ ?_ ?_ ?_ fun _ _ => rfl
    --> ⊢ ∀ a ∈ …, ⟨2 * a.snd.fst + a.snd.snd.fst, a.fst - 2 * a.snd.fst + a.snd.snd.snd⟩ ∈ (range n).sigma fun a => {a_2 ∈ range n | ¬(a < 2 * A0 ∨ a_2 = 0) ∧ a / 2 * 2 + (a_2 - 1) / 2 * 2 + 1 + min a_2 1 < m}
    · rintro ⟨s, A, u, v⟩; simp only [mem_sigma, mem_filter, mem_range]; /-> s A u v : ℕ  ⊢ (s < n ∧ s % 2 = 1) ∧ (A < (s + 1) / 2 ∧ A0 ≤ A ∧ s + 1 < m) ∧ u < 2 ∧ v < 2 → 2 * A + u < n ∧ s - 2 * A + v < n ∧ ¬(2 * A + u < 2 * A0 ∨ s - 2 * A + v = 0) ∧ (2 * A + u) / 2 * 2 + (s - 2 * A + v - 1) / 2 * 2 + 1 + min (s - 2 * A + v) 1 < m -/ omega
    --> ⊢ ∀ a ∈ …, ⟨a.fst / 2 * 2 + (a.snd - 1) / 2 * 2 + 1, ⟨a.fst / 2, ⟨a.fst % 2, (a.snd - 1) % 2⟩⟩⟩ ∈ {a ∈ range n | a % 2 = 1}.sigma fun a => {a_2 ∈ range ((a + 1) / 2) | A0 ≤ a_2 ∧ a + 1 < m}.sigma fun a => (range 2).sigma fun a => range 2
    · rintro ⟨a, c⟩; simp only [mem_sigma, mem_filter, mem_range]; /-> a c : ℕ  ⊢ a < n ∧ c < n ∧ ¬(a < 2 * A0 ∨ c = 0) ∧ a / 2 * 2 + (c - 1) / 2 * 2 + 1 + min c 1 < m → (a / 2 * 2 + (c - 1) / 2 * 2 + 1 < n ∧ (a / 2 * 2 + (c - 1) / 2 * 2 + 1) % 2 = 1) ∧ (a / 2 < (a / 2 * 2 + (c - 1) / 2 * 2 + 1 + 1) / 2 ∧ A0 ≤ a / 2 ∧ a / 2 * 2 + (c - 1) / 2 * 2 + 1 + 1 < m) ∧ a % 2 < 2 ∧ (c - 1) % 2 < 2 -/ omega
    · rintro ⟨s, A, u, v⟩; simp only [mem_sigma, mem_filter, mem_range, Sigma.mk.injEq, heq_eq_eq]; /-> s A u v : ℕ  ⊢ (s < n ∧ s % 2 = 1) ∧ (A < (s + 1) / 2 ∧ A0 ≤ A ∧ s + 1 < m) ∧ u < 2 ∧ v < 2 → (2 * A + u) / 2 * 2 + (s - 2 * A + v - 1) / 2 * 2 + 1 = s ∧ (2 * A + u) / 2 = A ∧ (2 * A + u) % 2 = u ∧ (s - 2 * A + v - 1) % 2 = v -/ omega
    · rintro ⟨a, c⟩; simp only [mem_sigma, mem_filter, mem_range, Sigma.mk.injEq, heq_eq_eq]; /-> a c : ℕ  ⊢ a < n ∧ c < n ∧ ¬(a < 2 * A0 ∨ c = 0) ∧ a / 2 * 2 + (c - 1) / 2 * 2 + 1 + min c 1 < m → 2 * (a / 2) + a % 2 = a ∧ a / 2 * 2 + (c - 1) / 2 * 2 + 1 - 2 * (a / 2) + (c - 1) % 2 = c -/ omega

lemma in_time (h : Facts) {s a c W J : ℕ} (hs : s < S) (hW : W0 ≤ W) (ha : a ≤ s) (e : place a c = s) (hJ : J < nb a - W) : lag J + c ≤ s := by
  obtain ⟨r1, -, -, -, r5⟩ := h.2.2.2.2.2.1
  --> r1 : ∀ a < S, nb a ≤ nB ∧ nb a ≤ 4 * nN a ∧ nN a ≤ nZ ∧ ∀ J < nb a - W0, lag J ≤ a
  --> r5 : ∀ A < S / 2, nb (2 * A) ≤ nb (2 * A + 1) ∧ (A < A0 ∨ ∀ J < nb (2 * A + 1) - W0, lag J < 2 * A)
  rw [place] at e; split_ifs at e with d
  --> d : a < 2 * A0 ∨ c = 0;  e : a + c = s
  · have := (r1 a (by omega)).2.2.2 J (by omega); /-> this : lag J ≤ a -/ omega
  --> d : ¬(a < 2 * A0 ∨ c = 0);  e : a / 2 * 2 + (c - 1) / 2 * 2 + 1 = s
  obtain ⟨m, l⟩ := r5 (a / 2) (by omega)
  --> m : nb (2 * (a / 2)) ≤ nb (2 * (a / 2) + 1)
  --> l : a / 2 < A0 ∨ ∀ J < nb (2 * (a / 2) + 1) - W0, lag J < 2 * (a / 2)
  have : nb a ≤ nb (2 * (a / 2) + 1) := by
    rcases (by omega : 2 * (a / 2) = a ∨ 2 * (a / 2) + 1 = a) with e | e
    --> e : 2 * (a / 2) = a
    · rwa [e] at m ⊢
    --> e : 2 * (a / 2) + 1 = a
    · rw [e]
  have := l.resolve_left (by omega) J (by omega); /-> this : lag J < 2 * (a / 2) -/ omega

lemma hatF_eq (h : Facts) {xl tl Xh Th} {s k : ℕ} (hs : s < S) (hX : ∀ a ≤ s, ∀ o W, Xh a o W = fw fun i => xl a (2 * (W * r + i) + o))
    (hT : ∀ a ≤ s, ∀ c, place a c = s → ∀ J < nb a - k / 2 / r, lag J + c < cnt J →
      ∀ e o, Th (lag J + c) e o J = fv fun j => tl (lag J + c) ((e + o) % 2) (2 * (J * r + j) + o)) :
    back (k / 2 % r) (fun p => wp p * single (hat1 Xh Th (k / 2 / r) (k % 2) p) (mc (k / 2 / r)) s) +
    (if s % 2 = 1 then back (k / 2 % r) (fun p => wp p * double (hat2 Xh Th (k / 2 / r) (k % 2) p) (mc (k / 2 / r)) s) else 0) = colF xl tl s k := by
  have kr := Nat.mod_lt (k / 2) (r_pos h)
  --> kr : k / 2 % r < r
  have e2 : ∀ W e p m, double (hat2 Xh Th W e p) m s = double (four (hat1 Xh Th W e p)) m s := by
    refine fun W e p m => sum_congr rfl fun A hA => if_congr Iff.rfl ?_ rfl
    --> W e p m A : ℕ;  hA : A ∈ range ((s + 1) / 2)
    --> ⊢ hat2 Xh Th W e p A (s - 2 * A) = four (hat1 Xh Th W e p) A (s - 2 * A)
    have := (h.2.2.2.2.2.1.2.2.2.2 A (by rw [mem_range] at hA; omega)).1
    --> this : nb (2 * A) ≤ nb (2 * A + 1)
    have ex : ∀ f : ℕ → ℝ, ∑ J ∈ range (nb (2 * A) - W), f J = ∑ J ∈ range (nb (2 * A + 1) - W), if J < nb (2 * A) - W then f J else 0 :=
      fun f => (sum_cut (by omega) (fun _ h => if_pos h) fun _ h => if_neg h).symm
    simp only [four, sum_range_succ, sum_range_zero, zero_add, add_zero, hat1, hat2, wide, ex, ← sum_add_distrib]
    exact sum_congr rfl fun J _ => by split_ifs <;> ring
  trans col (fun a c => bk (k / 2 % r) fun p => hat1 Xh Th (k / 2 / r) (k % 2) p a c) (mc (k / 2 / r)) s
  --> ⊢ … = col (fun a c => bk (k / 2 % r) fun p => hat1 Xh Th (k / 2 / r) (k % 2) p a c) (mc (k / 2 / r)) s
  · simp only [back_eq h kr, e2]; /-> ⊢ ((bk (k / 2 % r) fun p => …) + if s % 2 = 1 then bk (k / 2 % r) fun p => double (four (hat1 Xh Th (k / 2 / r) (k % 2) p)) (mc (k / 2 / r)) s else 0) = … -/ simp only [col, single, double, four, bk_sum, bk_ite]
  --> ⊢ col (fun a c => bk (k / 2 % r) fun p => hat1 Xh Th (k / 2 / r) (k % 2) p a c) (mc (k / 2 / r)) s = colF xl tl s k
  refine col_congr fun a ha c hc => ?_
  --> a : ℕ;  ha : a ≤ s;  c : ℕ;  hc : place a c = s
  --> ⊢ (bk (k / 2 % r) fun p => hat1 Xh Th (k / 2 / r) (k % 2) p a c) = pairF xl tl k a c
  have two : ∀ f : ℕ → ℝ, f 0 + f 1 = ∑ o ∈ range 2, f o := fun f => by simp [sum_range_succ]
  simp only [hat1, fun J p => two fun o => Xh a (k % 2 + o) (k / 2 / r + J) p * Th (lag J + c) (k % 2) o J p, bk_sum, bk_ite]
  --> ⊢ (∑ x ∈ range (nb a - k / 2 / r), if lag x + c < cnt x then ∑ i ∈ range 2, bk (k / 2 % r) fun p => Xh a (k % 2 + i) (k / 2 / r + x) p * Th (lag x + c) (k % 2) i x p else 0) = pairF xl tl k a c
  rw [pairF, sum_comm]
  --> ⊢ … = ∑ y ∈ range (nb a - k / 2 / r), ∑ x ∈ range 2, if lag y + c < cnt y then term (xl a) (tl (lag y + c)) k x y else 0
  refine sum_congr rfl fun J hJ => ?_
  --> J : ℕ;  hJ : J ∈ range (nb a - k / 2 / r)
  --> ⊢ (if lag J + c < cnt J then ∑ i ∈ range 2, bk (k / 2 % r) fun p => Xh a (k % 2 + i) (k / 2 / r + J) p * Th (lag J + c) (k % 2) i J p else 0) = ∑ x ∈ range 2, if lag J + c < cnt J then term (xl a) (tl (lag J + c)) k x J else 0
  split_ifs with l; swap; /-> l : ¬lag J + c < cnt J  ⊢ 0 = ∑ x ∈ range 2, 0 -/ simp
  --> l : lag J + c < cnt J  ⊢ (∑ i ∈ range 2, …) = ∑ x ∈ range 2, term (xl a) (tl (lag J + c)) k x J
  refine sum_congr rfl fun o _ => ?_
  --> o : ℕ;  x✝ : o ∈ range 2
  --> ⊢ (bk (k / 2 % r) fun p => Xh a (k % 2 + o) (k / 2 / r + J) p * Th (lag J + c) (k % 2) o J p) = term (xl a) (tl (lag J + c)) k o J
  rw [hX a ha, hT a ha c hc J (mem_range.1 hJ) l, toom h kr]
  --> ⊢ ∑ j ∈ range r, xl a (2 * ((k / 2 / r + J) * r + (k / 2 % r + j)) + (k % 2 + o)) * tl (lag J + c) ((k % 2 + o) % 2) (2 * (J * r + j) + o) = term (xl a) (tl (lag J + c)) k o J
  refine sum_congr rfl fun j _ => ?_
  --> j : ℕ;  x✝ : j ∈ range r
  --> ⊢ … = xl a (k + (2 * (J * r + j) + o)) * tl (lag J + c) ((k + o) % 2) (2 * (J * r + j) + o)
  have := Nat.div_add_mod' (k / 2) r
  --> this : k / 2 / r * r + k / 2 % r = k / 2
  rw [Nat.mod_add_mod, add_mul]; congr 2; /-> ⊢ 2 * (k / 2 / r * r + J * r + (k / 2 % r + j)) + (k % 2 + o) = k + (2 * (J * r + j) + o) -/ omega

/-- The tables of limb `a` hold what they should. -/
structure Done (xl : ℕ → ℕ → ℝ) (Xh : ℕ → ℕ → ℕ → ℕ → ℝ) (Ph : ℕ → ℕ → ℕ → ℕ → ℕ → ℝ) (Sc : ℕ → ℕ → ℕ → ℝ)
    (sl Uc : ℕ → ℕ → ℝ) (tl : ℕ → ℕ → ℕ → ℝ) (Th : ℕ → ℕ → ℕ → ℕ → ℕ → ℝ) (Fc Fd : ℕ → ℕ → ℝ) (a : ℕ) : Prop where
  x : ∀ i, blk * nb a ≤ i → xl a i = 0
  xh : ∀ o W, Xh a o W = fw fun i => xl a (2 * (W * r + i) + o)
  ph : ∀ e N I, Ph a e N I = fv fun i => POf (xl a) e N (I * r + i)
  sc : ∀ e, ∀ j < terms, a < cnt (j / blk) → Sc a e j = ∑ d ∈ range (min (ct (j / blk)) a + 1), piece (xl (a - d)) (nN (a - d)) (ct (j / blk) - d) e j
  uc : ∀ j, Uc a j = ∑ b ∈ range (a + 1), litv 2 (a - b) * sl b j
  th : ∀ e o J, Th a e o J = fv fun j => tl a ((e + o) % 2) (2 * (J * r + j) + o)
  fc : ∀ k, W0 ≤ k / 2 / r → Fc a k + Fd a k = colF xl tl a k

def Inv (s : ℕ) (xl Xh Ph Sc sl Uc tl Th Fc Fd) := ∀ a < s, Done xl Xh Ph Sc sl Uc tl Th Fc Fd a

lemma Inv.step (h : Facts) {s : ℕ} {xl Xh Ph Sc sl Uc tl Th Fc Fd xl' Xh' Ph' Sc' sl' Uc' tl' Th' Fc' Fd'}
    (old : Inv s xl Xh Ph Sc sl Uc tl Th Fc Fd) (hs : s < S) (Gc X SL : ℕ → ℝ) (TL : ℕ → ℕ → ℝ)
    (e1 : xl' = fun a i => if a = s then (if i < blk * nb s then X i else 0) else xl a i)
    (e2 : Xh' = fun a o W p => if a = s then fw (fun i => xl' s (2 * (W * r + i) + o)) p else Xh a o W p)
    (e3 : Ph' = fun a e N I p => if a = s then fv (fun i => POf (xl' s) e N (I * r + i)) p else Ph a e N I p)
    (e5 : Sc' = fun a e j => if a = s then back (j % r) (fun p => wp p * ∑ d ∈ range (min (ct (j / r / 2)) s + 1), ∑ N ∈ range (nN (s - d) * 8),
      Zh p (ct (j / r / 2) - d) (N / 8) (j / r + N % 8) * Ph' (s - d) e (N / 8) (N % 8) p) else Sc a e j)
    (e6 : sl' = fun a j => if a = s then SL j else sl a j)
    (e7 : Uc' = fun a j => if a = s then ∑ b ∈ range (s + 1), litv 2 (s - b) * sl' b j else Uc a j)
    (e8 : tl' = fun a e j => if a = s then TL e j else tl a e j)
    (e9 : Th' = fun a e o J p => if a = s then fv (fun j => TL ((e + o) % 2) (2 * (J * r + j) + o)) p else Th a e o J p)
    (e0 : Fc' = fun a k => if a = s then back (k / 2 % r) (fun p =>
      if W0 ≤ k / 2 / r then wp p * single (hat1 Xh' Th' (k / 2 / r) (k % 2) p) (mc (k / 2 / r)) s else 0) else Fc a k)
    (ed : Fd' = fun a k => if a = s then Gc k else Fd a k)
    (eG : (s % 2 = 0 ∧ Gc = fun _ => 0) ∨ s % 2 = 1 ∧ Gc = fun k => back (k / 2 % r) fun p =>
      if W0 ≤ k / 2 / r then wp p * double (hat2 Xh' Th' (k / 2 / r) (k % 2) p) (mc (k / 2 / r)) s else 0) :
    Inv (s + 1) xl' Xh' Ph' Sc' sl' Uc' tl' Th' Fc' Fd' := by
  obtain ⟨r1, r2, r3, -⟩ := h.2.2.2.2.2.1
  --> r1 : ∀ a < S, nb a ≤ nB ∧ nb a ≤ 4 * nN a ∧ nN a ≤ nZ ∧ ∀ J < nb a - W0, lag J ≤ a
  --> r2 : ∀ J < nB, cnt J ≤ S ∧ mc J ≤ S ∧ ct J < nC
  --> r3 : ∀ J < 2 * nB, ∀ a < cnt (J / 2), ∀ N < nN a, (J + 9) * r ≤ zlen N
  have r0 := r_pos h
  --> r0 : 0 < r
  have ox : ∀ a < s, xl' a = xl a := fun a ha => by simp only [e1, if_neg ha.ne]
  have ot : ∀ a < s, tl' a = tl a := fun a ha => by simp only [e8, if_neg ha.ne]
  have xh : ∀ a ≤ s, ∀ o W, Xh' a o W = fw fun i => xl' a (2 * (W * r + i) + o) := by
    intro a ha o W; rcases ha.eq_or_lt with rfl | ha
    --> a o W : ℕ;  old : Inv a xl Xh Ph Sc sl Uc tl Th Fc Fd;  hs : a < S
    --> e1 : xl' = fun a_1 i => if a_1 = a then if i < blk * nb a then X i else 0 else xl a_1 i
    --> e2 : Xh' = fun a_1 o W p => if a_1 = a then fw (fun i => xl' a (2 * (W * r + i) + o)) p else Xh a_1 o W p
    --> e3 : Ph' = fun a_1 e N I p => if a_1 = a then fv (fun i => POf (xl' a) e N (I * r + i)) p else Ph a_1 e N I p
    --> e5 : Sc' = fun a_1 e j => if a_1 = a then back (j % r) fun p => wp p * ∑ d ∈ range (min (ct (j / r / 2)) a + 1), ∑ N ∈ range (nN (a - d) * 8), … * Ph' (a - d) e (N / 8) (N % 8) p else Sc a_1 e j
    --> e6 : sl' = fun a_1 j => if a_1 = a then SL j else sl a_1 j
    --> e7 : Uc' = fun a_1 j => if a_1 = a then ∑ b ∈ range (a + 1), litv 2 (a - b) * sl' b j else Uc a_1 j
    --> e8 : tl' = fun a_1 e j => if a_1 = a then TL e j else tl a_1 e j
    --> e9 : Th' = fun a_1 e o J p => if a_1 = a then … else Th a_1 e o J p
    --> e0 : Fc' = fun a_1 k => if a_1 = a then back (k / 2 % r) fun p => if W0 ≤ k / 2 / r then wp p * single … (mc (k / 2 / r)) a else 0 else Fc a_1 k
    --> ed : Fd' = fun a_1 k => if a_1 = a then Gc k else Fd a_1 k
    --> eG : (a % 2 = 0 ∧ Gc = fun x => 0) ∨ a % 2 = 1 ∧ Gc = fun k => back (k / 2 % r) fun p => if W0 ≤ k / 2 / r then wp p * double … (mc (k / 2 / r)) a else 0
    --> ox : ∀ a_1 < a, xl' a_1 = xl a_1;  ot : ∀ a_1 < a, tl' a_1 = tl a_1;  ha : a ≤ a
    · simp only [e2, if_true]
    --> a : ℕ;  ha✝ : a ≤ s;  o W : ℕ;  ha : a < s
    · simp only [e2, if_neg ha.ne, (old a ha).xh, ox a ha]
  have ph : ∀ a ≤ s, ∀ e N I, Ph' a e N I = fv fun i => POf (xl' a) e N (I * r + i) := by
    intro a ha e N I; rcases ha.eq_or_lt with rfl | ha
    --> a e N I : ℕ;  old : Inv a xl Xh Ph Sc sl Uc tl Th Fc Fd;  hs : a < S
    --> e1 : xl' = fun a_1 i => if a_1 = a then if i < blk * nb a then X i else 0 else xl a_1 i
    --> e2 : Xh' = fun a_1 o W p => if a_1 = a then fw (fun i => xl' a (2 * (W * r + i) + o)) p else Xh a_1 o W p
    --> e3 : Ph' = fun a_1 e N I p => if a_1 = a then fv (fun i => POf (xl' a) e N (I * r + i)) p else Ph a_1 e N I p
    --> e5 : Sc' = fun a_1 e j => if a_1 = a then back (j % r) fun p => wp p * ∑ d ∈ range (min (ct (j / r / 2)) a + 1), ∑ N ∈ range (nN (a - d) * 8), … * Ph' (a - d) e (N / 8) (N % 8) p else Sc a_1 e j
    --> e6 : sl' = fun a_1 j => if a_1 = a then SL j else sl a_1 j
    --> e7 : Uc' = fun a_1 j => if a_1 = a then ∑ b ∈ range (a + 1), litv 2 (a - b) * sl' b j else Uc a_1 j
    --> e8 : tl' = fun a_1 e j => if a_1 = a then TL e j else tl a_1 e j
    --> e9 : Th' = fun a_1 e o J p => if a_1 = a then … else Th a_1 e o J p
    --> e0 : Fc' = fun a_1 k => if a_1 = a then back (k / 2 % r) fun p => if W0 ≤ k / 2 / r then wp p * single … (mc (k / 2 / r)) a else 0 else Fc a_1 k
    --> ed : Fd' = fun a_1 k => if a_1 = a then Gc k else Fd a_1 k
    --> eG : (a % 2 = 0 ∧ Gc = fun x => 0) ∨ a % 2 = 1 ∧ Gc = fun k => back (k / 2 % r) fun p => if W0 ≤ k / 2 / r then wp p * double … (mc (k / 2 / r)) a else 0
    --> ox : ∀ a_1 < a, xl' a_1 = xl a_1;  ot : ∀ a_1 < a, tl' a_1 = tl a_1
    --> xh : ∀ a_1 ≤ a, ∀ (o W : ℕ), Xh' a_1 o W = fw fun i => xl' a_1 (2 * (W * r + i) + o);  ha : a ≤ a
    · simp only [e3, if_true]
    --> a : ℕ;  ha✝ : a ≤ s;  e N I : ℕ;  ha : a < s
    · simp only [e3, if_neg ha.ne, (old a ha).ph, ox a ha]
  have th : ∀ a ≤ s, ∀ e o J, Th' a e o J = fv fun j => tl' a ((e + o) % 2) (2 * (J * r + j) + o) := by
    intro a ha e o J; rcases ha.eq_or_lt with rfl | ha
    --> a e o J : ℕ;  old : Inv a xl Xh Ph Sc sl Uc tl Th Fc Fd;  hs : a < S
    --> e1 : xl' = fun a_1 i => if a_1 = a then if i < blk * nb a then X i else 0 else xl a_1 i
    --> e2 : Xh' = fun a_1 o W p => if a_1 = a then fw (fun i => xl' a (2 * (W * r + i) + o)) p else Xh a_1 o W p
    --> e3 : Ph' = fun a_1 e N I p => if a_1 = a then fv (fun i => POf (xl' a) e N (I * r + i)) p else Ph a_1 e N I p
    --> e5 : Sc' = fun a_1 e j => if a_1 = a then back (j % r) fun p => wp p * ∑ d ∈ range (min (ct (j / r / 2)) a + 1), ∑ N ∈ range (nN (a - d) * 8), … * Ph' (a - d) e (N / 8) (N % 8) p else Sc a_1 e j
    --> e6 : sl' = fun a_1 j => if a_1 = a then SL j else sl a_1 j
    --> e7 : Uc' = fun a_1 j => if a_1 = a then ∑ b ∈ range (a + 1), litv 2 (a - b) * sl' b j else Uc a_1 j
    --> e8 : tl' = fun a_1 e j => if a_1 = a then TL e j else tl a_1 e j
    --> e9 : Th' = fun a_1 e o J p => if a_1 = a then … else Th a_1 e o J p
    --> e0 : Fc' = fun a_1 k => if a_1 = a then back (k / 2 % r) fun p => if W0 ≤ k / 2 / r then wp p * single … (mc (k / 2 / r)) a else 0 else Fc a_1 k
    --> ed : Fd' = fun a_1 k => if a_1 = a then Gc k else Fd a_1 k
    --> eG : (a % 2 = 0 ∧ Gc = fun x => 0) ∨ a % 2 = 1 ∧ Gc = fun k => back (k / 2 % r) fun p => if W0 ≤ k / 2 / r then wp p * double … (mc (k / 2 / r)) a else 0
    --> ox : ∀ a_1 < a, xl' a_1 = xl a_1;  ot : ∀ a_1 < a, tl' a_1 = tl a_1
    --> xh : ∀ a_1 ≤ a, ∀ (o W : ℕ), Xh' a_1 o W = fw fun i => xl' a_1 (2 * (W * r + i) + o)
    --> ph : ∀ a_1 ≤ a, ∀ (e N I : ℕ), Ph' a_1 e N I = fv fun i => POf (xl' a_1) e N (I * r + i);  ha : a ≤ a
    · simp only [e9, e8, if_true]
    --> a : ℕ;  ha✝ : a ≤ s;  e o J : ℕ;  ha : a < s
    · simp only [e9, if_neg ha.ne, (old a ha).th, ot a ha]
  intro a ha
  --> a : ℕ;  ha : a < s + 1  ⊢ Done xl' Xh' Ph' Sc' sl' Uc' tl' Th' Fc' Fd' a
  replace ha := Nat.lt_succ_iff.1 ha
  --> ha : a ≤ s
  rcases ha.eq_or_lt with rfl | lt
  --> old : Inv a xl Xh Ph Sc sl Uc tl Th Fc Fd;  hs : a < S
  --> e1 : xl' = fun a_1 i => if a_1 = a then if i < blk * nb a then X i else 0 else xl a_1 i
  --> e2 : Xh' = fun a_1 o W p => if a_1 = a then fw (fun i => xl' a (2 * (W * r + i) + o)) p else Xh a_1 o W p
  --> e3 : Ph' = fun a_1 e N I p => if a_1 = a then fv (fun i => POf (xl' a) e N (I * r + i)) p else Ph a_1 e N I p
  --> e5 : Sc' = fun a_1 e j => if a_1 = a then back (j % r) fun p => wp p * ∑ d ∈ range (min (ct (j / r / 2)) a + 1), ∑ N ∈ range (nN (a - d) * 8), … * Ph' (a - d) e (N / 8) (N % 8) p else Sc a_1 e j
  --> e6 : sl' = fun a_1 j => if a_1 = a then SL j else sl a_1 j
  --> e7 : Uc' = fun a_1 j => if a_1 = a then ∑ b ∈ range (a + 1), litv 2 (a - b) * sl' b j else Uc a_1 j
  --> e8 : tl' = fun a_1 e j => if a_1 = a then TL e j else tl a_1 e j
  --> e9 : Th' = fun a_1 e o J p => if a_1 = a then … else Th a_1 e o J p
  --> e0 : Fc' = fun a_1 k => if a_1 = a then back (k / 2 % r) fun p => if W0 ≤ k / 2 / r then wp p * single … (mc (k / 2 / r)) a else 0 else Fc a_1 k
  --> ed : Fd' = fun a_1 k => if a_1 = a then Gc k else Fd a_1 k
  --> eG : (a % 2 = 0 ∧ Gc = fun x => 0) ∨ a % 2 = 1 ∧ Gc = fun k => back (k / 2 % r) fun p => if W0 ≤ k / 2 / r then wp p * double … (mc (k / 2 / r)) a else 0
  --> ox : ∀ a_1 < a, xl' a_1 = xl a_1;  ot : ∀ a_1 < a, tl' a_1 = tl a_1
  --> xh : ∀ a_1 ≤ a, ∀ (o W : ℕ), Xh' a_1 o W = fw fun i => xl' a_1 (2 * (W * r + i) + o)
  --> ph : ∀ a_1 ≤ a, ∀ (e N I : ℕ), Ph' a_1 e N I = fv fun i => POf (xl' a_1) e N (I * r + i)
  --> th : ∀ a_1 ≤ a, ∀ (e o J : ℕ), Th' a_1 e o J = fv fun j => tl' a_1 ((e + o) % 2) (2 * (J * r + j) + o)
  --> ha : a ≤ a
  · refine ⟨fun i hi => by simp only [e1, if_true, if_neg (not_lt.2 hi)], xh a ha, ph a ha,
      fun e j hj hc => ?_, fun j => by simp only [e7, if_true], th a ha, fun k hk => ?_⟩
    --> e j : ℕ;  hj : j < terms;  hc : a < cnt (j / blk)
    --> ⊢ Sc' a e j = ∑ d ∈ range (min (ct (j / blk)) a + 1), piece (xl' (a - d)) (nN (a - d)) (ct (j / blk) - d) e j
    · simp only [e5, if_true, back_eq h (Nat.mod_lt j r0), bk_sum, div_blk]
      --> ⊢ (∑ x ∈ range (min (ct (j / blk)) a + 1), ∑ i ∈ range (nN (a - x) * 8), bk (j % r) fun p => Zh p (ct (j / blk) - x) (i / 8) (j / r + i % 8) * Ph' (a - x) e (i / 8) (i % 8) p) = …
      refine sum_congr rfl fun d _ => (sum_blocks _ _ _).trans (sum_congr rfl fun N hN => ?_)
      --> d : ℕ;  x✝ : d ∈ range (min (ct (j / blk)) a + 1);  N : ℕ;  hN : N ∈ range (nN (a - d))
      --> ⊢ (∑ j_1 ∈ range 8, bk (j % r) fun p => Zh p (ct (j / blk) - d) ((N * 8 + j_1) / 8) (j / r + (N * 8 + j_1) % 8) * Ph' (a - d) e ((N * 8 + j_1) / 8) ((N * 8 + j_1) % 8) p) = ∑ i ∈ range (8 * r), Z (ct (j / blk) - d) N (j + i) * POf (xl' (a - d)) e N i
      rw [sum_blocks]
      --> ⊢ … = ∑ J ∈ range 8, ∑ j_1 ∈ range r, Z (ct (j / blk) - d) N (j + (J * r + j_1)) * POf (xl' (a - d)) e N (J * r + j_1)
      refine sum_congr rfl fun I hI => ?_
      --> I : ℕ;  hI : I ∈ range 8
      --> ⊢ (bk (j % r) fun p => Zh p (ct (j / blk) - d) ((N * 8 + I) / 8) (j / r + (N * 8 + I) % 8) * Ph' (a - d) e ((N * 8 + I) / 8) ((N * 8 + I) % 8) p) = ∑ j_1 ∈ range r, Z (ct (j / blk) - d) N (j + (I * r + j_1)) * POf (xl' (a - d)) e N (I * r + j_1)
      rw [mem_range] at hN hI
      --> hN : N < nN (a - d);  hI : I < 8
      have : (j / r + I + 2) * r ≤ zlen N := (Nat.mul_le_mul_right _ (by omega)).trans
        (r3 (j / r) (Nat.div_lt_of_lt_mul (hj.trans_eq (by rw [terms, blk]; ring))) (a - d) (by rw [div_blk]; omega) N hN)
      simp only [show (N * 8 + I) / 8 = N by omega, show (N * 8 + I) % 8 = I by omega, Zh_eq h this, ph (a - d) (by omega)]
      --> ⊢ (bk (j % r) fun p => fw (fun i => Z (ct (j / blk) - d) N ((j / r + I) * r + i)) p * fv (fun i => POf (xl' (a - d)) e N (I * r + i)) p) = …
      refine (toom h (Nat.mod_lt _ r0) _ _).trans (sum_congr rfl fun i _ => ?_)
      --> i : ℕ;  x✝ : i ∈ range r
      --> ⊢ Z (ct (j / blk) - d) N ((j / r + I) * r + (j % r + i)) * POf (xl' (a - d)) e N (I * r + i) = Z (ct (j / blk) - d) N (j + (I * r + i)) * POf (xl' (a - d)) e N (I * r + i)
      have := Nat.div_add_mod' j r
      --> this : j / r * r + j % r = j
      rw [add_mul]; congr 2; /-> ⊢ j / r * r + I * r + (j % r + i) = j + (I * r + i) -/ omega
    --> k : ℕ;  hk : W0 ≤ k / 2 / r  ⊢ Fc' a k + Fd' a k = colF xl' tl' a k
    · simp only [e0, ed, if_true, if_pos hk]
      --> ⊢ (back (k / 2 % r) fun p => wp p * single (hat1 Xh' Th' (k / 2 / r) (k % 2) p) (mc (k / 2 / r)) a) + Gc k = colF xl' tl' a k
      rw [← hatF_eq h hs xh fun a' ha' c hc J hJ _ e o => th _ (in_time h hs hk ha' hc hJ) e o J]
      --> ⊢ … = (back (k / 2 % r) fun p => wp p * single (hat1 Xh' Th' (k / 2 / r) (k % 2) p) (mc (k / 2 / r)) a) + if a % 2 = 1 then back (k / 2 % r) fun p => wp p * double (hat2 Xh' Th' (k / 2 / r) (k % 2) p) (mc (k / 2 / r)) a else 0
      rcases eG with ⟨p, e⟩ | ⟨p, e⟩ <;> simp only [p, e, if_pos hk, if_true, zero_ne_one, if_false]
  --> lt : a < s
  · have o := old a lt
    --> o : Done xl Xh Ph Sc sl Uc tl Th Fc Fd a
    refine ⟨ox a lt ▸ o.x, xh a ha, ph a ha,
      fun e j hj hc => ?_, fun j => ?_, th a ha, fun k hk => ?_⟩
    --> e j : ℕ;  hj : j < terms;  hc : a < cnt (j / blk)
    --> ⊢ Sc' a e j = ∑ d ∈ range (min (ct (j / blk)) a + 1), piece (xl' (a - d)) (nN (a - d)) (ct (j / blk) - d) e j
    · simp only [e5, if_neg lt.ne, o.sc e j hj hc]
      --> ⊢ ∑ d ∈ range (min (ct (j / blk)) a + 1), piece (xl (a - d)) (nN (a - d)) (ct (j / blk) - d) e j = …
      exact sum_congr rfl fun d _ => by rw [ox _ (by omega)]
    --> j : ℕ  ⊢ Uc' a j = ∑ b ∈ range (a + 1), litv 2 (a - b) * sl' b j
    · simp only [e7, e6, if_neg lt.ne, o.uc]
      --> ⊢ ∑ b ∈ range (a + 1), litv 2 (a - b) * sl b j = ∑ x ∈ range (a + 1), litv 2 (a - x) * if x = s then SL j else sl x j
      exact sum_congr rfl fun b hb => by rw [if_neg (by rw [mem_range] at hb; /-> b : ℕ;  hb : b < a + 1  ⊢ ¬b = s -/ omega)]
    --> k : ℕ;  hk : W0 ≤ k / 2 / r  ⊢ Fc' a k + Fd' a k = colF xl' tl' a k
    · simp only [e0, ed, if_neg lt.ne, o.fc k hk]
      --> ⊢ colF xl tl a k = colF xl' tl' a k
      refine col_congr fun a' ha' c hc => sum_congr rfl fun o _ => sum_congr rfl fun J hJ => ?_
      --> a' : ℕ;  ha' : a' ≤ a;  c : ℕ;  hc : place a' c = a;  o : ℕ;  x✝ : o ∈ range 2;  J : ℕ
      --> hJ : J ∈ range (nb a' - k / 2 / r)
      --> ⊢ (if lag J + c < cnt J then term (xl a') (tl (lag J + c)) k o J else 0) = if lag J + c < cnt J then term (xl' a') (tl' (lag J + c)) k o J else 0
      have := in_time h (lt.trans hs) hk ha' hc (mem_range.1 hJ)
      --> this : lag J + c ≤ a
      rw [ox _ (by omega), ot _ (by omega)]

open Numerics in
lemma inv0 (h : Facts) : Inv 0 xl0 Xh0 Ph0 Sc0 sl0 Uc0 tl0 Th0 Fc0 Fd0 := fun _ h => absurd h (Nat.not_lt_zero _)
lemma inv1 (h : Facts) : Inv 1 Numerics.xl1 Numerics.Xh1 Numerics.Ph1 Numerics.Sc1 Numerics.sl1 Numerics.Uc1 Numerics.tl1 Numerics.Th1 Numerics.Fc1 Numerics.Fd1 :=
  Inv.step h (inv0 h) (by rw [eq_S h]; norm_num) (fun _ => 0) Numerics.X0 Numerics.SL0 Numerics.TL0 rfl rfl rfl rfl rfl rfl rfl rfl rfl rfl (.inl ⟨rfl, rfl⟩)
lemma inv2 (h : Facts) : Inv 2 Numerics.xl2 Numerics.Xh2 Numerics.Ph2 Numerics.Sc2 Numerics.sl2 Numerics.Uc2 Numerics.tl2 Numerics.Th2 Numerics.Fc2 Numerics.Fd2 :=
  Inv.step h (inv1 h) (by rw [eq_S h]; norm_num) Numerics.Gc1 Numerics.X1 Numerics.SL1 Numerics.TL1 rfl rfl rfl rfl rfl rfl rfl rfl rfl rfl (.inr ⟨rfl, rfl⟩)

-- Left out here: 49 repetitive declarations (inv3, inv4, inv5, …, inv51).
open Numerics (xl Xh Ph Sc sl Uc tl Th Fc Fd xs PN MX XN MT massF massS massX tail dlam errS restT errT err1 err2 El lam)

lemma done (h : Facts) {a : ℕ} (ha : a < S) : Done xl Xh Ph Sc sl Uc tl Th Fc Fd a := inv51 h a (eq_S h ▸ ha)

def zs (n : ℕ) (j : ℤ) : ℝ := if 0 ≤ j then zc 1 n j.toNat else 0

lemma zs_diff (n : ℕ) (j : ℤ) : zs n j = zs (n+1) j - zs (n+1) (j-1) := by
  rcases lt_trichotomy j 0 with h | rfl | h
  --> h : j < 0
  · rw [zs, zs, zs, if_neg (by omega), if_neg (by omega), if_neg (by omega), sub_zero]
  --> ⊢ zs n 0 = zs (n + 1) 0 - zs (n + 1) (0 - 1)
  · simp [zs, zc_zero]
  --> h : 0 < j
  · rw [zs, zs, zs, if_pos h.le, if_pos h.le, if_pos (by omega), show j.toNat = (j-1).toNat + 1 by omega, zc_pascal]; /-> ⊢ zc 1 n ((j - 1).toNat + 1) = zc 1 (n + 1) (j - 1).toNat + zc 1 n ((j - 1).toNat + 1) - zc 1 (n + 1) (j - 1).toNat -/ ring

lemma sb_sum {d m : ℕ} (h : d < m) (n : ℕ) (j : ℤ) : ∑ e ∈ range m, sb d e * zs (n + d) (j - e) = zs n j := by
  have s0 : ∀ d, sb d 0 = 1 := fun d => by rw [sb]; /-> h : d✝ < m  ⊢ (if 0 = 0 then 1 else if d = 0 then 0 else sb (d - 1) 0 - sb (d - 1) (0 - 1)) = 1 -/ simp
  have s1 : ∀ e, sb 0 (e+1) = 0 := fun d => by rw [sb]; /-> h : d✝ < m  ⊢ (if d + 1 = 0 then 1 else if 0 = 0 then 0 else sb (0 - 1) (d + 1) - sb (0 - 1) (d + 1 - 1)) = 0 -/ simp
  have s2 : ∀ d e, sb (d+1) (e+1) = sb d (e+1) - sb d e := fun d e => by rw [sb]; /-> h : d✝ < m;  e : ℕ  ⊢ (if e + 1 = 0 then 1 else if d + 1 = 0 then 0 else sb (d + 1 - 1) (e + 1) - sb (d + 1 - 1) (e + 1 - 1)) = sb d (e + 1) - sb d e -/ simp
  induction d generalizing m n j with
  --> h : 0 < m  ⊢ ∑ e ∈ range m, sb 0 e * zs (n + 0) (j - ↑e) = zs n j
  | zero => obtain ⟨m, rfl⟩ := Nat.exists_eq_add_one.2 h; /-> h : 0 < m + 1  ⊢ ∑ e ∈ range (m + 1), sb 0 e * zs (n + 0) (j - ↑e) = zs n j -/ simp [sum_range_succ', s0, s1]
  | succ d ih =>
    --> ih : ∀ {m : ℕ}, d < m → ∀ (n : ℕ) (j : ℤ), ∑ e ∈ range m, sb d e * zs (n + d) (j - ↑e) = zs n j
    --> h : d + 1 < m  ⊢ ∑ e ∈ range m, sb (d + 1) e * zs (n + (d + 1)) (j - ↑e) = zs n j
    obtain ⟨m, rfl⟩ := Nat.exists_eq_add_one.2 (Nat.zero_lt_of_lt h)
    --> h : d + 1 < m + 1  ⊢ ∑ e ∈ range (m + 1), sb (d + 1) e * zs (n + (d + 1)) (j - ↑e) = zs n j
    rw [zs_diff n, ← ih (m := m+1) (by omega) (n+1) j, ← ih (m := m) (by omega) (n+1) (j-1), sum_range_succ', sum_range_succ',
      show n + 1 + d = n + (d+1) by ring]
    --> ⊢ ∑ k ∈ range m, sb (d + 1) (k + 1) * zs (n + (d + 1)) (j - ↑(k + 1)) + sb (d + 1) 0 * zs (n + (d + 1)) (j - ↑0) = ∑ k ∈ range m, sb d (k + 1) * zs (n + (d + 1)) (j - ↑(k + 1)) + sb d 0 * zs (n + (d + 1)) (j - ↑0) - ∑ e ∈ range m, sb d e * zs (n + (d + 1)) (j - 1 - ↑e)
    simp only [s0, s2, sub_mul, sum_sub_distrib, Nat.cast_succ, sub_sub, add_comm (1:ℤ)]; /-> ⊢ ∑ x ∈ range m, sb d (x + 1) * zs (n + (d + 1)) (j - (↑x + 1)) - ∑ x ∈ range m, sb d x * zs (n + (d + 1)) (j - (↑x + 1)) + 1 * zs (n + (d + 1)) (j - ↑0) = ∑ x ∈ range m, sb d (x + 1) * zs (n + (d + 1)) (j - (↑x + 1)) + 1 * zs (n + (d + 1)) (j - ↑0) - ∑ x ∈ range m, sb d x * zs (n + (d + 1)) (j - (↑x + 1)) -/ ring

lemma sb_le (d e : ℕ) : |sb d e| ≤ 2 ^ d ∧ (d < e → sb d e = 0) := by
  induction d generalizing e with
  --> ⊢ |sb 0 e| ≤ 2 ^ 0 ∧ (0 < e → sb 0 e = 0)
  | zero => rw [sb]; /-> ⊢ |if e = 0 then 1 else if 0 = 0 then 0 else sb (0 - 1) e - sb (0 - 1) (e - 1)| ≤ 2 ^ 0 ∧ (0 < e → (if e = 0 then 1 else if 0 = 0 then 0 else sb (0 - 1) e - sb (0 - 1) (e - 1)) = 0) -/ rcases e with _ | e <;> simp
  | succ d ih =>
    --> ih : ∀ (e : ℕ), |sb d e| ≤ 2 ^ d ∧ (d < e → sb d e = 0)
    --> ⊢ |sb (d + 1) e| ≤ 2 ^ (d + 1) ∧ (d + 1 < e → sb (d + 1) e = 0)
    rw [sb]; rcases e with _ | e
    --> ⊢ |if 0 = 0 then 1 else if d + 1 = 0 then 0 else sb (d + 1 - 1) 0 - sb (d + 1 - 1) (0 - 1)| ≤ 2 ^ (d + 1) ∧ (d + 1 < 0 → (if 0 = 0 then 1 else if d + 1 = 0 then 0 else sb (d + 1 - 1) 0 - sb (d + 1 - 1) (0 - 1)) = 0)
    · simpa using one_le_pow₀ one_le_two
    --> ⊢ |if e + 1 = 0 then 1 else if d + 1 = 0 then 0 else sb (d + 1 - 1) (e + 1) - sb (d + 1 - 1) (e + 1 - 1)| ≤ 2 ^ (d + 1) ∧ (d + 1 < e + 1 → (if e + 1 = 0 then 1 else if d + 1 = 0 then 0 else sb (d + 1 - 1) (e + 1) - sb (d + 1 - 1) (e + 1 - 1)) = 0)
    simp only [Nat.succ_ne_zero, if_false, Nat.add_sub_cancel]
    --> ⊢ |sb d (e + 1) - sb d e| ≤ 2 ^ (d + 1) ∧ (d + 1 < e + 1 → sb d (e + 1) - sb d e = 0)
    exact ⟨by grw [abs_sub, (ih _).1, (ih _).1]; apply le_of_eq; ring, fun h => by rw [(ih _).2 (by omega), (ih _).2 (by omega), sub_zero]⟩

lemma le_MX (h : Facts) {a : ℕ} (ha : a < S) (i : ℕ) : |xl a i| ≤ MX a := by
  by_cases hi : i < terms
  --> hi : i < terms
  · exact single_le_sum (f := fun i => |xl a i|) (fun _ _ => abs_nonneg _) (mem_range.2 hi)
  --> hi : ¬i < terms
  · rw [(done h ha).x i (le_trans (by rw [terms, mul_comm]; gcongr; exact (h.2.2.2.2.2.1.1 a ha).1) (not_lt.1 hi)), abs_zero]
    --> ⊢ 0 ≤ MX a
    exact sum_nonneg fun _ _ => abs_nonneg _

lemma Z_sum (h : Facts) {N u : ℕ} (hN : N < nZ) (hu : u < zlen N) :
    ∑ c ∈ range nC, Z c N u = zs (8 * r * N + 8 * r - 1) (u + 1 - 8 * r) := by
  have r0 := r_pos h
  --> r0 : 0 < r
  induction u using Nat.strong_induction_on with | _ u ih =>
  --> ih : ∀ m < u, m < zlen N → ∑ c ∈ range nC, Z c N m = zs (8 * r * N + 8 * r - 1) (↑m + 1 - 8 * ↑r)
  have := (h.2.2.2.2.1 N hN u hu).2
  --> this : if u < 8 * r then ∑ c ∈ range nC, Z c N u = if u + 1 = 8 * r then 1 else 0 else ∑ c ∈ range nC, (↑(u + 1 - 8 * r) * Z c N u - ↑(8 * r * N + u - 1) * Z c N (u - 1)) = 0
  by_cases c : u < 8 * r
  --> c : u < 8 * r
  · rw [if_pos c] at this
    --> this : ∑ c ∈ range nC, Z c N u = if u + 1 = 8 * r then 1 else 0
    rw [this, zs, show (u + 1 - 8 * r : ℤ).toNat = 0 by omega, zc_zero, one_pow]
    --> ⊢ (if u + 1 = 8 * r then 1 else 0) = if 0 ≤ ↑u + 1 - 8 * ↑r then 1 else 0
    exact if_congr (by omega) rfl rfl
  --> c : ¬u < 8 * r
  · rw [if_neg c, sum_sub_distrib, ← mul_sum, ← mul_sum, ih (u-1) (by omega) (by omega), sub_eq_zero] at this
    --> this : ↑(u + 1 - 8 * r) * ∑ i ∈ range nC, Z i N u = ↑(8 * r * N + u - 1) * zs (8 * r * N + 8 * r - 1) (↑(u - 1) + 1 - 8 * ↑r)
    obtain ⟨j, rfl⟩ := Nat.exists_eq_add_of_le (not_lt.1 c)
    --> j : ℕ
    --> ih : ∀ m < 8 * r + j, m < zlen N → ∑ c ∈ range nC, Z c N m = zs (8 * r * N + 8 * r - 1) (↑m + 1 - 8 * ↑r)
    --> hu : 8 * r + j < zlen N
    --> this : ↑(8 * r + j + 1 - 8 * r) * ∑ i ∈ range nC, Z i N (8 * r + j) = ↑(8 * r * N + (8 * r + j) - 1) * zs (8 * r * N + 8 * r - 1) (↑(8 * r + j - 1) + 1 - 8 * ↑r)
    --> c : ¬8 * r + j < 8 * r
    --> ⊢ ∑ c ∈ range nC, Z c N (8 * r + j) = zs (8 * r * N + 8 * r - 1) (↑(8 * r + j) + 1 - 8 * ↑r)
    rw [zs, if_pos (by omega)] at this ⊢
    --> this : … = ↑(8 * r * N + (8 * r + j) - 1) * zc 1 (8 * r * N + 8 * r - 1) (↑(8 * r + j - 1) + 1 - 8 * ↑r).toNat
    --> ⊢ ∑ c ∈ range nC, Z c N (8 * r + j) = zc 1 (8 * r * N + 8 * r - 1) (↑(8 * r + j) + 1 - 8 * ↑r).toNat
    rw [show 8 * r + j + 1 - 8 * r = j + 1 by omega, show 8 * r * N + (8 * r + j) - 1 = 8 * r * N + 8 * r - 1 + j by omega,
      show (((8 * r + j - 1 : ℕ) : ℤ) + 1 - 8 * r).toNat = j by omega, Nat.cast_add _ j, ← zc_ratio, Nat.cast_succ] at this
    --> this : (↑j + 1) * ∑ i ∈ range nC, Z i N (8 * r + j) = (↑j + 1) * zc 1 (8 * r * N + 8 * r - 1) (j + 1)
    rw [mul_left_cancel₀ (by positivity) this]; congr 1; /-> ⊢ j + 1 = (↑(8 * r + j) + 1 - 8 * ↑r).toNat -/ omega

def sp (e : ℕ) (x : ℕ → ℝ) (j : ℕ) : ℝ := ∑ n ∈ range terms, (if n % 2 = e then zc 1 n j else 0) * x n

lemma blk_lt {j : ℕ} (hj : j < terms) : j / blk < nB := Nat.div_lt_of_lt_mul (hj.trans_eq (mul_comm _ _))

lemma piece_total (h : Facts) {a e j : ℕ} (he : e < 2) (hj : j < terms) (ha : a < cnt (j / blk)) :
    (∀ d, |piece (xl a) (nN a) (ct (j / blk) - d) e j| ≤ ZM (ct (j / blk) - d) * PN a) ∧
    sp e (xl a) j = ∑ d ∈ range (ct (j / blk) + 1), piece (xl a) (nN a) (ct (j / blk) - d) e j := by
  obtain ⟨r1, r2, r3, r4, -⟩ := h.2.2.2.2.2.1
  --> r1 : ∀ a < S, nb a ≤ nB ∧ nb a ≤ 4 * nN a ∧ nN a ≤ nZ ∧ ∀ J < nb a - W0, lag J ≤ a
  --> r2 : ∀ J < nB, cnt J ≤ S ∧ mc J ≤ S ∧ ct J < nC
  --> r3 : ∀ J < 2 * nB, ∀ a < cnt (J / 2), ∀ N < nN a, (J + 9) * r ≤ zlen N
  --> r4 : ∀ J < 2 * nB, ∀ N < nZ, ∀ c < nC, c ≤ ct (J / 2) ∨ zlen N < (J + 9) * r ∨ ∀ u < 9 * r, Z c N (J * r + u) = 0
  obtain ⟨c1, -, c2⟩ := r2 _ (blk_lt hj)
  --> c1 : cnt (j / blk) ≤ S;  c2 : ct (j / blk) < nC
  obtain ⟨a1, a2, a3, -⟩ := r1 a (by omega)
  --> a1 : nb a ≤ nB;  a2 : nb a ≤ 4 * nN a;  a3 : nN a ≤ nZ
  have r0 := r_pos h
  --> r0 : 0 < r
  have dn := done h (ha.trans_le c1)
  --> dn : Done xl Xh Ph Sc sl Uc tl Th Fc Fd a
  have jr : j / r < 2 * nB := Nat.div_lt_of_lt_mul (hj.trans_eq (by rw [terms, blk]; /-> ⊢ nB * (2 * r) = r * (2 * nB) -/ ring))
  have r3 := r3 _ jr a (by rwa [div_blk])
  --> r3 : ∀ N < nN a, (j / r + 9) * r ≤ zlen N
  have dm := Nat.div_add_mod' j r
  --> dm : j / r * r + j % r = j
  have ml := Nat.mod_lt j r0
  --> ml : j % r < r
  have zl : ∀ N < nN a, ∀ i < 8 * r, j + i < zlen N := fun N hN i hi => by have := r3 N hN; rw [add_mul] at this; /-> N : ℕ;  hN : N < nN a;  i : ℕ;  hi : i < 8 * r;  this : j / r * r + 9 * r ≤ zlen N  ⊢ j + i < zlen N -/ omega
  constructor
  --> ⊢ ∀ (d : ℕ), |piece (xl a) (nN a) (ct (j / blk) - d) e j| ≤ ZM (ct (j / blk) - d) * PN a
  · intro d
    --> d : ℕ
    rw [show ZM (ct (j / blk) - d) * PN a = ∑ N ∈ range (nN a), ∑ i ∈ range (8 * r), ZM (ct (j / blk) - d) * ((4 * r : ℕ) * (2 ^ (8 * r) * MX a)) by
      simp only [PN, sum_const, card_range, nsmul_eq_mul, Numerics.up2]; /-> ⊢ ZM (ct (j / blk) - d) * (↑(nN a) * (↑(8 * r) * (↑(4 * r) * (2 ^ (8 * r) * MX a)))) = ↑(nN a) * (↑(8 * r) * (ZM (ct (j / blk) - d) * (↑(4 * r) * (2 ^ (8 * r) * MX a)))) -/ ring]
    --> ⊢ … ≤ ∑ N ∈ range (nN a), ∑ i ∈ range (8 * r), ZM (ct (j / blk) - d) * (↑(4 * r) * (2 ^ (8 * r) * MX a))
    refine (abs_sum_le_sum_abs _ _).trans (sum_le_sum fun N hN => (abs_sum_le_sum_abs _ _).trans (sum_le_sum fun i hi => ?_))
    --> N : ℕ;  hN : N ∈ range (nN a);  i : ℕ;  hi : i ∈ range (8 * r)
    --> ⊢ |Z (ct (j / blk) - d) N (j + i) * POf (xl a) e N i| ≤ …
    rw [mem_range] at hN hi
    --> hN : N < nN a;  hi : i < 8 * r
    have z := (h.2.2.2.2.1 N (by omega) _ (zl N hN i hi)).1 (ct (j / blk) - d) (by omega)
    --> z : |Z (ct (j / blk) - d) N (j + i)| ≤ ZM (ct (j / blk) - d)
    have m0 : 0 ≤ MX a := sum_nonneg fun _ _ => abs_nonneg _
    rw [abs_mul]
    --> ⊢ |Z (ct (j / blk) - d) N (j + i)| * |POf (xl a) e N i| ≤ …
    refine mul_le_mul z ((abs_sum_le_sum_abs _ _).trans ((sum_le_card_nsmul _ _ (2 ^ (8 * r) * MX a) fun v _ => ?_).trans ?_)) (abs_nonneg _) ((abs_nonneg _).trans z)
    --> v : ℕ;  x✝ : v ∈ range (min (4 * r) (i / 2 + 1))
    --> ⊢ |sb (8 * r - 1 - (2 * v + e)) (8 * r - 1 - i) * xl a (N * (8 * r) + (2 * v + e))| ≤ 2 ^ (8 * r) * MX a
    · rw [abs_mul]; gcongr
      --> ⊢ |sb (8 * r - 1 - (2 * v + e)) (8 * r - 1 - i)| ≤ 2 ^ (8 * r)
      exacts [(sb_le _ _).1.trans (pow_le_pow_right₀ one_le_two (by omega)), le_MX h (by omega) _]
    --> ⊢ #(range (min (4 * r) (i / 2 + 1))) • (2 ^ (8 * r) * MX a) ≤ ↑(4 * r) * (2 ^ (8 * r) * MX a)
    · rw [card_range, nsmul_eq_mul]; gcongr; /-> ⊢ min (4 * r) (i / 2 + 1) ≤ 4 * r -/ exact min_le_left _ _
  --> ⊢ sp e (xl a) j = ∑ d ∈ range (ct (j / blk) + 1), piece (xl a) (nN a) (ct (j / blk) - d) e j
  refine Eq.trans ?_ (sum_range_reflect (fun c => piece (xl a) (nN a) c e j) (ct (j / blk) + 1)).symm
  --> ⊢ sp e (xl a) j = ∑ j_1 ∈ range (ct (j / blk) + 1), piece (xl a) (nN a) j_1 e j
  have ex : ∀ M, blk * nb a ≤ M → ∑ n ∈ range M, (if n % 2 = e then zc 1 n j else 0) * xl a n = _ :=
    fun M hM => sum_cut hM (fun _ _ => rfl) fun k hk => by rw [dn.x k (by omega), mul_zero]
  --> ex : ∀ (M : ℕ), blk * nb a ≤ M → ∑ n ∈ range M, (if n % 2 = e then zc 1 n j else 0) * xl a n = ∑ k ∈ range (blk * nb a), (if k % 2 = e then zc 1 k j else 0) * xl a k
  rw [sp, ex _ (by rw [terms, mul_comm]; gcongr), ← ex (nN a * (8 * r)) (by rw [blk]; nlinarith), sum_blocks]
  --> ⊢ ∑ J ∈ range (nN a), ∑ j_1 ∈ range (8 * r), (if (J * (8 * r) + j_1) % 2 = e then zc 1 (J * (8 * r) + j_1) j else 0) * xl a (J * (8 * r) + j_1) = …
  simp only [piece]
  --> ⊢ … = ∑ j_1 ∈ range (ct (j / blk) + 1), ∑ N ∈ range (nN a), ∑ i ∈ range (8 * r), Z j_1 N (j + i) * POf (xl a) e N i
  conv_rhs => rw [sum_comm]
  --> ⊢ … = ∑ y ∈ range (nN a), ∑ x ∈ range (ct (j / blk) + 1), ∑ i ∈ range (8 * r), Z x y (j + i) * POf (xl a) e y i
  refine sum_congr rfl fun N hN => ?_
  --> N : ℕ;  hN : N ∈ range (nN a)
  --> ⊢ ∑ j_1 ∈ range (8 * r), (if (N * (8 * r) + j_1) % 2 = e then zc 1 (N * (8 * r) + j_1) j else 0) * xl a (N * (8 * r) + j_1) = ∑ x ∈ range (ct (j / blk) + 1), ∑ i ∈ range (8 * r), Z x N (j + i) * POf (xl a) e N i
  rw [mem_range] at hN
  --> hN : N < nN a
  have zz : ∀ i ∈ range (8 * r), ∑ c ∈ range (ct (j / blk) + 1), Z c N (j + i) * POf (xl a) e N i =
      zs (8 * r * N + 8 * r - 1) (j - (8 * r - 1 - i : ℕ)) * POf (xl a) e N i := by
    intro i hi; rw [mem_range] at hi
    --> i : ℕ;  hi : i < 8 * r
    rw [← sum_mul, sum_subset (range_subset_range.2 (Nat.succ_le_of_lt c2)), Z_sum h (by omega) (zl N hN i hi)]
    --> ⊢ zs (8 * r * N + 8 * r - 1) (↑(j + i) + 1 - 8 * ↑r) * POf (xl a) e N i = …
    · congr 2; /-> ⊢ ↑(j + i) + 1 - 8 * ↑r = ↑j - ↑(8 * r - 1 - i) -/ omega
    --> ⊢ ∀ x ∈ range nC, x ∉ range (ct (j / blk)).succ → Z x N (j + i) = 0
    intro c hc hc'; rw [mem_range] at hc hc'
    --> c : ℕ;  hc : c < nC;  hc' : ¬c < (ct (j / blk)).succ  ⊢ Z c N (j + i) = 0
    rw [show j + i = j / r * r + (j % r + i) by omega]
    --> ⊢ Z c N (j / r * r + (j % r + i)) = 0
    exact (((r4 _ jr N (by omega) c hc).resolve_left (by rw [div_blk]; omega)).resolve_left (not_lt.2 (r3 N hN))) _ (by omega)
  rw [sum_comm, sum_congr rfl zz]
  --> ⊢ … = ∑ x ∈ range (8 * r), zs (8 * r * N + 8 * r - 1) (↑j - ↑(8 * r - 1 - x)) * POf (xl a) e N x
  have po : ∀ i, POf (xl a) e N i = ∑ v ∈ range (4 * r), sb (8 * r - 1 - (2 * v + e)) (8 * r - 1 - i) * xl a (N * (8 * r) + (2 * v + e)) :=
    fun i => sum_subset (range_subset_range.2 (min_le_left _ _)) fun v a b => by rw [mem_range] at a b; rw [(sb_le _ _).2 (by omega), zero_mul]
  simp only [po, mul_sum]
  --> ⊢ … = ∑ x ∈ range (8 * r), ∑ i ∈ range (4 * r), … * (sb (8 * r - 1 - (2 * i + e)) (8 * r - 1 - x) * xl a (N * (8 * r) + (2 * i + e)))
  rw [sum_comm]
  --> ⊢ … = ∑ y ∈ range (4 * r), ∑ x ∈ range (8 * r), … * (sb (8 * r - 1 - (2 * y + e)) (8 * r - 1 - x) * xl a (N * (8 * r) + (2 * y + e)))
  conv_lhs => arg 1; rw [show 8 * r = 4 * r * 2 by ring]
  --> ⊢ ∑ j_1 ∈ range (4 * r * 2), … = …
  have ev : N * (8 * r) = 2 * (4 * r * N) ∧ 8 * r * N = 2 * (4 * r * N) := by constructor <;> ring
  rw [sum_parity, sum_eq_single_of_mem e (mem_range.2 he)]
  --> ⊢ ∑ j_1 ∈ range (4 * r), (if (N * (8 * r) + (2 * j_1 + e)) % 2 = e then zc 1 (N * (8 * r) + (2 * j_1 + e)) j else 0) * xl a (N * (8 * r) + (2 * j_1 + e)) = …
  · refine sum_congr rfl fun v hv => ?_
    --> v : ℕ;  hv : v ∈ range (4 * r)
    --> ⊢ (if (N * (8 * r) + (2 * v + e)) % 2 = e then zc 1 (N * (8 * r) + (2 * v + e)) j else 0) * xl a (N * (8 * r) + (2 * v + e)) = ∑ x ∈ range (8 * r), … * (sb (8 * r - 1 - (2 * v + e)) (8 * r - 1 - x) * xl a (N * (8 * r) + (2 * v + e)))
    rw [mem_range] at hv
    --> hv : v < 4 * r
    have := sb_sum (d := 8 * r - 1 - (2 * v + e)) (m := 8 * r) (by omega) (N * (8 * r) + (2 * v + e)) j
    --> this : ∑ e_1 ∈ range (8 * r), sb (8 * r - 1 - (2 * v + e)) e_1 * zs (N * (8 * r) + (2 * v + e) + (8 * r - 1 - (2 * v + e))) (↑j - ↑e_1) = zs (N * (8 * r) + (2 * v + e)) ↑j
    rw [← sum_range_reflect, show N * (8 * r) + (2 * v + e) + (8 * r - 1 - (2 * v + e)) = 8 * r * N + 8 * r - 1 by omega] at this
    --> this : ∑ j_1 ∈ range (8 * r), sb (8 * r - 1 - (2 * v + e)) (8 * r - 1 - j_1) * zs (8 * r * N + 8 * r - 1) (↑j - ↑(8 * r - 1 - j_1)) = zs (N * (8 * r) + (2 * v + e)) ↑j
    rw [if_pos (by omega), show zc 1 (N * (8 * r) + (2 * v + e)) j = zs (N * (8 * r) + (2 * v + e)) j by simp [zs], ← this, sum_mul]
    --> ⊢ ∑ i ∈ range (8 * r), sb (8 * r - 1 - (2 * v + e)) (8 * r - 1 - i) * zs (8 * r * N + 8 * r - 1) (↑j - ↑(8 * r - 1 - i)) * xl a (N * (8 * r) + (2 * v + e)) = …
    exact sum_congr rfl fun _ _ => by ring
  --> ⊢ ∀ b ∈ range 2, b ≠ e → ∑ j_1 ∈ range (4 * r), (if (N * (8 * r) + (2 * j_1 + b)) % 2 = e then zc 1 (N * (8 * r) + (2 * j_1 + b)) j else 0) * xl a (N * (8 * r) + (2 * j_1 + b)) = 0
  · exact fun o ho ne => sum_eq_zero fun v _ => by rw [mem_range] at ho; /-> o : ℕ;  ho : o < 2;  ne : o ≠ e;  v : ℕ;  x✝ : v ∈ range (4 * r)  ⊢ (if (N * (8 * r) + (2 * v + o)) % 2 = e then zc 1 (N * (8 * r) + (2 * v + o)) j else 0) * xl a (N * (8 * r) + (2 * v + o)) = 0 -/ rw [if_neg (by omega), zero_mul]

lemma abs_sum_sub {n : ℕ} {f g b : ℕ → ℝ} (h : ∀ i < n, |f i - g i| ≤ b i) :
    |∑ i ∈ range n, f i - ∑ i ∈ range n, g i| ≤ ∑ i ∈ range n, b i := …  -- left out, as it's much like another proof

lemma pascal_err (h : Facts) {e j : ℕ} (he : e < 2) (hj : j < terms) : |sp e xs j - ∑ a ∈ range (cnt (j / blk)), Sc a e j| ≤ errS e j := by
  have c1 := (h.2.2.2.2.2.1.2.1 _ (blk_lt hj)).1
  --> c1 : cnt (j / blk) ≤ S
  have e1 : sp e xs j = ∑ a ∈ range (cnt (j / blk) + (S - cnt (j / blk))), sp e (xl a) j := by
    simp only [Nat.add_sub_cancel' c1, sp, xs, mul_sum]; /-> ⊢ ∑ n ∈ range terms, ∑ i ∈ range S, (if n % 2 = e then zc 1 n j else 0) * xl i n = ∑ a ∈ range S, ∑ n ∈ range terms, (if n % 2 = e then zc 1 n j else 0) * xl a n -/ exact sum_comm
  have e2 : ∑ a ∈ range (cnt (j / blk)), Sc a e j = ∑ a ∈ range (cnt (j / blk)), ∑ d ∈ range (ct (j / blk) + 1),
      if a + d < cnt (j / blk) then piece (xl a) (nN a) (ct (j / blk) - d) e j else 0 := by
    rw [sum_congr rfl fun a ha => (done h ((mem_range.1 ha).trans_le c1)).sc e j hj (mem_range.1 ha)]
    --> ⊢ ∑ a ∈ range (cnt (j / blk)), ∑ d ∈ range (min (ct (j / blk)) a + 1), piece (xl (a - d)) (nN (a - d)) (ct (j / blk) - d) e j = …
    simp only [← sum_filter]
    --> ⊢ … = ∑ x ∈ range (cnt (j / blk)), ∑ a ∈ range (ct (j / blk) + 1) with x + a < cnt (j / blk), piece (xl x) (nN x) (ct (j / blk) - a) e j
    rw [sum_sigma', sum_sigma']
    --> ⊢ ∑ x ∈ (range (cnt (j / blk))).sigma fun a => range (min (ct (j / blk)) a + 1), piece (xl (x.fst - x.snd)) (nN (x.fst - x.snd)) (ct (j / blk) - x.snd) e j = ∑ x ∈ (range (cnt (j / blk))).sigma fun x => {a ∈ range (ct (j / blk) + 1) | x + a < cnt (j / blk)}, piece (xl x.fst) (nN x.fst) (ct (j / blk) - x.snd) e j
    refine sum_nbij' (fun p => ⟨p.1 - p.2, p.2⟩) (fun p => ⟨p.1 + p.2, p.2⟩) ?_ ?_ ?_ ?_ fun _ _ => rfl
    --> ⊢ ∀ a ∈ …, ⟨a.fst - a.snd, a.snd⟩ ∈ …
    all_goals rintro ⟨a, d⟩; simp <;> omega
  rw [e1, e2, sum_range_add, add_sub_right_comm]
  --> ⊢ |(∑ x ∈ range (cnt (j / blk)), sp e (xl x) j - ∑ a ∈ range (cnt (j / blk)), ∑ d ∈ range (ct (j / blk) + 1), if a + d < cnt (j / blk) then piece (xl a) (nN a) (ct (j / blk) - d) e j else 0) + ∑ x ∈ range (S - cnt (j / blk)), sp e (xl (cnt (j / blk) + x)) j| ≤ errS e j
  refine (abs_add_le _ _).trans (add_le_add (abs_sum_sub fun a ha => ?_) ?_)
  --> a : ℕ;  ha : a < cnt (j / blk)
  --> ⊢ |sp e (xl a) j - …| ≤ ∑ d ∈ range (ct (j / blk) + 1), if a + d < cnt (j / blk) then 0 else ZM (ct (j / blk) - d) * PN a
  · rw [(piece_total h he hj ha).2]
    --> ⊢ |∑ d ∈ range (ct (j / blk) + 1), … - ∑ d ∈ range (ct (j / blk) + 1), if a + d < cnt (j / blk) then piece (xl a) (nN a) (ct (j / blk) - d) e j else 0| ≤ …
    refine abs_sum_sub fun d _ => ?_
    --> d : ℕ;  x✝ : d < ct (j / blk) + 1
    --> ⊢ |piece (xl a) (nN a) (ct (j / blk) - d) e j - if a + d < cnt (j / blk) then piece (xl a) (nN a) (ct (j / blk) - d) e j else 0| ≤ if a + d < cnt (j / blk) then 0 else ZM (ct (j / blk) - d) * PN a
    split_ifs <;> simp [(piece_total h he hj ha).1]
  --> ⊢ |∑ x ∈ range (S - cnt (j / blk)), sp e (xl (cnt (j / blk) + x)) j| ≤ Numerics.up2 j * massX (j / blk)
  · simp only [massX, XN, mul_sum, Numerics.up2]
    --> ⊢ … ≤ ∑ x ∈ range (S - cnt (j / blk)), ∑ i ∈ range terms, 2 ^ j * (|xl (cnt (j / blk) + x) i| * 2 ^ i)
    refine (abs_sum_le_sum_abs _ _).trans (sum_le_sum fun a _ => (abs_sum_le_sum_abs _ _).trans (sum_le_sum fun n _ => ?_))
    --> a : ℕ;  x✝¹ : a ∈ range (S - cnt (j / blk));  n : ℕ;  x✝ : n ∈ range terms
    --> ⊢ |(if n % 2 = e then zc 1 n j else 0) * xl (cnt (j / blk) + a) n| ≤ 2 ^ j * (|xl (cnt (j / blk) + a) n| * 2 ^ n)
    have := (single_le_sum (fun _ _ => by positivity) (self_mem_range_succ j)).trans (zc_le (show Dual 1 2 2 by norm_num [Dual]) n (j+1))
    --> this : |zc 1 n j| * 2⁻¹ ^ j ≤ 2 ^ n
    rw [inv_pow, mul_inv_le_iff₀ (by positivity)] at this
    --> this : |zc 1 n j| ≤ 2 ^ n * 2 ^ j
    split_ifs
    --> h✝ : n % 2 = e
    --> ⊢ |zc 1 n j * xl (cnt (j / blk) + a) n| ≤ 2 ^ j * (|xl (cnt (j / blk) + a) n| * 2 ^ n)
    · grw [abs_mul, this]; apply le_of_eq; /-> ⊢ 2 ^ n * 2 ^ j * |xl (cnt (j / blk) + a) n| = 2 ^ j * (|xl (cnt (j / blk) + a) n| * 2 ^ n) -/ ring
    --> h✝ : ¬n % 2 = e  ⊢ |0 * xl (cnt (j / blk) + a) n| ≤ 2 ^ j * (|xl (cnt (j / blk) + a) n| * 2 ^ n)
    · rw [zero_mul, abs_zero]; /-> ⊢ 0 ≤ 2 ^ j * (|xl (cnt (j / blk) + a) n| * 2 ^ n) -/ positivity

def ts (e j : ℕ) : ℝ := ∑ a ∈ range (cnt (j / blk)), tl a e j

lemma symbol_err (h : Facts) (hl : |lam - ∑ c ∈ range S, litv 2 c| ≤ dlam) {e j : ℕ} (he : e < 2) (hj : j < terms) :
    |tt 1 (pw lam e) terms xs j - ts e j| ≤ errT j := by
  have c1 := (h.2.2.2.2.2.1.2.1 _ (blk_lt hj)).1
  --> c1 : cnt (j / blk) ≤ S
  have e1 : ∀ s, tt 1 s terms xs j = sp 0 xs j + s * sp 1 xs j := fun s => by
    --> s : ℝ  ⊢ tt 1 s terms xs j = sp 0 xs j + s * sp 1 xs j
    simp only [sp, mul_sum, ← sum_add_distrib]
    --> ⊢ tt 1 s terms xs j = ∑ x ∈ range terms, ((if x % 2 = 0 then zc 1 x j else 0) * xs x + s * ((if x % 2 = 1 then zc 1 x j else 0) * xs x))
    refine sum_congr rfl fun n _ => ?_
    --> n : ℕ;  x✝ : n ∈ range terms
    --> ⊢ pw s n * zc 1 n j * xs n = (if n % 2 = 0 then zc 1 n j else 0) * xs n + s * ((if n % 2 = 1 then zc 1 n j else 0) * xs n)
    rcases Nat.mod_two_eq_zero_or_one n with hn | hn <;> simp [pw, hn, mul_assoc]
  have p0 := pascal_err h two_pos hj
  --> p0 : |sp 0 xs j - ∑ a ∈ range (cnt (j / blk)), Sc a 0 j| ≤ errS 0 j
  have p1 := pascal_err h one_lt_two hj
  --> p1 : |sp 1 xs j - ∑ a ∈ range (cnt (j / blk)), Sc a 1 j| ≤ errS 1 j
  have u : |lam * ∑ a ∈ range (cnt (j / blk)), sl a j - ∑ a ∈ range (cnt (j / blk)), Uc a j| ≤
      ∑ a ∈ range (cnt (j / blk)), Numerics.LT (cnt (j / blk) - a) * |sl a j| := by
    rw [sum_congr rfl fun a ha => (done h ((mem_range.1 ha).trans_le c1)).uc j, sum_range_diag_flip _ fun b c => litv 2 c * sl b j, mul_sum]
    --> ⊢ |∑ i ∈ range (cnt (j / blk)), lam * sl i j - ∑ m ∈ range (cnt (j / blk)), ∑ k ∈ range (cnt (j / blk) - m), litv 2 k * sl m j| ≤ …
    refine abs_sum_sub fun a _ => ?_
    --> a : ℕ;  x✝ : a < cnt (j / blk)
    --> ⊢ |lam * sl a j - ∑ k ∈ range (cnt (j / blk) - a), litv 2 k * sl a j| ≤ …
    rw [← sum_mul, ← sub_mul, abs_mul, Numerics.LT]; gcongr
    --> ⊢ |lam - ∑ i ∈ range (cnt (j / blk) - a), litv 2 i| ≤ dlam + ∑ c ∈ range (S - (cnt (j / blk) - a)), |litv 2 (cnt (j / blk) - a + c)|
    rw [← Nat.add_sub_cancel' (show cnt (j / blk) - a ≤ S by omega), sum_range_add] at hl
    --> hl : |lam - (∑ x ∈ range (cnt (j / blk) - a), litv 2 x + ∑ x ∈ range (S - (cnt (j / blk) - a)), litv 2 (cnt (j / blk) - a + x))| ≤ dlam
    grw [← hl, ← abs_sum_le_sum_abs, ← abs_add_le]; apply le_of_eq; congr 1; /-> ⊢ … = lam - (∑ x ∈ range (cnt (j / blk) - a), litv 2 x + ∑ x ∈ range (S - (cnt (j / blk) - a)), litv 2 (cnt (j / blk) - a + x)) + ∑ i ∈ range (S - (cnt (j / blk) - a)), litv 2 (cnt (j / blk) - a + i) -/ ring
  have l1 : ∀ x, |lam * x| ≤ |x| := fun x => by grw [abs_mul, show |lam| ≤ 1 from tau_sq_le (Real.exp_pos _), one_mul]
  have q1 := (l1 _).trans p1
  --> q1 : |lam * (sp 1 xs j - ∑ a ∈ range (cnt (j / blk)), Sc a 1 j)| ≤ errS 1 j
  have q2 := l1 (∑ a ∈ range (cnt (j / blk)), Sc a 1 j - ∑ a ∈ range (cnt (j / blk)), sl a j)
  --> q2 : |lam * (∑ a ∈ range (cnt (j / blk)), Sc a 1 j - ∑ a ∈ range (cnt (j / blk)), sl a j)| ≤ |∑ a ∈ range (cnt (j / blk)), Sc a 1 j - ∑ a ∈ range (cnt (j / blk)), sl a j|
  have t0 : restT 0 j ≤ restT 0 j := le_rfl
  have t1 : restT 1 j ≤ restT 1 j := le_rfl
  conv_lhs at t0 => simp only [restT, if_true, sum_sub_distrib, sum_add_distrib]
  --> t0 : |∑ x ∈ range (cnt (j / blk)), Sc x 0 j + ∑ x ∈ range (cnt (j / blk)), Sc x 1 j - ∑ x ∈ range (cnt (j / blk)), tl x 0 j| ≤ restT 0 j
  conv_lhs at t1 => simp only [restT, one_ne_zero, if_false, sum_sub_distrib, sum_add_distrib]
  --> t1 : |∑ x ∈ range (cnt (j / blk)), Sc x 0 j + ∑ x ∈ range (cnt (j / blk)), Uc x j - ∑ x ∈ range (cnt (j / blk)), tl x 1 j| ≤ restT 1 j
  rw [e1, errT, ts, sum_sub_distrib]
  --> ⊢ |sp 0 xs j + pw lam e * sp 1 xs j - ∑ a ∈ range (cnt (j / blk)), tl a e j| ≤ errS 0 j + errS 1 j + restT 0 j + restT 1 j + |∑ x ∈ range (cnt (j / blk)), Sc x 1 j - ∑ x ∈ range (cnt (j / blk)), sl x j| + ∑ a ∈ range (cnt (j / blk)), Numerics.LT (cnt (j / blk) - a) * |sl a j|
  rw [abs_le] at p0 p1 u q1 q2 t0 t1 ⊢
  --> p0 : -errS 0 j ≤ … ∧ sp 0 xs j - ∑ a ∈ range (cnt (j / blk)), Sc a 0 j ≤ errS 0 j
  --> p1 : -errS 1 j ≤ … ∧ sp 1 xs j - ∑ a ∈ range (cnt (j / blk)), Sc a 1 j ≤ errS 1 j
  --> u : -… ≤ lam * ∑ a ∈ range (cnt (j / blk)), sl a j - ∑ a ∈ range (cnt (j / blk)), Uc a j ∧ lam * ∑ a ∈ range (cnt (j / blk)), sl a j - ∑ a ∈ range (cnt (j / blk)), Uc a j ≤ ∑ a ∈ range (cnt (j / blk)), Numerics.LT (cnt (j / blk) - a) * |sl a j|
  --> q1 : -errS 1 j ≤ … ∧ lam * (sp 1 xs j - ∑ a ∈ range (cnt (j / blk)), Sc a 1 j) ≤ errS 1 j
  --> q2 : -… ≤ lam * (∑ a ∈ range (cnt (j / blk)), Sc a 1 j - ∑ a ∈ range (cnt (j / blk)), sl a j) ∧ lam * (∑ a ∈ range (cnt (j / blk)), Sc a 1 j - ∑ a ∈ range (cnt (j / blk)), sl a j) ≤ |∑ a ∈ range (cnt (j / blk)), Sc a 1 j - ∑ a ∈ range (cnt (j / blk)), sl a j|
  --> t0 : -restT 0 j ≤ … ∧ ∑ x ∈ range (cnt (j / blk)), Sc x 0 j + ∑ x ∈ range (cnt (j / blk)), Sc x 1 j - ∑ x ∈ range (cnt (j / blk)), tl x 0 j ≤ restT 0 j
  --> t1 : -restT 1 j ≤ … ∧ ∑ x ∈ range (cnt (j / blk)), Sc x 0 j + ∑ x ∈ range (cnt (j / blk)), Uc x j - ∑ x ∈ range (cnt (j / blk)), tl x 1 j ≤ restT 1 j
  --> ⊢ -(… + …) ≤ sp 0 xs j + pw lam e * sp 1 xs j - ∑ a ∈ range (cnt (j / blk)), tl a e j ∧ sp 0 xs j + pw lam e * sp 1 xs j - ∑ a ∈ range (cnt (j / blk)), tl a e j ≤ errS 0 j + errS 1 j + restT 0 j + restT 1 j + |∑ x ∈ range (cnt (j / blk)), Sc x 1 j - ∑ x ∈ range (cnt (j / blk)), sl x j| + ∑ a ∈ range (cnt (j / blk)), Numerics.LT (cnt (j / blk) - a) * |sl a j|
  interval_cases e
  --> he : 0 < 2
  --> ⊢ … ≤ sp 0 xs j + pw lam 0 * sp 1 xs j - ∑ a ∈ range (cnt (j / blk)), tl a 0 j ∧ sp 0 xs j + pw lam 0 * sp 1 xs j - ∑ a ∈ range (cnt (j / blk)), tl a 0 j ≤ …
  · rw [show pw lam 0 = 1 from rfl]; /-> ⊢ … ≤ sp 0 xs j + 1 * sp 1 xs j - … ∧ sp 0 xs j + 1 * sp 1 xs j - … ≤ … -/ constructor <;> linarith
  --> he : 1 < 2
  --> ⊢ … ≤ sp 0 xs j + pw lam 1 * sp 1 xs j - ∑ a ∈ range (cnt (j / blk)), tl a 1 j ∧ sp 0 xs j + pw lam 1 * sp 1 xs j - ∑ a ∈ range (cnt (j / blk)), tl a 1 j ≤ …
  · rw [show pw lam 1 = lam from rfl]; /-> ⊢ … ≤ sp 0 xs j + lam * sp 1 xs j - … ∧ sp 0 xs j + lam * sp 1 xs j - … ≤ … -/ constructor <;> linarith

def column (s k : ℕ) : ℝ := Numerics.column s k + Numerics.paired s k

lemma rest_eq (k : ℕ) : Numerics.rest k = |∑ s ∈ range S, (column s k - El s k)| := by
  rw [Numerics.rest, sum_blocks]
  --> ⊢ |∑ J ∈ range S, ∑ j ∈ range 2, if (J * 2 + j) % 2 = 0 then Numerics.column ((J * 2 + j) / 2) k - El ((J * 2 + j) / 2) k else Numerics.paired ((J * 2 + j) / 2) k| = …
  refine congrArg _ (sum_congr rfl fun s _ => ?_)
  --> s : ℕ;  x✝ : s ∈ range S
  --> ⊢ (∑ j ∈ range 2, if (s * 2 + j) % 2 = 0 then Numerics.column ((s * 2 + j) / 2) k - El ((s * 2 + j) / 2) k else Numerics.paired ((s * 2 + j) / 2) k) = column s k - El s k
  simp [sum_range_succ, column, show (s * 2 + 1) / 2 = s by omega]; /-> ⊢ Numerics.column s k - El s k + Numerics.paired s k = Numerics.column s k + Numerics.paired s k - El s k -/ ring

lemma column_err (h : Facts) {k : ℕ} (hk : k < terms) :
    |∑ j ∈ range terms, xs (k + j) * ts ((k + j) % 2) j - ∑ s ∈ range S, column s k| ≤ massF (k / 2 / r) := by
  obtain ⟨r1, r2, -⟩ := h.2.2.2.2.2.1
  --> r1 : ∀ a < S, nb a ≤ nB ∧ nb a ≤ 4 * nN a ∧ nN a ≤ nZ ∧ ∀ J < nb a - W0, lag J ≤ a
  --> r2 : ∀ J < nB, cnt J ≤ S ∧ mc J ≤ S ∧ ct J < nC
  have r0 := r_pos h
  --> r0 : 0 < r
  have k0 := Nat.zero_le (k / 2 / r)
  --> k0 : 0 ≤ k / 2 / r
  have m1 := (r2 (k / 2 / r) (by rw [Nat.div_div_eq_div_mul]; exact blk_lt hk)).2.1
  --> m1 : mc (k / 2 / r) ≤ S
  have e1 : ∀ s ∈ range S, column s k = col (pairF xl tl k) (mc (k / 2 / r)) s := by
    intro s hs; rw [mem_range] at hs
    --> s : ℕ;  hs : s < S
    by_cases c : W0 ≤ k / 2 / r
    --> c : W0 ≤ k / 2 / r
    · exact (congrArg₂ (· + ·) (if_pos c) (if_pos c)).trans ((done h hs).fc k c)
    --> c : ¬W0 ≤ k / 2 / r
    refine (congrArg₂ (· + ·) (if_neg c) (if_neg c)).trans (Eq.trans ?_ (hatF_eq h hs (Xh := Xh) (Th := Th) (fun a ha => (done h (by omega)).xh) fun a ha _ _ J hJ hb e o =>
      (done h (hb.trans_le (r2 J (by have := (r1 a (by omega)).1; omega)).1)).th e o J))
    refine congrArg₂ _ rfl ?_
    --> ⊢ (∑ p ∈ range r, V (2 * p) (k / 2 % r) * if k / 2 % r % 2 = 0 then Numerics.Kh (2 * p) s (k / 2 / r) (k % 2) + Numerics.Kh (2 * p + 1) s (k / 2 / r) (k % 2) else Numerics.Kh (2 * p) s (k / 2 / r) (k % 2) - Numerics.Kh (2 * p + 1) s (k / 2 / r) (k % 2)) / den = if s % 2 = 1 then back (k / 2 % r) fun p => wp p * double (hat2 Xh Th (k / 2 / r) (k % 2) p) (mc (k / 2 / r)) s else 0
    change back (k / 2 % r) (fun p => if s % 2 = 1 then wp p * double (hat2 Xh Th (k / 2 / r) (k % 2) p) (mc (k / 2 / r)) s else 0) = _
    --> ⊢ (back (k / 2 % r) fun p => if s % 2 = 1 then … else 0) = if s % 2 = 1 then back (k / 2 % r) fun p => wp p * double (hat2 Xh Th (k / 2 / r) (k % 2) p) (mc (k / 2 / r)) s else 0
    split_ifs; rfl; /-> h✝ : ¬s % 2 = 1  ⊢ (back (k / 2 % r) fun p => 0) = 0 -/ simp [back]
  rw [sum_congr rfl e1, col_sum _ m1]
  --> ⊢ |… - ∑ a ∈ range S, ∑ c ∈ range S, if place a c + min c 1 < mc (k / 2 / r) then pairF xl tl k a c else 0| ≤ massF (k / 2 / r)
  simp only [xs, sum_mul]
  --> ⊢ |∑ j ∈ range terms, ∑ i ∈ range S, xl i (k + j) * ts ((k + j) % 2) j - …| ≤ massF (k / 2 / r)
  rw [sum_comm]
  --> ⊢ |∑ y ∈ range S, ∑ x ∈ range terms, xl y (k + x) * ts ((k + x) % 2) x - …| ≤ massF (k / 2 / r)
  refine abs_sum_sub fun a ha => ?_
  --> a : ℕ;  ha : a < S
  --> ⊢ |∑ x ∈ range terms, xl a (k + x) * ts ((k + x) % 2) x - …| ≤ MX a * ∑ o ∈ range 2, ∑ J ∈ range (nb a - k / 2 / r), ∑ b ∈ range (cnt J), if lag J ≤ b ∧ place a (b - lag J) + min (b - lag J) 1 < mc (k / 2 / r) then 0 else MT b o J
  have dn := done h ha
  --> dn : Done xl Xh Ph Sc sl Uc tl Th Fc Fd a
  have a1 := (r1 a ha).1
  --> a1 : nb a ≤ nB
  simp only [pairF, ite_sum_zero, ← ite_and]
  --> ⊢ |… - ∑ c ∈ range S, ∑ x ∈ range 2, ∑ x_1 ∈ range (nb a - k / 2 / r), if … ∧ lag x_1 + c < cnt x_1 then term (xl a) (tl (lag x_1 + c)) k x x_1 else 0| ≤ …
  rw [show terms = nB * r * 2 by rw [terms, blk]; ring, sum_parity, sum_comm (s := range S), mul_sum]
  --> ⊢ |∑ o ∈ range 2, ∑ j ∈ range (nB * r), xl a (k + (2 * j + o)) * ts ((k + (2 * j + o)) % 2) (2 * j + o) - ∑ y ∈ range 2, ∑ x ∈ range S, ∑ x_1 ∈ range (nb a - k / 2 / r), if place a x + min x 1 < mc (k / 2 / r) ∧ lag x_1 + x < cnt x_1 then term (xl a) (tl (lag x_1 + x)) k y x_1 else 0| ≤ ∑ i ∈ range 2, MX a * ∑ J ∈ range (nb a - k / 2 / r), ∑ b ∈ range (cnt J), if … then 0 else MT b i J
  refine abs_sum_sub fun o ho => ?_
  --> o : ℕ;  ho : o < 2
  --> ⊢ |… - ∑ x ∈ range S, ∑ x_1 ∈ range (nb a - k / 2 / r), if … then term (xl a) (tl (lag x_1 + x)) k o x_1 else 0| ≤ MX a * ∑ J ∈ range (nb a - k / 2 / r), ∑ b ∈ range (cnt J), if … then 0 else MT b o J
  rw [sum_blocks, sum_comm (s := range S), mul_sum, sum_cut (show nb a - k / 2 / r ≤ nB by omega) (fun _ _ => rfl)]
  swap
  --> ⊢ ∀ (k_1 : ℕ), ¬k_1 < nb a - k / 2 / r → ∑ j ∈ range r, xl a (k + (2 * (k_1 * r + j) + o)) * ts ((k + (2 * (k_1 * r + j) + o)) % 2) (2 * (k_1 * r + j) + o) = 0
  · refine fun J hJ => sum_eq_zero fun j _ => ?_
    --> J : ℕ;  hJ : ¬J < nb a - k / 2 / r;  j : ℕ;  x✝ : j ∈ range r
    --> ⊢ xl a (k + (2 * (J * r + j) + o)) * ts ((k + (2 * (J * r + j) + o)) % 2) (2 * (J * r + j) + o) = 0
    have a := Nat.mul_le_mul_right r (show nb a ≤ k / 2 / r + J by omega)
    --> ha : a✝ < S;  dn : Done xl Xh Ph Sc sl Uc tl Th Fc Fd a✝;  a1 : nb a✝ ≤ nB
    --> hJ : ¬J < nb a✝ - k / 2 / r;  a : nb a✝ * r ≤ (k / 2 / r + J) * r
    --> ⊢ xl a✝ (k + (2 * (J * r + j) + o)) * ts ((k + (2 * (J * r + j) + o)) % 2) (2 * (J * r + j) + o) = 0
    have b := Nat.div_add_mod' (k / 2) r
    --> b : k / 2 / r * r + k / 2 % r = k / 2
    rw [add_mul] at a
    --> a : nb a✝ * r ≤ k / 2 / r * r + J * r
    rw [dn.x _ (by rw [blk, mul_assoc, mul_comm r]; omega), zero_mul]
  refine abs_sum_sub fun J hJ => ?_
  --> J : ℕ;  hJ : J < nb a - k / 2 / r
  --> ⊢ |∑ j ∈ range r, xl a (k + (2 * (J * r + j) + o)) * ts ((k + (2 * (J * r + j) + o)) % 2) (2 * (J * r + j) + o) - ∑ x ∈ range S, if … ∧ lag J + x < cnt J then term (xl a) (tl (lag J + x)) k o J else 0| ≤ MX a * …
  have f1 : ∑ j ∈ range r, xl a (k + (2 * (J * r + j) + o)) * ts ((k + (2 * (J * r + j) + o)) % 2) (2 * (J * r + j) + o) =
      ∑ b ∈ range (cnt J), term (xl a) (tl b) k o J := by
    simp only [term]; rw [sum_comm]
    --> ⊢ … = ∑ y ∈ range r, ∑ x ∈ range (cnt J), xl a (k + (2 * (J * r + y) + o)) * tl x ((k + o) % 2) (2 * (J * r + y) + o)
    refine sum_congr rfl fun j hj => ?_
    --> j : ℕ;  hj : j ∈ range r
    --> ⊢ … = ∑ x ∈ range (cnt J), xl a (k + (2 * (J * r + j) + o)) * tl x ((k + o) % 2) (2 * (J * r + j) + o)
    rw [ts, blk, ← Nat.div_div_eq_div_mul, show (2 * (J * r + j) + o) / 2 = j + J * r by omega, Nat.add_mul_div_right _ _ r0,
      Nat.div_eq_of_lt (mem_range.1 hj), zero_add, mul_sum, show (k + (2 * (J * r + j) + o)) % 2 = (k + o) % 2 by omega]
  have f2 : (∑ c ∈ range S, if place a c + min c 1 < mc (k / 2 / r) ∧ lag J + c < cnt J then term (xl a) (tl (lag J + c)) k o J else 0) =
      ∑ b ∈ range (cnt J), if lag J ≤ b ∧ place a (b - lag J) + min (b - lag J) 1 < mc (k / 2 / r) then term (xl a) (tl b) k o J else 0 := by
    have pl : ∀ c, c ≤ place a c + min c 1 := fun c => by rw [place]; /-> c : ℕ  ⊢ c ≤ (if a < 2 * A0 ∨ c = 0 then a + c else a / 2 * 2 + (c - 1) / 2 * 2 + 1) + min c 1 -/ split_ifs <;> omega
    simp only [← sum_filter]
    --> ⊢ ∑ a_1 ∈ range S with place a a_1 + min a_1 1 < mc (k / 2 / r) ∧ lag J + a_1 < cnt J, term (xl a) (tl (lag J + a_1)) k o J = ∑ a_1 ∈ range (cnt J) with lag J ≤ a_1 ∧ place a (a_1 - lag J) + min (a_1 - lag J) 1 < mc (k / 2 / r), term (xl a) (tl a_1) k o J
    refine sum_nbij' (lag J + ·) (· - lag J) ?_ ?_ ?_ ?_ fun _ _ => rfl
    --> ⊢ ∀ a_1 ∈ {a_2 ∈ range S | place a a_2 + min a_2 1 < mc (k / 2 / r) ∧ lag J + a_2 < cnt J}, lag J + a_1 ∈ {a_3 ∈ range (cnt J) | lag J ≤ a_3 ∧ place a (a_3 - lag J) + min (a_3 - lag J) 1 < mc (k / 2 / r)}
    all_goals intro c; have := pl (c - lag J); simp only [mem_filter, mem_range, Nat.add_sub_cancel_left, implies_true] <;> omega
  rw [f1, f2, mul_sum]
  --> ⊢ |∑ b ∈ range (cnt J), term (xl a) (tl b) k o J - ∑ b ∈ range (cnt J), if … then term (xl a) (tl b) k o J else 0| ≤ ∑ i ∈ range (cnt J), MX a * if lag J ≤ i ∧ place a (i - lag J) + min (i - lag J) 1 < mc (k / 2 / r) then 0 else MT i o J
  refine abs_sum_sub fun b hb => ?_
  --> b : ℕ;  hb : b < cnt J
  --> ⊢ |term (xl a) (tl b) k o J - …| ≤ MX a * if lag J ≤ b ∧ place a (b - lag J) + min (b - lag J) 1 < mc (k / 2 / r) then 0 else MT b o J
  split_ifs; /-> h✝ : lag J ≤ b ∧ place a (b - lag J) + min (b - lag J) 1 < mc (k / 2 / r)  ⊢ |term (xl a) (tl b) k o J - term (xl a) (tl b) k o J| ≤ MX a * 0 -/ simp
  --> h✝ : ¬(lag J ≤ b ∧ place a (b - lag J) + min (b - lag J) 1 < mc (k / 2 / r))
  --> ⊢ |term (xl a) (tl b) k o J - 0| ≤ MX a * MT b o J
  rw [sub_zero, MT, if_pos hb, mul_sum]
  --> ⊢ |term (xl a) (tl b) k o J| ≤ ∑ i ∈ range r, MX a * (|tl b 0 (2 * (J * r + i) + o)| + |tl b 1 (2 * (J * r + i) + o)|)
  refine (abs_sum_le_sum_abs _ _).trans (sum_le_sum fun j _ => ?_)
  --> j : ℕ;  x✝ : j ∈ range r
  --> ⊢ |xl a (k + (2 * (J * r + j) + o)) * tl b ((k + o) % 2) (2 * (J * r + j) + o)| ≤ MX a * (|tl b 0 (2 * (J * r + j) + o)| + |tl b 1 (2 * (J * r + j) + o)|)
  have m0 : 0 ≤ MX a := sum_nonneg fun _ _ => abs_nonneg _
  have mx := le_MX h ha
  --> mx : ∀ (i : ℕ), |xl a i| ≤ MX a
  grw [abs_mul, mx]; gcongr
  --> ⊢ |tl b ((k + o) % 2) (2 * (J * r + j) + o)| ≤ |tl b 0 (2 * (J * r + j) + o)| + |tl b 1 (2 * (J * r + j) + o)|
  rcases Nat.mod_two_eq_zero_or_one (k + o) with e | e <;> simp [e]

lemma sum_from {K : ℕ} {f : ℕ → ℝ} (h : Supp K f) (k : ℕ) : ∑ j ∈ range K, f (k + j) = ∑ i ∈ range K, if k ≤ i then f i else 0 := by
  rw [← sum_cut (Nat.le_add_left K k) (f := fun i => if k ≤ i then f i else 0) (fun _ _ => rfl) fun i hi => by simp [h i (by omega)],
    sum_range_add, sum_eq_zero (s := range k) fun i hi => if_neg (by simpa using hi)]
  --> ⊢ ∑ j ∈ range K, f (k + j) = 0 + ∑ x ∈ range K, if k ≤ k + x then f (k + x) else 0
  simp

lemma residual_le (h : Facts) (hl : |lam - ∑ c ∈ range S, litv 2 c| ≤ dlam) :
    nrm 2 terms (bil (Gam 1 lam) terms xs xs - fun k => ∑ s ∈ range S, El s k) ≤ err1 + err2 := by
  have sx : Supp terms xs := fun i hi => sum_eq_zero fun a ha => (done h (mem_range.1 ha)).x i
    (le_trans (by rw [terms, mul_comm]; gcongr; exact (h.2.2.2.2.2.1.1 a (mem_range.1 ha)).1) hi)
  have e : (bil (Gam 1 lam) terms xs xs - fun k => ∑ s ∈ range S, El s k) =
      (fun k => ∑ j ∈ range terms, xs (k + j) * (tt 1 (pw lam ((k + j) % 2)) terms xs j - ts ((k + j) % 2) j)) +
      fun k => ∑ s ∈ range S, (column s k - El s k) + (∑ j ∈ range terms, xs (k + j) * ts ((k + j) % 2) j - ∑ s ∈ range S, column s k) := by
    ext k
    --> k : ℕ
    --> ⊢ (bil (Gam 1 lam) terms xs xs - fun k => ∑ s ∈ range S, El s k) k = ((fun k => ∑ j ∈ range terms, xs (k + j) * (tt 1 (pw lam ((k + j) % 2)) terms xs j - ts ((k + j) % 2) j)) + fun k => ∑ s ∈ range S, (column s k - El s k) + (∑ j ∈ range terms, xs (k + j) * ts ((k + j) % 2) j - ∑ s ∈ range S, column s k)) k
    have := sum_from (K := terms) (f := fun i => xs i * tt 1 (pw lam i) terms xs (i - k)) (fun i hi => by simp [sx i hi]) k
    --> this : ∑ j ∈ range terms, xs (k + j) * tt 1 (pw lam (k + j)) terms xs (k + j - k) = ∑ i ∈ range terms, if k ≤ i then xs i * tt 1 (pw lam i) terms xs (i - k) else 0
    simp only [Nat.add_sub_cancel_left] at this
    --> this : ∑ x ∈ range terms, xs (k + x) * tt 1 (pw lam (k + x)) terms xs x = …
    simp only [Pi.sub_apply, Pi.add_apply, bil_tt, mul_sub, sum_sub_distrib, pw_mod, this, ite_mul, zero_mul, mul_comm (tt ..)]; /-> ⊢ (∑ x ∈ range terms, if k ≤ x then xs x * tt 1 (pw lam x) terms xs (x - k) else 0) - ∑ s ∈ range S, El s k = (∑ i ∈ range terms, if k ≤ i then xs i * tt 1 (pw lam i) terms xs (i - k) else 0) - ∑ x ∈ range terms, xs (k + x) * ts ((k + x) % 2) x + (∑ x ∈ range S, column x k - ∑ s ∈ range S, El s k + (… - ∑ x ∈ range S, column x k)) -/ ring
  rw [e]
  --> ⊢ nrm 2 terms ((fun k => ∑ j ∈ range terms, xs (k + j) * (tt 1 (pw lam ((k + j) % 2)) terms xs j - ts ((k + j) % 2) j)) + fun k => ∑ s ∈ range S, (column s k - El s k) + (∑ j ∈ range terms, xs (k + j) * ts ((k + j) % 2) j - ∑ s ∈ range S, column s k)) ≤ err1 + err2
  refine (nrm_add two_pos).trans (add_le_add ((nrm_sum two_pos _ _).trans (sum_le_sum fun j hj => ?_)) (sum_le_sum fun k hk => ?_))
  --> j : ℕ;  hj : j ∈ range terms  ⊢ (nrm 2 terms fun k => …) ≤ errT j / Numerics.up2 j * tail (j / blk)
  · have se := fun k => symbol_err h hl (Nat.mod_lt k two_pos) (mem_range.1 hj)
    --> se : ∀ (k : ℕ), |tt 1 (pw lam (k % 2)) terms xs j - ts (k % 2) j| ≤ errT j
    have e0 := (abs_nonneg _).trans (se 0)
    --> e0 : 0 ≤ errT j
    have : ∑ k ∈ range terms, |xs (j + k)| * 2 ^ (j + k) ≤ tail (j / blk) := by
      rw [sum_from (f := fun i => |xs i| * 2 ^ i) fun i hi => by simp [sx i hi]]
      --> ⊢ (∑ i ∈ range terms, if j ≤ i then |xs i| * 2 ^ i else 0) ≤ tail (j / blk)
      refine sum_le_sum fun i _ => ?_
      --> i : ℕ;  x✝ : i ∈ range terms
      --> ⊢ (if j ≤ i then |xs i| * 2 ^ i else 0) ≤ if j / blk * blk ≤ i then |xs i| * Numerics.up2 i else 0
      have := Nat.div_mul_le_self j blk
      --> this : j / blk * blk ≤ j
      rw [Numerics.up2]; /-> ⊢ (if j ≤ i then |xs i| * 2 ^ i else 0) ≤ if j / blk * blk ≤ i then |xs i| * 2 ^ i else 0 -/ split_ifs <;> first | rfl | omega | positivity
    rw [Numerics.up2]; grw [← this, mul_sum]
    --> ⊢ … ≤ ∑ i ∈ range terms, errT j / 2 ^ j * (|xs (j + i)| * 2 ^ (j + i))
    refine sum_le_sum fun k _ => ?_
    --> k : ℕ;  x✝ : k ∈ range terms
    --> ⊢ |(fun k => …) k| * 2 ^ k ≤ errT j / 2 ^ j * (|xs (j + k)| * 2 ^ (j + k))
    simp only [abs_mul]; grw [se]; rw [add_comm k j, pow_add]; apply le_of_eq; /-> ⊢ |xs (j + k)| * errT j * 2 ^ k = errT j / 2 ^ j * (|xs (j + k)| * (2 ^ j * 2 ^ k)) -/ field_simp
  --> k : ℕ;  hk : k ∈ range terms
  --> ⊢ |(fun k => …) k| * 2 ^ k ≤ (Numerics.rest k + massF (k / 2 / r)) * Numerics.up2 k
  · rw [Numerics.up2, rest_eq]; beta_reduce; /-> ⊢ |…| * 2 ^ k ≤ (|∑ s ∈ range S, (column s k - El s k)| + massF (k / 2 / r)) * 2 ^ k -/ grw [abs_add_le, column_err h (mem_range.1 hk)]

end XXZ
end

/-! ## Both bounds, when each coefficient is a sum of limbs -/
namespace XXZ
open Finset
open Numerics (Delta hfield temp lam terms xs eps S litv El drive cn cd tl cnt Rad)

def litN (w c : ℕ) : ℕ := if w = 0 then (if c < 25 then (if c < 12 then (if c < 6 then (if c < 3 then (if c < 1 then 21073956286303607427082… (a table of numbers)
def litSum (w : ℕ) : ℕ → ℕ
  | 0 => 0
  | n+1 => litSum w n <<< 3584 + litN w n
def litQ (w n : ℕ) : ℚ := mkRat (litSum w n <<< 3584 : ℕ) (1 <<< (4991 + n * 3584))
def downQ (n : ℕ) : ℚ := ((1 <<< n : ℕ) : ℚ)⁻¹

lemma downQ_eq (n : ℕ) : (downQ n : ℝ) = Numerics.down2 n := by
  rw [downQ, Numerics.down2, Nat.one_shiftLeft, show (0.5 : ℝ) = 2⁻¹ by norm_num]; /-> ⊢ ↑(↑(2 ^ n))⁻¹ = 2⁻¹ ^ n -/ simp

lemma lit_eq (w c : ℕ) : (litN w c : ℝ) = Numerics.lit w c := by
  unfold litN Numerics.lit
  simp only [Nat.cast_ite, Nat.cast_ofNat, Nat.cast_zero, Nat.cast_one]

lemma litQ_eq (w n : ℕ) : (litQ w n : ℝ) = ∑ c ∈ range n, litv w c := by
  have : ∀ (b l : ℕ) (F g : ℕ → ℕ), F 0 = 0 → (∀ n, F (n+1) = F n <<< b + g n) →
      ((mkRat (F n <<< b : ℕ) (1 <<< (l + n * b)) : ℚ) : ℝ) = ∑ c ∈ range n, g c * Numerics.down2 (l + c * b) := by
    intro b l F g h0 h1
    --> b l : ℕ;  F g : ℕ → ℕ;  h0 : F 0 = 0;  h1 : ∀ (n : ℕ), F (n + 1) = F n <<< b + g n
    simp only [Rat.mkRat_eq_div, Nat.shiftLeft_eq, ← downQ_eq, downQ] at h1 ⊢; push_cast
    --> h1 : ∀ (n : ℕ), F (n + 1) = F n * 2 ^ b + g n
    --> ⊢ ↑(F n) * 2 ^ b / (1 * 2 ^ (l + n * b)) = ∑ x ∈ range n, ↑(g x) * (1 * 2 ^ (l + x * b))⁻¹
    induction n with
    --> ⊢ ↑(F 0) * 2 ^ b / (1 * 2 ^ (l + 0 * b)) = ∑ x ∈ range 0, ↑(g x) * (1 * 2 ^ (l + x * b))⁻¹
    | zero => simp [h0]
    --> ih : ↑(F n) * 2 ^ b / (1 * 2 ^ (l + n * b)) = ∑ x ∈ range n, ↑(g x) * (1 * 2 ^ (l + x * b))⁻¹
    --> ⊢ ↑(F (n + 1)) * 2 ^ b / (1 * 2 ^ (l + (n + 1) * b)) = ∑ x ∈ range (n + 1), ↑(g x) * (1 * 2 ^ (l + x * b))⁻¹
    | succ n ih => rw [sum_range_succ, ← ih, h1]; push_cast; field_simp; /-> ⊢ 2 ^ b * (↑(F n) * 2 ^ b + ↑(g n)) * 2 ^ (l + n * b) = (↑(F n) * 2 ^ b + ↑(g n)) * 2 ^ (l + (n + 1) * b) -/ ring
  simp only [litv, ← lit_eq]
  --> ⊢ ↑(litQ w n) = ∑ c ∈ range n, ↑(litN w c) * Numerics.down2 (4991 + c * 3584)
  exact this _ _ (litSum w) (litN w) rfl fun n => by rw [litSum]

theorem finish : Finish 169119 419 412 (3 / 5) (3 / 10) 0.499360949006861334269696…(50564 characters) 0.499360949006861334269696…(50564 characters)
    (litQ 0 51) (litQ 1 51) (litQ 2 51) (2 * downQ 167977) (downQ 168500) := by decide +kernel

lemma use_finish (h : Facts) {p s f : ℕ} {hq Tq g0 g1 A B L ε δ : ℚ} (F : Finish p s f hq Tq g0 g1 A B L (2 * ε) δ)
    (eh : (hq : ℝ) = hfield) (eT : (Tq : ℝ) = temp) (eA : (A : ℝ) = ∑ c ∈ range S, litv 0 c) (eB : (B : ℝ) = ∑ c ∈ range S, litv 1 c)
    (eL : (L : ℝ) = ∑ c ∈ range S, litv 2 c) (eε : (ε : ℝ) = eps) (eδ : (δ : ℝ) = Numerics.dlam)
    (sg : 0 ≤ g0 ∧ -g1 ≤ -0.4993609489) {f0 f1 : ℝ} (e0 : (g0 : ℝ) = f0) (e1 : (g1 : ℝ) = f1) : Claim (-f0) ∧ ¬Claim (-f1) := by
  have dp : ∀ n, 0 < Numerics.down2 n := fun n => pow_pos (by norm_num) n
  have ε0 : 0 < eps := dp _
  obtain ⟨a0, b0, hl, lo, hi⟩ := F.spec (by push_cast; rw [eε]; /-> ⊢ 0 ≤ 2 * eps -/ exact (mul_pos two_pos ε0).le)
  --> a0 : 0 ≤ ↑A - ↑(2 * ε);  b0 : 0 ≤ ↑B - ↑(2 * ε)
  --> hl : |tau (Real.exp (-(1 / ↑Tq) * ↑hq)) ^ 2 - ↑L| ≤ ↑δ
  --> lo : Real.exp (-(-↑g1 + 1 / 4 + ↑hq / 2) / ↑Tq) < (1 + Real.exp (-(1 / ↑Tq) * ↑hq)) * ((↑A - ↑(2 * ε)) * (↑B - ↑(2 * ε)))
  --> hi : (1 + Real.exp (-(1 / ↑Tq) * ↑hq)) * ((↑A + ↑(2 * ε)) * (↑B + ↑(2 * ε))) < Real.exp (-(-↑g0 + 1 / 4 + ↑hq / 2) / ↑Tq)
  push_cast [eh, eT, eA, eB, eL, eε, eδ, e0, e1] at a0 b0 hl lo hi
  --> a0 : 0 ≤ ∑ c ∈ range S, litv 0 c - 2 * eps;  b0 : 0 ≤ ∑ c ∈ range S, litv 1 c - 2 * eps
  --> hl : |tau (Real.exp (-(1 / temp) * hfield)) ^ 2 - ∑ c ∈ range S, litv 2 c| ≤ Numerics.dlam
  --> lo : Real.exp (-(-f1 + 1 / 4 + hfield / 2) / temp) < (1 + Real.exp (-(1 / temp) * hfield)) * ((∑ c ∈ range S, litv 0 c - 2 * eps) * (∑ c ∈ range S, litv 1 c - 2 * eps))
  --> hi : (1 + Real.exp (-(1 / temp) * hfield)) * ((∑ c ∈ range S, litv 0 c + 2 * eps) * (∑ c ∈ range S, litv 1 c + 2 * eps)) < Real.exp (-(-f0 + 1 / 4 + hfield / 2) / temp)
  obtain ⟨h0, -, C0, -⟩ := h.2.2.1
  --> h0 : 0 ≤ hfield;  C0 : 0 < Numerics.Cinv
  obtain ⟨m1, m2, m3, m4, m5, S0⟩ := h.2.2.2.2.2.2.1
  --> m1 : 16 * drive ≤ ↑Numerics.m0;  m2 : 8 * Numerics.Cmiller * Numerics.eta ≤ 1
  --> m3 : ∑ s ∈ range S, El s Numerics.m0 ≠ 0
  --> m4 : ∑ k ∈ range terms, |(∑ s ∈ range S, (↑cn * El s k + (↑(cd * (k + 1)) - ↑(2 * cn)) * El s (k + 1) - ↑(2 * cd * (k + 2)) * El s (k + 2) + ↑(cd * (k + 3)) * El s (k + 3))) / ↑cd| * Numerics.up2 k ≤ Numerics.eta
  --> m5 : |∑ s ∈ range S, (2 * El s 0 - ∑ k ∈ range terms, El s k - if s = 0 then 1 else 0)| ≤ Numerics.eta
  --> S0 : 0 < S
  obtain ⟨-, B0, gap, hK, near, res, val⟩ := h.2.2.2.2.2.2.2.1
  --> B0 : 0 < Numerics.nB
  --> gap : Numerics.ring < 2 * (Real.exp (-Numerics.upper / temp) ^ (Numerics.half + 1)) ^ 2
  --> hK : Numerics.n0 ≤ terms
  --> near : ∑ k ∈ range terms, |xs k - if k < Numerics.n0 then Numerics.x0 k else 0| * Rad ^ k + eps ≤ 1 / (8 * Numerics.Cinv)
  --> res : Numerics.err1 + Numerics.err2 + Numerics.errE < eps / (2 * Numerics.Cinv)
  --> val : ∀ e < 2, |∑ a ∈ range S, ((if a < cnt 0 then tl a e 0 else 0) - litv e a)| + Numerics.errT 0 < eps
  have T0 := h.1.1
  --> T0 : 0 < temp
  have D1 : Delta = 1 := by norm_num [Delta]
  have R2 : Rad = 2 := by norm_num [Rad]
  have ec : 1 / temp / 4 = drive := by norm_num [temp, drive, cn, cd]
  have d0 : (cd : ℝ) ≠ 0 := by norm_num [cd]
  have st := use_stable h
  --> st : Stable Delta lam Rad Numerics.Cinv Numerics.n0 Numerics.x0 Numerics.rin Numerics.Rout Numerics.dom Numerics.Chead
  have nz := use_nonzero h
  --> nz : ∀ z ∈ {0, Delta, -Delta}, 1 / (8 * Numerics.Cinv) < |ev Numerics.n0 Numerics.tau Numerics.x0 z|
  have rb := ring_bound h.1
  --> rb : mirrorZ (1 / temp) Numerics.half (ofN (LopN Numerics.gl Numerics.gl3 Numerics.gm)) (ofN (RopN Delta hfield Numerics.gl Numerics.gl3 Numerics.gm)) ≤ Numerics.ring
  rw [D1] at st nz rb; rw [R2] at st near
  --> near : ∑ k ∈ range terms, … * 2 ^ k + eps ≤ 1 / (8 * Numerics.Cinv)
  --> st : Stable 1 lam 2 Numerics.Cinv Numerics.n0 Numerics.x0 Numerics.rin Numerics.Rout Numerics.dom Numerics.Chead
  --> nz : ∀ z ∈ {0, 1, -1}, 1 / (8 * Numerics.Cinv) < |ev Numerics.n0 Numerics.tau Numerics.x0 z|
  --> rb : mirrorZ (1 / temp) Numerics.half … (ofN (RopN 1 hfield Numerics.gl Numerics.gl3 Numerics.gm)) ≤ Numerics.ring
  have ev' : ∀ e < 2, ev terms (pw lam e) xs 1 ∈ Set.Ioo (∑ c ∈ range S, litv e c - 2 * eps + eps) (∑ c ∈ range S, litv e c + 2 * eps - eps) := by
    intro e he
    --> e : ℕ;  he : e < 2
    have a := abs_le.1 (symbol_err h hl he (j := 0) (Nat.mul_pos B0 (Nat.mul_pos two_pos (r_pos h))))
    --> a : -Numerics.errT 0 ≤ tt 1 (pw lam e) terms xs 0 - ts e 0 ∧ tt 1 (pw lam e) terms xs 0 - ts e 0 ≤ Numerics.errT 0
    have b := abs_lt.1 (lt_sub_iff_add_lt.2 (val e he))
    --> b : -(eps - Numerics.errT 0) < ∑ a ∈ range S, ((if a < cnt 0 then tl a e 0 else 0) - litv e a) ∧ ∑ a ∈ range S, ((if a < cnt 0 then tl a e 0 else 0) - litv e a) < eps - Numerics.errT 0
    rw [sum_sub_distrib, sum_cut (h.2.2.2.2.2.1.2.1 0 B0).1 (f := fun a => if a < cnt 0 then tl a e 0 else 0) (fun _ h => if_pos h) fun _ h => if_neg h] at b
    --> b : -(eps - Numerics.errT 0) < ∑ k ∈ range (cnt 0), tl k e 0 - ∑ x ∈ range S, litv e x ∧ ∑ k ∈ range (cnt 0), tl k e 0 - ∑ x ∈ range S, litv e x < eps - Numerics.errT 0
    simp only [tt, ts, zc_zero, Nat.zero_div] at a
    --> a : -Numerics.errT 0 ≤ ∑ x ∈ range terms, pw (pw lam e) x * 1 ^ x * xs x - ∑ x ∈ range (cnt 0), tl x e 0 ∧ ∑ x ∈ range terms, pw (pw lam e) x * 1 ^ x * xs x - ∑ x ∈ range (cnt 0), tl x e 0 ≤ Numerics.errT 0
    rw [ev]; /-> ⊢ ∑ n ∈ range terms, pw (pw lam e) n * 1 ^ n * xs n ∈ … -/ constructor <;> linarith
  have up : -f1 ≤ Numerics.upper := by
    have := Rat.cast_le (K := ℝ) |>.2 sg.2
    --> this : ↑(-g1) ≤ ↑(-0.4993609489)
    rwa [Rat.cast_neg, Rat.cast_neg, e1, Rat.cast_ofScientific] at this
  refine claim_of_bethe (eq_Delta.trans D1) eq_field eq_temp T0 h0 h.1.2.1 h.1.2.2.1 (by rw [← e0]; /-> ⊢ -↑g0 ≤ 0 -/ simpa using sg.1)
    (rb.trans_lt (gap.trans_le (by gcongr))) (by norm_num) C0 ε0.le hK st near ?_ nz a0 b0 (ev' 0 two_pos) (ev' 1 one_lt_two) lo hi
  --> ⊢ Resid 1 (tau (Real.exp (-(1 / temp) * hfield)) ^ 2) (1 / temp / 4) 2 terms xs (eps / (2 * Numerics.Cinv))
  rw [ec]
  --> ⊢ Resid 1 (tau (Real.exp (-(1 / temp) * hfield)) ^ 2) drive 2 terms xs (eps / (2 * Numerics.Cinv))
  refine resid_of_miller (E := fun k => ∑ s ∈ range S, El s k) (η := Numerics.eta) (C := Numerics.Cmiller) (ec ▸ by positivity) m1 (dp _) rfl m2
    (fun k hk => sum_eq_zero fun s _ => if_neg (not_lt.2 hk)) m3 (le_trans (le_of_eq (sum_congr rfl fun k _ => ?_)) m4) (le_trans (le_of_eq ?_) m5)
    ((add_le_add (residual_le h hl) le_rfl).trans_lt res)
  --> k : ℕ;  x✝ : k ∈ range terms
  --> ⊢ |Dop drive (fun k => ∑ s ∈ range S, El s k) k| * 2 ^ k = |(∑ s ∈ range S, (↑cn * El s k + (↑(cd * (k + 1)) - ↑(2 * cn)) * El s (k + 1) - ↑(2 * cd * (k + 2)) * El s (k + 2) + ↑(cd * (k + 3)) * El s (k + 3))) / ↑cd| * Numerics.up2 k
  · simp only [Numerics.up2, Dop, mul_sum, ← sum_add_distrib, ← sum_sub_distrib, sum_div, drive]
    --> ⊢ |∑ x ∈ range S, (↑cn / ↑cd * El x k + (↑k + 1 - 2 * (↑cn / ↑cd)) * El x (k + 1) - 2 * (↑k + 2) * El x (k + 2) + (↑k + 3) * El x (k + 3))| * 2 ^ k = |∑ i ∈ range S, (↑cn * El i k + (↑(cd * (k + 1)) - ↑(2 * cn)) * El i (k + 1) - ↑(2 * cd * (k + 2)) * El i (k + 2) + ↑(cd * (k + 3)) * El i (k + 3)) / ↑cd| * 2 ^ k
    congr 2; refine sum_congr rfl fun s _ => ?_
    --> F : Finish p s✝ f hq Tq g0 g1 A B L (2 * ε) δ;  x✝ : s ∈ range S
    --> ⊢ ↑cn / ↑cd * El s k + (↑k + 1 - 2 * (↑cn / ↑cd)) * El s (k + 1) - 2 * (↑k + 2) * El s (k + 2) + (↑k + 3) * El s (k + 3) = (↑cn * El s k + (↑(cd * (k + 1)) - ↑(2 * cn)) * El s (k + 1) - ↑(2 * cd * (k + 2)) * El s (k + 2) + ↑(cd * (k + 3)) * El s (k + 3)) / ↑cd
    push_cast; /-> ⊢ … = (↑cn * El s k + (↑cd * (↑k + 1) - 2 * ↑cn) * El s (k + 1) - 2 * ↑cd * (↑k + 2) * El s (k + 2) + ↑cd * (↑k + 3) * El s (k + 3)) / ↑cd -/ field_simp
  --> ⊢ |(ell terms fun k => ∑ s ∈ range S, El s k) - 1| = |∑ s ∈ range S, (2 * El s 0 - ∑ k ∈ range terms, El s k - if s = 0 then 1 else 0)|
  · simp only [ell, sum_sub_distrib, mul_sum]; rw [sum_comm]; /-> ⊢ |∑ i ∈ range S, 2 * El i 0 - ∑ y ∈ range S, ∑ x ∈ range terms, El y x - 1| = |∑ x ∈ range S, 2 * El x 0 - ∑ x ∈ range S, ∑ k ∈ range terms, El x k - ∑ x ∈ range S, if x = 0 then 1 else 0| -/ simp [S0]

theorem use_deep (h : Facts) : Claim (-0.499360949006861334269696…(50564 characters)) ∧ ¬Claim (-0.499360949006861334269696…(50564 characters)) :=
  use_finish h finish (by norm_num [hfield]) (by norm_num [temp]) (by rw [litQ_eq, eq_S h]) (by rw [litQ_eq, eq_S h]) (by rw [litQ_eq, eq_S h])
    (downQ_eq _) (downQ_eq _) (by decide +kernel) (Rat.cast_ofScientific ..) (Rat.cast_ofScientific ..)

end XXZ

theorem main : Facts → Claim (-0.499360949006861334269696…(50564 characters)) ∧ ¬Claim (-0.499360949006861334269696…(50564 characters)) :=
  XXZ.use_deep
```
